# LiNa¹⁰⁺: transition moment: bounds proved in Lean

## Problem

I want rigorous lower and upper bounds on the strength of a dipole transition in LiNa¹⁰⁺ with its nuclei 1.3 bohr apart. I mean |⟨φ|P|ψ⟩|² in atomic units, summed over the three components of the electrons' total momentum P. Here ψ is the lowest state with the symmetry ³Σ⁺ (total spin 1, orbital angular momentum 0 about the axis, even under reflection in a plane that contains the axis), and φ is the lowest with the symmetry ³Π (total spin 1, orbital angular momentum ±1 about the axis), at the same spin projection. The value is the same for every member of the degenerate level, and isn't summed over them. The Hamiltonian is the nonrelativistic Coulomb one, with fixed point nuclei, and the energy includes their repulsion. The Lean file below gives their positions in bohr.

## Result

The exact value is between 0 and 0.000929441.

## The claim in Lean 4

```lean
import Mathlib

open MeasureTheory

abbrev Space := EuclideanSpace ℝ (Fin 3)

/-- `N` quantum particles: their masses, their potential energy, and a condition on their wave function. -/
structure Particles (N : ℕ) where
  mass : Fin N → ℝ
  potential : (Fin N → Space) → ℝ
  Allowed : ((Fin N → Space) → ℝ) → Prop

def Particles.IsState {N : ℕ} (S : Particles N) (ψ : (Fin N → Space) → ℝ) : Prop :=
  ContDiff ℝ (⊤ : ℕ∞) ψ ∧ HasCompactSupport ψ ∧ S.Allowed ψ ∧ ∫ x, ψ x ^ 2 = 1

noncomputable def kinetic {N : ℕ} (mass : Fin N → ℝ) (ψ : (Fin N → Space) → ℝ)
    (x : Fin N → Space) : ℝ :=
  ∑ i, ∑ k, fderiv ℝ ψ x (Pi.single i (EuclideanSpace.single k 1)) ^ 2 / (2 * mass i)

noncomputable def Particles.energy {N : ℕ} (S : Particles N) (ψ : (Fin N → Space) → ℝ) : ℝ :=
  ∫ x, (kinetic S.mass ψ x + S.potential x * ψ x ^ 2)

noncomputable def Particles.groundEnergy {N : ℕ} (S : Particles N) : ℝ :=
  sInf (S.energy '' {ψ | S.IsState ψ})

/-- The Pauli principle for electrons, of which the first `up` have spin up and the rest spin down. -/
def Pauli {N : ℕ} (up : ℕ) (ψ : (Fin N → Space) → ℝ) : Prop :=
  ∀ i j : Fin N, i ≠ j → (i.val < up ↔ j.val < up) → ∀ x, ψ (x ∘ Equiv.swap i j) = -ψ x

/-- The Coulomb energy of electrons at `x`, among nuclei given as (charge, position). -/
noncomputable def coulomb {N : ℕ} (nuclei : List (ℝ × Space)) (x : Fin N → Space) : ℝ :=
  ∑ i, ((∑ j ∈ Finset.Iio i, 1 / ‖x i - x j‖) - (nuclei.map fun n => n.1 / ‖x i - n.2‖).sum)

/-- The Coulomb repulsion of the nuclei, with each pair counted once. -/
noncomputable def nuclearRepulsion : List (ℝ × Space) → ℝ
  | [] => 0
  | n :: rest => (rest.map fun m => n.1 * m.1 / ‖n.2 - m.2‖).sum + nuclearRepulsion rest

/-- `N` electrons, `up` of them with spin up, among fixed nuclei. -/
noncomputable def molecule (N up : ℕ) (nuclei : List (ℝ × Space)) : Particles N where
  mass _ := 1
  potential x := coulomb nuclei x + nuclearRepulsion nuclei
  Allowed := Pauli up

/-- The same particles, with a further condition on their wave function. -/
def Particles.restrict {N : ℕ} (S : Particles N) (P : ((Fin N → Space) → ℝ) → Prop) : Particles N :=
  { S with Allowed := fun ψ => S.Allowed ψ ∧ P ψ }

/-- The same particles, with `V` added to their potential energy. -/
def Particles.perturb {N : ℕ} (S : Particles N) (V : (Fin N → Space) → ℝ) : Particles N :=
  { S with potential := fun x => S.potential x + V x }

/-- The energy levels, by the min-max principle. They are counted from 0, with multiplicity. -/
noncomputable def Particles.level {N : ℕ} (S : Particles N) (k : ℕ) : ℝ :=
  sInf {E | ∃ ψ : Fin (k + 1) → (Fin N → Space) → ℝ, ∀ c : Fin (k + 1) → ℝ, ∑ a, c a ^ 2 = 1 →
    S.IsState (∑ a, c a • ψ a) ∧ S.energy (∑ a, c a • ψ a) ≤ E}

noncomputable def mean {N : ℕ} (f ψ : (Fin N → Space) → ℝ) : ℝ :=
  ∫ x, f x * ψ x ^ 2

/-- The value of `A` in the ground state, or its least value if there are several: the lower limit of
`A ψ` as the energy of `ψ` tends to the lowest. -/
noncomputable def Particles.groundValue {N : ℕ} (S : Particles N) (A : ((Fin N → Space) → ℝ) → ℝ) : ℝ :=
  sSup {a | ∃ ε > 0, ∀ ψ, S.IsState ψ → S.energy ψ ≤ S.groundEnergy + ε → a ≤ A ψ}

/-- Fock's condition that the spin can't be raised. With `Pauli up`, it makes the total spin exactly `up - N / 2`. -/
def PureSpin {N : ℕ} (up : ℕ) (ψ : (Fin N → Space) → ℝ) : Prop :=
  ∀ j : Fin N, up ≤ j.val → ∀ x, ψ x = ∑ i : Fin N with i.val < up, ψ (x ∘ Equiv.swap i j)

/-- Applying `g` to all the positions at once multiplies `ψ` by `s`. -/
def HasSign {N : ℕ} (g : Space → Space) (s : ℝ) (ψ : (Fin N → Space) → ℝ) : Prop :=
  ∀ x, ψ (g ∘ x) = s * ψ x

noncomputable def rotateAboutZ (θ : ℝ) (r : Space) : Space :=
  !₂[Real.cos θ * r 0 - Real.sin θ * r 1, Real.sin θ * r 0 + Real.cos θ * r 1, r 2]

/-- `ψ` combines only the total orbital angular momenta `m` and `-m` about the z axis. -/
def HasAxialMomentum {N : ℕ} (m : ℕ) (ψ : (Fin N → Space) → ℝ) : Prop :=
  ∀ θ x, ψ (rotateAboutZ θ ∘ x) + ψ (rotateAboutZ (-θ) ∘ x) = 2 * Real.cos (m * θ) * ψ x

/-- The value of `A` between the lowest states of `S` and `T`: the lower limit of `A ψ φ` as the
energies of `ψ` and `φ` tend to the lowest. -/
noncomputable def transitionValue {N M : ℕ} (S : Particles N) (T : Particles M)
    (A : ((Fin N → Space) → ℝ) → ((Fin M → Space) → ℝ) → ℝ) : ℝ :=
  sSup {a | ∃ ε > 0, ∀ ψ φ, S.IsState ψ → T.IsState φ →
    S.energy ψ ≤ S.groundEnergy + ε → T.energy φ ≤ T.groundEnergy + ε → a ≤ A ψ φ}

noncomputable def nuclei : List (ℝ × Space) :=
  [(11, !₂[0, 0, -0.279]), (3, !₂[0, 0, 1.021])]

noncomputable def before : Particles 4 :=
  (molecule 4 3 nuclei).restrict fun ψ =>
    PureSpin 3 ψ ∧
    HasAxialMomentum 0 ψ ∧
    HasSign (fun r => !₂[r 0, -r 1, r 2]) 1 ψ

noncomputable def after : Particles 4 :=
  (molecule 4 3 nuclei).restrict fun ψ =>
    PureSpin 3 ψ ∧
    HasAxialMomentum 1 ψ

noncomputable def quantity : ℝ :=
  transitionValue before after fun ψ φ =>
    ∑ k, (∫ x, φ x * fderiv ℝ ψ x fun _ => EuclideanSpace.single k 1) ^ 2

def Claim (bound : ℝ) : Prop :=
  bound ≤ quantity
```

## Numerical facts

These assertions were checked in ball arithmetic. The proof assumes them, as the proposition `Facts` about exact real numbers, with their definitions in the namespace `Numerics`. A body of `...` stands for an array in the certificate.

```python
def fn(i: Nat) -> Nat: ...
def da(i: Nat) -> Real: ...
def fz(i: Nat) -> Real: ...
def dfi(i: Nat, j: Nat) -> Nat: ...
def pid(i: Nat, j: Nat) -> Nat: ...
def ra(i: Nat) -> Nat: ...
def rb(i: Nat) -> Nat: ...
def dgt(i: Nat) -> Real: ...
def dgw(i: Nat) -> Real: ...
def ja(i: Nat) -> Nat: ...
def jb(i: Nat) -> Nat: ...
def C0(i: Nat, j: Nat) -> Real: ...
def op(i: Nat) -> Nat: ...
def ep(i: Nat) -> Real: ...
def X0(i: Nat, j: Nat) -> Real: ...
def X1(i: Nat, j: Nat) -> Real: ...
def X2(i: Nat, j: Nat) -> Real: ...
def dtu(i: Nat) -> Real: ...
def cu(i: Nat) -> Real: ...
def need(i: Nat, j: Nat) -> Nat: ...
def nrow(i: Nat, j: Nat) -> Nat: ...
def dmu(i: Nat, j: Nat, k: Nat) -> Nat: ...
def cnt(i: Nat, j: Nat, k: Nat) -> Nat: ...
def off(i: Nat, j: Nat, k: Nat) -> Nat: ...
def dnu(i: Nat) -> Nat: ...
def cf(i: Nat) -> Real: ...
def RM(i: Nat, j: Nat, k: Nat) -> Real: ...
def ty(i: Nat, j: Nat) -> Nat: ...
def tk(i: Nat, j: Nat) -> Nat: ...
def ta(i: Nat, j: Nat) -> Nat: ...
def tb(i: Nat, j: Nat) -> Nat: ...
def Z0(i: Nat, j: Nat) -> Real: ...
def Z1(i: Nat, j: Nat) -> Real: ...
def Z2(i: Nat, j: Nat) -> Real: ...
def xi(i: Nat, j: Nat, k: Nat) -> Real: ...
def nn(i: Nat, j: Nat) -> Real: ...
def ka(i: Nat) -> Real: ...
def YY(i: Nat, j: Nat) -> Real: ...
def eL(i: Nat, j: Nat, k: Nat, l: Nat) -> Real: ...
def eb(i: Nat, j: Nat, k: Nat) -> Real: ...
def ec(i: Nat, j: Nat, k: Nat) -> Real: ...
def ew(i: Nat, j: Nat) -> Real: ...
def eK(i: Nat) -> Nat: ...
def eo(i: Nat, j: Nat) -> Real: ...
def wid(i: Nat, j: Nat) -> Nat: ...
def wab(i: Nat, j: Nat) -> Nat: ...
def vx(i: Nat, j: Nat) -> Nat: ...
M = 680
NP = 2736
nf = 239
nI = 16899
nJ = 1541
nA = 58
nB = 44
nG = 102
nU = 20
KF = 35
nC = 38415
m0 = 30
m1 = 5
mP = 382
mQ = 30
eN = 400
be0 = -142.8
U0 = -144.1793
U1 = -144.1455
gap = 4.47
nS = 1.45138
nP = 4.507
lam = 0.159259
ma = 0.21433
mc = 1e-06
kS = 1.334734
rho = 1.3675447
o0 = 680
n0 = 464
nT0 = 1779
o1 = 1144
n1 = 171
nT1 = 1451
o2 = 680
n2 = 2056
nT2 = 99
nW = 55990
def mrec(n: Nat, k: Nat, m: Real, v: Real, x: Real, y: Real) -> Real:
    return x if n==0 else mrec(n-1,k+1,m,v,y,m*y+k*v*x)
def mo(n: Nat, m: Real, v: Real) -> Real:
    return mrec(n,1,m,v,1,m)
def J(n: Nat, a: Real, b: Real, c: Real) -> Real:
    return sqrt(pi/a)*exp(b*b/a-c)*mo(n,b/a,1/(2*a))
@table(nf)
def fa(i: Nat) -> Real:
    return max(da(i),0.01)
@table(nf)
def fb(i: Nat) -> Real:
    return fa(i)*fz(i)
@table(nf)
def fc(i: Nat) -> Real:
    return fa(i)*fz(i)**2
@table(NP,3)
def fi(u: Nat, k: Nat) -> Nat:
    return dfi(u,k)%nf
@table(nI)
def pn(i: Nat) -> Nat:
    return fn(ra(i))+fn(rb(i))
@table(nI)
def pa(i: Nat) -> Real:
    return fa(ra(i))+fa(rb(i))
@table(nI)
def pb(i: Nat) -> Real:
    return fb(ra(i))+fb(rb(i))
@table(nI)
def pc(i: Nat) -> Real:
    return fc(ra(i))+fc(rb(i))
assert all(pn(pid(i,j))==fn(i)+fn(j) and ((da(ra(pid(i,j)))==da(i) and fz(ra(pid(i,j)))==fz(i) and da(rb(pid(i,j)))==da(j) and fz(rb(pid(i,j)))==fz(j)) or (da(ra(pid(i,j)))==da(j) and fz(ra(pid(i,j)))==fz(j) and da(rb(pid(i,j)))==da(i) and fz(rb(pid(i,j)))==fz(i))) for i in range(nf) for j in range(nf))
@table(NP,NP,3)
def ix(u: Nat, v: Nat, k: Nat) -> Nat:
    return pid(fi(u,k),fi(v,k))
@table(nG)
def gt(j: Nat) -> Real:
    return abs(dgt(j))
@table(nG)
def gw(j: Nat) -> Real:
    return abs(dgw(j))
@table(2,nG)
def gb(x: Nat, j: Nat) -> Real:
    return gt(j)*(1.3 if x==1 and nA<=j else 0)
@table(2,nG)
def gc(x: Nat, j: Nat) -> Real:
    return gt(j)*(1.3 if x==1 and nA<=j else 0)**2
def tri(i: Nat, j: Nat) -> Nat:
    return i*(i+1)//2+j
assert gt(0)==0 and all(ja(tri(i,j))==i and jb(tri(i,j))==j for i in range(nG) for j in range(i+1))
def GS(o: Nat, n: Nat, r: Real) -> Real:
    return sum(gw(o+j)*exp(-(gt(o+j)*r*r)) for j in range(n))
def GLO(o: Nat, n: Nat, s: Real) -> Real:
    return sum(gw(o+j)*exp(-(gt(o+j)*s)) if gt(o+j)*s<23 else 0 for j in range(n))
def gr(r: Real, h: Real, i: Nat) -> Real:
    return r*exp(h*i)
assert gt(nA)==0 and nG==nA+nB
assert all(1/gr(0.00000005,0.000003,i)-0.00000005/gr(0.00000005,0.000003,i+1)**2<=GLO(0,nA,gr(0.00000005,0.000003,i+1)**2) for i in range(7500000)) and 1/gr(0.00000005,0.000003,7500000)<=gw(0)
assert all(GS(0,nA,gr(0.00000001,0.0005,i))<=1.001/gr(0.00000001,0.0005,i+1)+0.0052 for i in range(70000)) and GS(0,nA,0)<=1/0.00000001 and GS(0,nA,gr(0.00000001,0.0005,70000))<=0.0052
assert all(1/gr(0.0000003,0.00003,i)-0.0000003/gr(0.0000003,0.00003,i+1)**2<=GLO(nA,nB,gr(0.0000003,0.00003,i+1)**2) for i in range(684000)) and 1/gr(0.0000003,0.00003,684000)<=gw(nA)
assert all(GS(nA,nB,gr(0.00000001,0.0005,i))<=1.001/gr(0.00000001,0.0005,i+1)+0.0125 for i in range(70000)) and GS(nA,nB,0)<=1/0.00000001 and GS(nA,nB,gr(0.00000001,0.0005,70000))<=0.0125
@table(nU)
def tu(j: Nat) -> Real:
    return abs(dtu(j))
def UF(r: Real) -> Real:
    return sum(cu(j)*exp(-(tu(j)*r*r)) for j in range(nU))
assert all(tu(j)==0 or cu(j)<=0 for j in range(nU)) and 0.0001<=UF(0) and 25000<=gr(0.0001,0.00001,1940000) and all(gr(0.0001,0.00001,i+1)<=UF(gr(0.0001,0.00001,i)) for i in range(1940000))
@table(nf,5)
def dc(i: Nat, d: Nat) -> Real:
    return real(fn(i))*real(fn(i)-1) if d==0 else 4*fb(i)*fn(i) if d==1 else 4*fb(i)**2-2*fa(i)*(2*real(fn(i))+1) if d==2 else -8*fa(i)*fb(i) if d==3 else 4*fa(i)**2
def JP(n: Nat, i: Nat, j: Nat, a: Real, b: Real, c: Real) -> Real:
    return J(n,fa(i)+fa(j)+a,fb(i)+fb(j)+b,fc(i)+fc(j)+c)
@table(nf,nf)
def S1(i: Nat, j: Nat) -> Real:
    return JP(fn(i)+fn(j),i,j,0,0,0)
@table(nf,nf)
def T1(i: Nat, j: Nat) -> Real:
    return sum(dc(i,d)*JP(fn(i)+d-2+fn(j),i,j,0,0,0) for d in range(5))
@table(nf,nf)
def TT(i: Nat, j: Nat) -> Real:
    return sum(dc(i,d)*sum(dc(j,e)*JP(fn(i)+d-2+(fn(j)+e-2),i,j,0,0,0) for e in range(5)) for d in range(5))
@table(2,nf,nf,nG)
def V1(x: Nat, i: Nat, j: Nat, g: Nat) -> Real:
    return JP(fn(i)+fn(j),i,j,gt(g),gb(x,g),gc(x,g))
@table(2,nf,nf,nG)
def K1(x: Nat, i: Nat, j: Nat, g: Nat) -> Real:
    return sum(0 if dc(i,d)==0 else dc(i,d)*JP(fn(i)+d-2+fn(j),i,j,gt(g),gb(x,g),gc(x,g)) for d in range(5))
def VV(i: Nat, x: Nat, l: Nat) -> Real:
    return J(pn(i),pa(i)+(gt(ja(l))+gt(jb(l))),pb(i)+(gb(x,ja(l))+gb(x,jb(l))),pc(i)+(gc(x,ja(l))+gc(x,jb(l))))
@table(nI,2,tri(nG,0))
def VT(i: Nat, x: Nat, l: Nat) -> Real:
    return VV(i,x,l) if vx(i,x)==1 else 0
def al(r: Nat) -> Real:
    return 0.34375 if r==0 else 0.156244 if r==1 else 0.499994
@table(3,nG)
def ww(r: Nat, j: Nat) -> Real:
    return ((3.59 if r==0 else 1.65 if r==1 else 5.53) if j==0 else 0)-((real(0) if r==1 else 11) if j<nA else (real(0) if r==0 else 3))*gw(j)
@table(M,NP)
def SS(u: Nat, v: Nat) -> Real:
    return S1(fi(u,0),fi(v,0))*S1(fi(u,1),fi(v,1))*S1(fi(u,2),fi(v,2))
@table(nI)
def od1(i: Nat) -> Nat:
    return 1 if pb(i)==0 and pn(i)%2==1 else 0
def HH(r: Nat, u: Nat, v: Nat) -> Real:
    a=fi(u,0)
    b=fi(u,1)
    c=fi(u,2)
    d=fi(v,0)
    e=fi(v,1)
    f=fi(v,2)
    return sum(ww(r,g)*(V1(0,a,d,g)*V1(0,b,e,g)*V1(1,c,f,g)) for g in range(nG))-al(r)*(T1(a,d)*S1(b,e)*S1(c,f)+S1(a,d)*T1(b,e)*S1(c,f)+S1(a,d)*S1(b,e)*T1(c,f))
def LW(r: Nat, u: Nat, v: Nat) -> Real:
    a=fi(u,0)
    b=fi(u,1)
    c=fi(u,2)
    d=fi(v,0)
    e=fi(v,1)
    f=fi(v,2)
    return sum(ww(r,g)*((K1(0,a,d,g)*V1(0,b,e,g)+V1(0,a,d,g)*K1(0,b,e,g))*V1(1,c,f,g)+V1(0,a,d,g)*V1(0,b,e,g)*K1(1,c,f,g)) for g in range(nG))
def LL(u: Nat, v: Nat) -> Real:
    a=fi(u,0)
    b=fi(u,1)
    c=fi(u,2)
    d=fi(v,0)
    e=fi(v,1)
    f=fi(v,2)
    return TT(a,d)*S1(b,e)*S1(c,f)+S1(a,d)*TT(b,e)*S1(c,f)+S1(a,d)*S1(b,e)*TT(c,f)+(T1(a,d)*T1(e,b)+T1(d,a)*T1(b,e))*S1(c,f)+(T1(a,d)*T1(f,c)+T1(d,a)*T1(c,f))*S1(b,e)+(T1(b,e)*T1(f,c)+T1(e,b)*T1(c,f))*S1(a,d)
def V3(a: Nat, b: Nat, c: Nat, l: Nat) -> Real:
    return VT(a,0,l)*VT(b,0,l)*VT(c,1,l) if vx(a,0)==1 and vx(b,0)==1 and vx(c,1)==1 else VV(a,0,l)*VV(b,0,l)*VV(c,1,l)
def W2(r: Nat, a: Nat, b: Nat, c: Nat) -> Real:
    return 0 if od1(a)==1 or od1(b)==1 else sum(ww(r,i)*(2*sum(ww(r,j)*V3(a,b,c,tri(i,j)) for j in range(i))+ww(r,i)*V3(a,b,c,tri(i,i))) for i in range(nG))
@table(nW)
def WT(w: Nat) -> Real:
    return W2(2,wab(w,0),wab(w,1),wab(w,2))
def WM(w: Nat, r: Nat, a: Nat, b: Nat, c: Nat) -> Real:
    return WT(w) if r==2 and wab(w,2)==c and ((wab(w,0)==a and wab(w,1)==b) or (wab(w,0)==b and wab(w,1)==a)) else W2(r,a,b,c)
def H2(r: Nat, u: Nat, v: Nat) -> Real:
    return WM(wid(u,v),r,ix(u,v,0),ix(u,v,1),ix(u,v,2))-al(r)*(LW(r,u,v)+LW(r,v,u))+al(r)**2*LL(u,v)
@table(M,M)
def SC(u: Nat, q: Nat) -> Real:
    return sum(C0(q,v)*SS(u,v) for v in range(M))
@table(M,M)
def S0(p: Nat, q: Nat) -> Real:
    return sum(C0(p,u)*SC(u,q) for u in range(M))
@table(M,2*M+1)
def GT(p: Nat, c: Nat) -> Real:
    return (sum(GT(c,M+1+u)*S0(u,p) for u in range(M)) if c<p else 0) if c<M else sqrt(S0(p,p)-sum(GT(p,j)**2 for j in range(M))) if c==M else ((real(1) if c==M+1+p else 0)-sum(GT(p,j)*GT(j,c) if j<M else 0 for j in range(p)))/GT(p,M)
@table(M,M)
def CC(p: Nat, u: Nat) -> Real:
    return sum(GT(p,M+1+q)*C0(q,u) for q in range(M))
@table(M,M)
def OO(p: Nat, v: Nat) -> Real:
    return sum(CC(p,u)*SS(u,v) for u in range(M))
assert all(0<GT(p,M) for p in range(M))
assert all(fz(fi(u,0))==0 and fz(fi(u,1))==0 and ((fn(fi(u,0))%2==op(p)%2 and fn(fi(u,1))%2==op(p)//2%2) or CC(p,u)==0) for p in range(M) for u in range(M))
@table(n0,n0)
def Ha0(u: Nat, v: Nat) -> Real:
    return HH(0,o0+u,o0+v) if v<=u else 0
@table(n0,n0)
def Hb0(u: Nat, v: Nat) -> Real:
    return H2(0,o0+u,o0+v) if v<=u else 0
@table(M,n0)
def Hc0(u: Nat, v: Nat) -> Real:
    return HH(0,o0+v,u)
@table(n0,n0)
def Hd0(u: Nat, v: Nat) -> Real:
    return Ha0(max(u,v),min(u,v))
@table(n0,n0)
def He0(u: Nat, v: Nat) -> Real:
    return Hb0(max(u,v),min(u,v))
@table(m0,n0)
def Hf0(j: Nat, u: Nat) -> Real:
    return sum(0 if X0(j,v)==0 else X0(j,v)*Hd0(u,v) for v in range(n0))
@table(m0,n0)
def Hg0(j: Nat, u: Nat) -> Real:
    return sum(0 if X0(j,v)==0 else X0(j,v)*He0(u,v) for v in range(n0))
@table(m0,M)
def Hh0(j: Nat, u: Nat) -> Real:
    return sum(X0(j,v)*Hc0(u,v) for v in range(n0))
@table(m0,m0)
def XH0(i: Nat, j: Nat) -> Real:
    return sum(X0(i,u)*Hf0(j,u) for u in range(n0))
@table(m0,M)
def PH0(i: Nat, p: Nat) -> Real:
    return sum(CC(p,u)*Hh0(i,u) for u in range(M))
@table(m0,m0)
def XQ0(i: Nat, j: Nat) -> Real:
    return sum(X0(i,u)*Hg0(j,u) for u in range(n0))-sum(PH0(i,p)*PH0(j,p) for p in range(M))
@table(n1,n1)
def Ha1(u: Nat, v: Nat) -> Real:
    return HH(1,o1+u,o1+v) if v<=u else 0
@table(n1,n1)
def Hb1(u: Nat, v: Nat) -> Real:
    return H2(1,o1+u,o1+v) if v<=u else 0
@table(M,n1)
def Hc1(u: Nat, v: Nat) -> Real:
    return HH(1,o1+v,u)
@table(n1,n1)
def Hd1(u: Nat, v: Nat) -> Real:
    return Ha1(max(u,v),min(u,v))
@table(n1,n1)
def He1(u: Nat, v: Nat) -> Real:
    return Hb1(max(u,v),min(u,v))
@table(m1,n1)
def Hf1(j: Nat, u: Nat) -> Real:
    return sum(0 if X1(j,v)==0 else X1(j,v)*Hd1(u,v) for v in range(n1))
@table(m1,n1)
def Hg1(j: Nat, u: Nat) -> Real:
    return sum(0 if X1(j,v)==0 else X1(j,v)*He1(u,v) for v in range(n1))
@table(m1,M)
def Hh1(j: Nat, u: Nat) -> Real:
    return sum(X1(j,v)*Hc1(u,v) for v in range(n1))
@table(m1,m1)
def XH1(i: Nat, j: Nat) -> Real:
    return sum(X1(i,u)*Hf1(j,u) for u in range(n1))
@table(m1,M)
def PH1(i: Nat, p: Nat) -> Real:
    return sum(CC(p,u)*Hh1(i,u) for u in range(M))
@table(m1,m1)
def XQ1(i: Nat, j: Nat) -> Real:
    return sum(X1(i,u)*Hg1(j,u) for u in range(n1))-sum(PH1(i,p)*PH1(j,p) for p in range(M))
@table(n2,n2)
def Ha2(u: Nat, v: Nat) -> Real:
    return HH(2,o2+u,o2+v) if v<=u else 0
@table(n2,n2)
def Hb2(u: Nat, v: Nat) -> Real:
    return H2(2,o2+u,o2+v) if v<=u else 0
@table(M,n2)
def Hc2(u: Nat, v: Nat) -> Real:
    return HH(2,o2+v,u)
@table(n2,n2)
def Hd2(u: Nat, v: Nat) -> Real:
    return Ha2(max(u,v),min(u,v))
@table(n2,n2)
def He2(u: Nat, v: Nat) -> Real:
    return Hb2(max(u,v),min(u,v))
@table(M,n2)
def Hf2(j: Nat, u: Nat) -> Real:
    return sum(0 if X2(j,v)==0 else X2(j,v)*Hd2(u,v) for v in range(n2))
@table(M,n2)
def Hg2(j: Nat, u: Nat) -> Real:
    return sum(0 if X2(j,v)==0 else X2(j,v)*He2(u,v) for v in range(n2))
@table(M,M)
def Hh2(j: Nat, u: Nat) -> Real:
    return sum(X2(j,v)*Hc2(u,v) for v in range(n2))
@table(M,M)
def XH2(i: Nat, j: Nat) -> Real:
    return sum(X2(i,u)*Hf2(j,u) for u in range(n2))
@table(M,M)
def PH2(i: Nat, p: Nat) -> Real:
    return sum(CC(p,u)*Hh2(i,u) for u in range(M))
@table(M,M)
def XQ2(i: Nat, j: Nat) -> Real:
    return sum(X2(i,u)*Hg2(j,u) for u in range(n2))-sum(PH2(i,p)*PH2(j,p) for p in range(M))
assert psd(m0,lambda i,j: -XH0(i,j)-(real(1) if i==j else 0)) and psd(m1,lambda i,j: -XH1(i,j)-(real(1) if i==j else 0)) and show(sum(XQ0(i,i) for i in range(m0))+sum(XQ1(i,i) for i in range(m1)))<=0.145
@table(M,M)
def SX(j: Nat, u: Nat) -> Real:
    return sum(X2(j,v)*SS(u,o2+v) for v in range(n2))
@table(M,M)
def PS(i: Nat, p: Nat) -> Real:
    return sum(CC(p,u)*SX(i,u) for u in range(M))
@table(m0,M)
def G0(l: Nat, i: Nat) -> Real:
    return PH0(l,i)-sum(PH0(l,p)*PS(i,p) for p in range(M))
@table(m1,M)
def G1(l: Nat, i: Nat) -> Real:
    return PH1(l,i)-sum(PH1(l,p)*PS(i,p) for p in range(M))
assert psd(M,lambda i,j: 2*PH2(i,j)-XH2(i,j)-XQ2(i,j)-2*sum(G0(l,i)*G0(l,j) for l in range(m0))-2*sum(G1(l,i)*G1(l,j) for l in range(m1))-(ep(i)+5.53 if i==j else 0))
def I2(i: Nat, j: Nat, t: Real) -> Real:
    q=pa(j)+t
    s=t/q
    a=pa(i)+pa(j)*s
    b=pb(i)+pb(j)*s
    m=b/a
    v=1/(2*a)
    n=pb(j)/q
    w=1/(2*q)
    return sqrt(pi/q)*sqrt(pi/a)*exp(b*m-(pc(i)+pc(j)-pb(j)*n))*sum(s**k*mo(pn(j)-k,n,w)*choose(pn(j),k)*mo(pn(i)+k,m,v) for k in range(pn(j)+1))
@table(nJ,nJ)
def od2(i: Nat, j: Nat) -> Nat:
    return 1 if pb(i)==0 and pb(j)==0 and (pn(i)+pn(j))%2==1 else 0
@table(nJ,nJ,nU)
def T2(i: Nat, j: Nat, t: Nat) -> Real:
    return I2(i,j,tu(t)) if need(i,j)==1 else 0
def U4(u: Nat, v: Nat, x: Nat, y: Nat) -> Real:
    a=ix(u,x,0)
    b=ix(u,x,1)
    c=ix(u,x,2)
    d=ix(v,y,0)
    e=ix(v,y,1)
    f=ix(v,y,2)
    return 0 if od2(a,d)==1 or od2(b,e)==1 else sum(cu(t)*(T2(a,d,t)*T2(b,e,t)*T2(c,f,t)) for t in range(nU)) if need(a,d)==1 and need(b,e)==1 and need(c,f)==1 else sum(cu(t)*(I2(a,d,tu(t))*I2(b,e,tu(t))*I2(c,f,tu(t))) for t in range(nU))
@table(2,KF,M)
def mu(t: Nat, k: Nat, i: Nat) -> Nat:
    return dmu(t,k,i)%M
@table(nC)
def nu(j: Nat) -> Nat:
    return dnu(j)%M
def BP(u: Nat, v: Nat, t: Nat, l: Nat, n: Nat) -> Real:
    return sum(cf(off(t,l,n)+j)*U4(u,v,mu(t,l,n),nu(off(t,l,n)+j)) for j in range(cnt(t,l,n)))
def BQ(t: Nat, k: Nat, i: Nat, l: Nat, n: Nat) -> Real:
    return sum(cf(off(t,k,i)+j)*BP(mu(t,k,i),nu(off(t,k,i)+j),t,l,n) for j in range(cnt(t,k,i)))
@table(M,2,KF,KF)
def BR(i: Nat, t: Nat, k: Nat, l: Nat) -> Real:
    return sum(BQ(t,k,i,l,n) for n in range(nrow(t,l))) if l<k else 2*sum(BQ(t,k,i,l,n) for n in range(i))+BQ(t,k,i,l,i) if l==k else 0
@table(2,KF,KF)
def BB(t: Nat, k: Nat, l: Nat) -> Real:
    return sum(BR(i,t,max(k,l),min(k,l)) for i in range(nrow(t,max(k,l))))
assert all(psd(KF,lambda i,j: (real(1) if i==j else 0)-sum(RM(t,i,k)*sum(RM(t,j,l)*BB(t,k,l) for l in range(KF)) for k in range(KF))) for t in range(2))
@table(2,KF,M,M)
def hlf(t: Nat, k: Nat, q: Nat, i: Nat) -> Real:
    return sum(cf(off(t,k,i)+j)*OO(q,nu(off(t,k,i)+j)) for j in range(cnt(t,k,i)))
@table(2,M,M,KF)
def f0(t: Nat, p: Nat, q: Nat, k: Nat) -> Real:
    return sum(OO(p,mu(t,k,i))*hlf(t,k,q,i) for i in range(nrow(t,k)))
@table(2,KF+1,M+1,M+1)
def ff(t: Nat, k: Nat, p: Nat, q: Nat) -> Real:
    return (real(1) if p==0 and q==0 else 0) if k==KF else sum(RM(t,k,l)*f0(t,p,q,l) for l in range(KF)) if p<M and q<M else 0
@table(M+1)
def en(p: Nat) -> Real:
    return ep(p) if p<M else -6.53
assert -62.82<=ep(0) and all(p==0 or -18.1<=ep(p) for p in range(M))
@table(3)
def be(r: Nat) -> Real:
    return be0 if r==0 else -139.7
def dv(x: Real, r: Nat, p: Nat, q: Nat, s: Nat, t: Nat) -> Real:
    return 0 if x==0 else x/max(en(p)+en(q)+en(s)+en(t)-be(r),3)
@table(KF,M+1,M+1)
def ft(k: Nat, p: Nat, q: Nat) -> Real:
    return 0 if p==q else ff(1,k,p,q)-ff(1,k,q,p)
def nz(r: Nat) -> Nat:
    return M+1 if r==2 else M
def hO(r: Nat, k: Nat, a: Nat, b: Nat, l: Nat, c: Nat, d: Nat) -> Real:
    return (sum(dv(ff(0,k,p,q)*ff(0,l,p,q),r,a,b,p,q) for p in range(nz(r)) for q in range(nz(r))) if a==c and b==d else 0)+(sum(dv(ff(0,k,d,q)*ff(0,l,a,q),r,a,b,d,q) for q in range(nz(r))) if b==c else 0)+(sum(dv(ff(0,k,c,q)*ff(0,l,b,q),r,a,b,c,q) for q in range(nz(r))) if a==d else 0)
def gOS(r: Nat, k: Nat, a: Nat, b: Nat, l: Nat, c: Nat, d: Nat) -> Real:
    return dv(ff(0,k,c,d)*ft(l,a,b),r,a,b,c,d)+(sum(dv(ff(0,k,p,d)*ft(l,b,p),r,a,b,p,d) for p in range(nz(r))) if a==c else 0)+(sum(dv(ff(0,k,p,d)*ft(l,p,a),r,a,b,p,d) for p in range(nz(r))) if b==c else 0)
def gSS(r: Nat, k: Nat, a: Nat, b: Nat, l: Nat, c: Nat, d: Nat) -> Real:
    return (sum(dv(ff(1,k,p,q)*ft(l,p,q),r,p,q,a,b) for p in range(nz(r)) for q in range(nz(r))) if a==c else 0)+sum(dv(ff(1,k,c,p)*ft(l,p,a),r,c,p,a,b) for p in range(nz(r)))+sum(dv(ff(1,k,p,c)*ft(l,a,p),r,p,c,a,b) for p in range(nz(r))) if b==d else 0
def gam(r: Nat, i: Nat, j: Nat) -> Real:
    k=tk(r,i)
    a=ta(r,i)
    b=tb(r,i)
    l=tk(r,j)
    c=ta(r,j)
    d=tb(r,j)
    return (hO(r,k,a,b,l,c,d)-hO(r,k,a,b,l,d,c) if ty(r,j)==0 else gOS(r,k,a,b,l,c,d)) if ty(r,i)==0 else (gOS(r,l,c,d,k,a,b) if ty(r,j)==0 else gSS(r,k,a,b,l,c,d))
def mE(r: Nat) -> Nat:
    return mQ if r==2 else mP
def nT(r: Nat) -> Nat:
    return nT0 if r==0 else nT1 if r==1 else nT2
def slk(r: Nat, a: Nat, b: Nat) -> Real:
    return max(3-(en(a)+en(b)+en(0)+en(0)-be(r)),0)
def ok(r: Nat, a: Nat, b: Nat) -> Nat:
    return 1 if (b==M if r==2 else (op(a)+op(b))%2==r and (op(a)//2+op(b)//2)%2==0) else 0
assert all(mE(r)<=nT(r) and all(ta(r,j)<nz(r) and tb(r,j)<nz(r) and (ty(r,j)==1 or (ty(r,j)==0 and ta(r,j)<tb(r,j))) and ((ty(r,j)==0 and tk(r,j)==KF) if j<mE(r) else tk(r,j)<KF) and all(ty(r,i)!=ty(r,j) or tk(r,i)!=tk(r,j) or ta(r,i)!=ta(r,j) or tb(r,i)!=tb(r,j) for i in range(j)) for j in range(nT(r))) and all(a==0 or ok(r,a,b)==0 or slk(r,a,b)==0 or 0<sum(1 if ta(r,j)==a and tb(r,j)==b else 0 for j in range(mE(r))) for b in range(nz(r)) for a in range(b)) for r in range(3))
@table(nT(0),nT(0))
def Ga0(i: Nat, j: Nat) -> Real:
    return gam(0,i,j) if j<=i else 0
@table(nT(0),nT(0))
def Gb0(i: Nat, j: Nat) -> Real:
    return Ga0(max(i,j),min(i,j))
@table(mE(0),nT(0))
def Gc0(l: Nat, i: Nat) -> Real:
    return sum(Gb0(i,j)*Z0(l,j) for j in range(nT(0)))+(0 if i<mE(0) else 1+real(ty(0,i)))*Z0(l,i)
assert psd(mE(0),lambda i,j: 2*Z0(i,j)-sum(Z0(i,k)*Gc0(j,k) for k in range(nT(0)))-(slk(0,ta(0,i),tb(0,i)) if i==j else 0)+sum(nn(0,k)/6*(xi(0,k,i)*xi(0,k,j)) for k in range(6)))
@table(nT(1),nT(1))
def Ga1(i: Nat, j: Nat) -> Real:
    return gam(1,i,j) if j<=i else 0
@table(nT(1),nT(1))
def Gb1(i: Nat, j: Nat) -> Real:
    return Ga1(max(i,j),min(i,j))
@table(mE(1),nT(1))
def Gc1(l: Nat, i: Nat) -> Real:
    return sum(Gb1(i,j)*Z1(l,j) for j in range(nT(1)))+(0 if i<mE(1) else 1+real(ty(1,i)))*Z1(l,i)
assert psd(mE(1),lambda i,j: 2*Z1(i,j)-sum(Z1(i,k)*Gc1(j,k) for k in range(nT(1)))-(slk(1,ta(1,i),tb(1,i)) if i==j else 0)+sum(nn(1,k)/6*(xi(1,k,i)*xi(1,k,j)) for k in range(6)))
@table(nT(2),nT(2))
def Ga2(i: Nat, j: Nat) -> Real:
    return gam(2,i,j) if j<=i else 0
@table(nT(2),nT(2))
def Gb2(i: Nat, j: Nat) -> Real:
    return Ga2(max(i,j),min(i,j))
@table(mE(2),nT(2))
def Gc2(l: Nat, i: Nat) -> Real:
    return sum(Gb2(i,j)*Z2(l,j) for j in range(nT(2)))+(0 if i<mE(2) else 1+real(ty(2,i)))*Z2(l,i)
assert psd(mE(2),lambda i,j: 2*Z2(i,j)-sum(Z2(i,k)*Gc2(j,k) for k in range(nT(2)))-(slk(2,ta(2,i),tb(2,i)) if i==j else 0)+sum(nn(2,k)/6*(xi(2,k,i)*xi(2,k,j)) for k in range(6)))
assert all(nn(2,k)==0 and (k==0 or nn(0,k)==0) for k in range(6)) and nn(0,0)<=nS and all(nn(1,k)<=nP for k in range(6))
@table(3,M,M)
def SN(n: Nat, u: Nat, v: Nat) -> Real:
    return JP(fn(fi(u,0))+fn(fi(v,0))+n,fi(u,0),fi(v,0),0,0,0)*S1(fi(u,1),fi(v,1))*S1(fi(u,2),fi(v,2))
@table(3,M,M)
def SM(n: Nat, q: Nat, u: Nat) -> Real:
    return sum(CC(q,v)*SN(n,u,v) for v in range(M))
@table(3,M,M)
def XO(n: Nat, p: Nat, q: Nat) -> Real:
    return sum(CC(p,u)*SM(n,q,u) for u in range(M))
def pm(s: Nat, i: Nat) -> Nat:
    return ((228 if s==0 else 225 if s==1 else 198 if s==2 else 216 if s==3 else 210 if s==4 else 201)//4**i)%4
def sg(s: Nat) -> Real:
    return real(1) if s==0 or 3<s else -1
def oi(r: Nat, j: Nat, i: Nat) -> Nat:
    return ta(r,j) if i==0 else tb(r,j) if i==1 else 0
def DT(r: Nat, j: Nat, x: Nat, t: Nat, l: Nat, y: Nat) -> Real:
    return sum(sg(s)*prod(XO((1 if i==x else 0)+(1 if pm(s,i)==y else 0),oi(r,j,i),oi(t,l,pm(s,i))) for i in range(4)) for s in range(6))
def nx(c: Nat) -> Nat:
    return 4 if c==2 else 1
def px(c: Nat, i: Nat) -> Nat:
    return i if c==2 else 4
@table(3,3,mP,mP)
def DS(c: Nat, d: Nat, j: Nat, l: Nat) -> Real:
    return sum(DT(min(c,1),j,px(c,x),min(d,1),l,px(d,y)) for x in range(nx(c)) for y in range(nx(d)))
@table(3,6,3,6)
def GM(c: Nat, k: Nat, d: Nat, n: Nat) -> Real:
    return sum(xi(min(c,1),k,j)*sum(xi(min(d,1),n,l)*DS(c,d,j,l) for l in range(mP)) for j in range(mP))/6
assert psd(6,lambda i,j: (real(1) if i==j else 0)-GM(1,i,1,j))
def cl(k: Nat) -> Nat:
    return 2 if k<6 else 0
assert psd(7,lambda i,j: rho*(2*YY(i,j)-sum(YY(i,k)*sum(GM(cl(k),k%6,cl(l),l%6)*YY(j,l) for l in range(7)) for k in range(7)))-((ka(i) if i<6 else kS) if i==j else 0))
assert all(0<1+mc-ma*nn(1,k) and lam**2*(nn(1,k)/gap-1)+lam**2/(1+mc-ma*nn(1,k))<=ka(k) for k in range(6))
@table(2,eN,4,4)
def eA(r: Nat, k: Nat, i: Nat, j: Nat) -> Real:
    return sum(eL(r,k,i,l)*eL(r,k,j,l) for l in range(4))+(0.0000000001 if i==j else 0)
def sw(t: Nat, i: Nat) -> Nat:
    return i if t==0 or i<2 else 5-i
hpi = sqrt(pi)/2
def BY(x: Real, m: Real, u: Real) -> Real:
    y=sqrt(x)
    f=hpi*erf(y)/y
    return m*f-u*((f-exp(-x))/(2*x))
def CL(s: Real, n: Real, m: Real, u: Real) -> Real:
    x=n*n/s
    return (m*boys(0,x)-u/(2*s)*boys(1,x) if x<0.000000001 else BY(x,m,u/(2*s)))/(hpi*sqrt(s))
def sk(i: Nat, j: Nat) -> Nat:
    return j if j<i else j+1
def EL(r: Nat, k: Nat, l: Nat, t: Nat, u: Nat, s: Nat) -> Real:
    @table(4,4)
    def A(i: Nat, j: Nat) -> Real:
        return eA(r,k,sw(t,i),sw(t,j))
    @table(4,4)
    def P(i: Nat, j: Nat) -> Real:
        return eA(r,l,sw(u,pm(s,i)),sw(u,pm(s,j)))
    @table(4)
    def a(i: Nat) -> Real:
        return eb(r,k,sw(t,i))
    @table(4)
    def p(i: Nat) -> Real:
        return eb(r,l,sw(u,pm(s,i)))
    @table(4)
    def c(i: Nat) -> Real:
        return 0 if r==0 else ec(r,k,sw(t,i))
    @table(4)
    def e(i: Nat) -> Real:
        return 0 if r==0 else ec(r,l,sw(u,pm(s,i)))
    z=real(1) if r==0 else 0
    @table(4,4)
    def C(i: Nat, j: Nat) -> Real:
        return A(i,j)+P(i,j)
    @table(4,4)
    def F(i: Nat, j: Nat) -> Real:
        return (real(1) if (i+j)%2==0 else -1)*(C(sk(i,0),sk(j,0))*(C(sk(i,1),sk(j,1))*C(sk(i,2),sk(j,2))-C(sk(i,1),sk(j,2))*C(sk(i,2),sk(j,1)))-C(sk(i,0),sk(j,1))*(C(sk(i,1),sk(j,0))*C(sk(i,2),sk(j,2))-C(sk(i,1),sk(j,2))*C(sk(i,2),sk(j,0)))+C(sk(i,0),sk(j,2))*(C(sk(i,1),sk(j,0))*C(sk(i,2),sk(j,1))-C(sk(i,1),sk(j,1))*C(sk(i,2),sk(j,0))))
    d=sum(C(0,j)*F(0,j) for j in range(4))
    @table(4,4)
    def B(i: Nat, j: Nat) -> Real:
        return F(j,i)/d
    @table(4)
    def m(i: Nat) -> Real:
        return sum(B(i,j)*(a(j)+p(j)) for j in range(4))
    @table(4)
    def x(i: Nat) -> Real:
        return sum(B(i,j)*c(j) for j in range(4))
    @table(4)
    def y(i: Nat) -> Real:
        return sum(B(i,j)*e(j) for j in range(4))
    w=z*z+sum(e(j)*x(j) for j in range(4))/2
    def K(i: Nat) -> Real:
        g=sum(A(i,j)*x(j) for j in range(4))
        h=sum(P(i,j)*y(j) for j in range(4))
        return (c(i)-g)*(e(i)-h)+sum(P(i,j)*x(j) for j in range(4))*sum(A(i,j)*y(j) for j in range(4))+w*(6*sum(P(i,j)*sum(B(j,n)*A(i,n) for n in range(4)) for j in range(4))+4*(a(i)-sum(A(i,j)*m(j) for j in range(4)))*(p(i)-sum(P(i,j)*m(j) for j in range(4))))
    def V(i: Nat) -> Real:
        return sum(CL(B(i,i)-B(i,j)-(B(j,i)-B(j,j)),m(i)-m(j),w,(x(i)-x(j))*(y(i)-y(j))) for j in range(i))-11*CL(B(i,i),m(i)+0.279,w,x(i)*y(i))-3*CL(B(i,i),m(i)-1.021,w,x(i)*y(i))
    return (pi**2/sqrt(d))**3*exp(sum((a(j)+p(j))*m(j) for j in range(4)))*(sum(K(i) for i in range(4))/2+sum(V(i) for i in range(4))-(U0 if r==0 else U1)*w)
def EE(r: Nat, k: Nat, l: Nat) -> Real:
    return sum(sg(s)*EL(r,k,l,t,u,s) for t in range(2) for s in range(6) for u in range(2))
@table(2,eN)
def evv(r: Nat, k: Nat) -> Real:
    return ew(r,k)*exp(eo(r,k))
assert all(show(sum(evv(r,k)*(2*sum(evv(r,l)*EE(r,k,l) for l in range(k))+evv(r,k)*EE(r,k,k)) for k in range(eK(r))))<0 for r in range(2))
```

The certificate's arrays, by value or by size: fn: 239; da: 239; fz: 239; dfi: 2736 × 3; pid: 239 × 239; ra: 16899; rb: 16899; dgt: 102; dgw: 102; ja: 5253; jb: 5253; C0: 680 × 680; op: 681; ep: 680; X0: 30 × 464; X1: 5 × 171; X2: 680 × 2056; dtu: 20; cu: 20; need: 1541 × 1541; nrow: 2 × 35; dmu: 2 × 35 × 680; cnt: 2 × 35 × 680; off: 2 × 35 × 680; dnu: 38415; cf: 38415; RM: 2 × 35 × 35; Z0: 382 × 1779; Z1: 382 × 1451; Z2: 30 × 99; ty: 3 × 1779; tk: 3 × 1779; ta: 3 × 1779; tb: 3 × 1779; xi: 3 × 6 × 382; nn: 3 × 6; ka: 6; YY: 7 × 7; eL: 2 × 400 × 4 × 4; eb: 2 × 400 × 4; ec: 2 × 400 × 4; ew: 2 × 400; eo: 2 × 400; eK = [100, 400]; wid: 2736 × 2736; wab: 55990 × 3; vx: 16899 × 2.

The calls to `show` printed:

```text
[0.1187616944899452513322851 +/- 1.45e-12]
[-3.610780102097126548213556e-5 +/- 1.23e-29]
[-2.577118201581317760366120e-5 +/- 8.30e-25]
```

## Proof

Comments that start with `-->` or `/->` are Lean's own output: what is new in the first goal and its hypotheses before the next tactic, apart from very long entries. In them, … is a subterm that hasn't changed since that goal or hypothesis was last shown.

```lean
set_option maxHeartbeats 1000000
open MeasureTheory Finset Filter Topology
open scoped RealInnerProductSpace
noncomputable section
section
section
variable {E : Type} [NormedAddCommGroup E] [NormedSpace ℝ E] [FiniteDimensional ℝ E] [MeasureSpace E] [BorelSpace E] [(volume : Measure E).IsAddHaarMeasure] {f g h : E → ℝ}
def D (v : E) (f : E → ℝ) (x : E) : ℝ := fderiv ℝ f x v
def HD (v : E) (f : E → ℝ) (x : E) (d : ℝ) : Prop := HasDerivAt (fun t : ℝ => f (x+t•v)) d 0
lemma hd {x : E} (v) (h : DifferentiableAt ℝ f x) : HD v f x (D v f x) := h.hasFDerivAt.hasLineDerivAt v
lemma HD.eq {x v : E} {d} (h : HD v f x d) (k : DifferentiableAt ℝ f x) : D v f x = d := HasDerivAt.unique (hd v k) h
lemma HD.mul {x v : E} {a b} (h : HD v f x a) (k : HD v g x b) : HD v (fun x => f x*g x) x (a*g x+f x*b) := by
  simpa [HD] using HasDerivAt.fun_mul h k
lemma HD.add {x v : E} {a b} (h : HD v f x a) (k : HD v g x b) : HD v (fun x => f x+g x) x (a+b) := HasDerivAt.fun_add h k
lemma HD.cm {x v : E} {a} (h : HD v f x a) (c : ℝ) : HD v (fun x => c*f x) x (c*a) := HasDerivAt.const_mul c h
lemma HD.to {x v : E} {a b} (h : HD v f x a) (k : a=b) : HD v f x b := k ▸ h
lemma HD.comp {x v : E} {a b} {p : ℝ → ℝ} (h : HD v f x a) (k : HasDerivAt p b (f x)) : HD v (fun x => p (f x)) x (b*a) :=
  HasDerivAt.comp_of_eq 0 k h (by simp)
lemma hd_quad {x v : E} {a : ℝ} (b : ℝ) (h : ∀ t : ℝ, f (x+t•v) = f x+t*a+t^2*b) : HD v f x a := by
  simp only [HD,h]
  --> ⊢ HasDerivAt (fun t => f x + t * a + t ^ 2 * b) a 0
  simpa using (((hasDerivAt_id' (0:ℝ)).mul_const a).const_add (f x)).fun_add ((hasDerivAt_pow 2 (0:ℝ)).mul_const b)
lemma ibp0 (v : E) (hf : Integrable f) (hg : Integrable g) (h : ∀ᵐ x, ∀ t : ℝ, HD v f (x+t•v) (g (x+t•v))) : ∫ x, g x = 0 := by
  have m : MeasurePreserving (fun p : ℝ × E => (p.1,p.2+p.1•v)) ((volume.restrict (Set.Ioc 0 1)).prod volume) ((volume.restrict (Set.Ioc 0 1)).prod volume) :=
    (MeasurePreserving.id _).skew_product (g := fun (t:ℝ) x => x+t•v) (by fun_prop) (.of_forall fun t => map_add_right_eq_self _ _)
  have i : Integrable (Function.uncurry fun (t:ℝ) x => g (x+t•v)) ((volume.restrict (Set.Ioc 0 1)).prod volume) := m.integrable_comp_of_integrable (hg.comp_snd _)
  have e := integral_integral_swap i
  --> e : ∫ (x : ℝ) in Set.Ioc 0 1, ∫ (y : E), g (y + x • v) = ∫ (y : E), ∫ (x : ℝ) in Set.Ioc 0 1, g (y + x • v)
  simp [integral_add_right_eq_self] at e
  --> e : ∫ (x : E), g x = ∫ (y : E), ∫ (x : ℝ) in Set.Ioc 0 1, g (y + x • v)
  rw [e, integral_congr_ae (g := fun x => f (x+v)-f x), integral_sub (hf.comp_add_right v) hf, integral_add_right_eq_self, sub_self]
  --> ⊢ (fun y => ∫ (x : ℝ) in Set.Ioc 0 1, g (y + x • v)) =ᵐ[volume] fun x => f (x + v) - f x
  filter_upwards [h,i.prod_left_ae] with x hx ix
  --> x : E;  hx : ∀ (t : ℝ), HD v f (x + t • v) (g (x + t • v))
  --> ix : Integrable (fun x_1 => Function.uncurry (fun t x => g (x + t • v)) (x_1, x)) (volume.restrict (Set.Ioc 0 1))
  --> ⊢ ∫ (x_1 : ℝ) in Set.Ioc 0 1, g (x + x_1 • v) = f (x + v) - f x
  rw [← intervalIntegral.integral_of_le zero_le_one, intervalIntegral.integral_eq_sub_of_hasDerivAt (f := fun t : ℝ => f (x+t•v))]
  --> ⊢ f (x + 1 • v) - f (x + 0 • v) = f (x + v) - f x
  · simp
  --> ⊢ ∀ x_1 ∈ Set.uIcc 0 1, HasDerivAt (fun t => f (x + t • v)) (g (x + x_1 • v)) x_1
  · intro t _
    --> t : ℝ;  a✝ : t ∈ Set.uIcc 0 1  ⊢ HasDerivAt (fun t => f (x + t • v)) (g (x + t • v)) t
    have := hx t
    --> this : HD v f (x + t • v) (g (x + t • v))
    rw [HD, ← sub_self t] at this
    --> this : HasDerivAt (fun t_1 => f (x + t • v + t_1 • v)) (g (x + t • v)) (t - t)
    simpa [sub_smul] using this.comp_sub_const t t
  --> ⊢ IntervalIntegrable (fun x_1 => g (x + x_1 • v)) volume 0 1
  · exact (intervalIntegrable_iff_integrableOn_Ioc_of_le zero_le_one).2 ix
lemma ibp1 (v : E) (hf : Integrable f) (hg : Integrable g) (h : ∀ x, HD v f x (g x)) : ∫ x, g x = 0 :=
  ibp0 v hf hg (.of_forall fun _ _ => h _)
@[fun_prop] structure Good (f : E → ℝ) : Prop where
  c : Continuous f
  b : ∃ C, ∀ x, |f x| ≤ C
  i : Integrable f
lemma Good.bm (hg : Good g) (c : Continuous f) (b : ∃ C, ∀ x, |f x| ≤ C) : Good fun x => f x*g x := by
  obtain ⟨A,a⟩ := b; obtain ⟨B,b⟩ := hg.b
  --> A : ℝ;  a : ∀ (x : E), |f x| ≤ A;  B : ℝ;  b : ∀ (x : E), |g x| ≤ B
  exact ⟨c.mul hg.c, ⟨A*B, fun x => by rw [abs_mul]; exact mul_le_mul (a x) (b x) (abs_nonneg _) ((abs_nonneg _).trans (a x))⟩, hg.i.bdd_mul c.aestronglyMeasurable (.of_forall a)⟩
lemma Good.mul (hf : Good f) (hg : Good g) : Good fun x => f x*g x := hg.bm hf.c hf.b
lemma Good.cm (hg : Good g) (c : ℝ) : Good fun x => c*g x := hg.bm continuous_const ⟨_,fun _ => le_rfl⟩
lemma Good.add (hf : Good f) (hg : Good g) : Good fun x => f x+g x := by
  obtain ⟨A,a⟩ := hf.b; obtain ⟨B,b⟩ := hg.b
  --> A : ℝ;  a : ∀ (x : E), |f x| ≤ A;  B : ℝ;  b : ∀ (x : E), |g x| ≤ B
  exact ⟨hf.c.add hg.c, ⟨A+B, fun x => (abs_add_le _ _).trans (add_le_add (a x) (b x))⟩, hf.i.add hg.i⟩
lemma Good.to (hf : Good f) (e : ∀ x, g x=f x) : Good g := funext e ▸ hf
lemma good0 : Good fun _ : E => 0 := ⟨continuous_const,⟨0,by simp⟩,by simp⟩
lemma Good.sum {ι} (s : Finset ι) {f : ι → E → ℝ} (h : ∀ i, Good (f i)) : Good fun x => ∑ i ∈ s, f i x := by
  classical
  induction s using Finset.induction with
  --> ⊢ Good fun x => ∑ i ∈ ∅, f i x
  | empty => simpa using good0
  --> a : ι;  n : a ∉ s;  k : Good fun x => ∑ i ∈ s, f i x  ⊢ Good fun x => ∑ i ∈ insert a s, f i x
  | insert a s n k => simpa [n] using (h a).add k
lemma goodc (c : Continuous f) (k : HasCompactSupport f) : Good f := ⟨c,c.bounded_above_of_compact_support k,c.integrable_of_hasCompactSupport k⟩
lemma Good.l2 (h : Good f) : MemLp f 2 := (memLp_two_iff_integrable_sq h.i.1).2 (by simpa [sq] using (h.mul h).i)
structure Nice (f : E → ℝ) : Prop where
  d : Differentiable ℝ f
  g : Good f
  p : ∀ v, Good (D v f)
lemma nicec (c : ContDiff ℝ (⊤:ℕ∞) f) (k : HasCompactSupport f) : Nice f :=
  ⟨c.differentiable (by simp),goodc c.continuous k,fun v => goodc ((c.continuous_fderiv (by simp)).clm_apply continuous_const) (k.fderiv_apply ℝ v)⟩
lemma Dlin {x} (a : DifferentiableAt ℝ f x) (b : DifferentiableAt ℝ g x) (c v) : D v (fun x => f x+c*g x) x = D v f x+c*D v g x :=
  ((hd v a).add ((hd v b).cm c)).eq (by fun_prop)
lemma Dmul {x} (a : DifferentiableAt ℝ f x) (b : DifferentiableAt ℝ g x) (v) : D v (fun x => f x*g x) x = D v f x*g x+f x*D v g x :=
  ((hd v a).mul (hd v b)).eq (by fun_prop)
lemma Nice.lin (a : Nice f) (b : Nice g) (c : ℝ) : Nice fun x => f x+c*g x :=
  ⟨a.d.add (b.d.const_mul c),a.g.add (b.g.cm c),fun v => ((a.p v).add ((b.p v).cm c)).to fun x => Dlin (a.d x) (b.d x) c v⟩
lemma nice0 : Nice fun _ : E => 0 := nicec contDiff_const HasCompactSupport.zero
lemma Nice.cm (b : Nice g) (c : ℝ) : Nice fun x => c*g x := by simpa using nice0.lin b c
def lc {ι} (s : Finset ι) (c : ι → ℝ) (f : ι → E → ℝ) (x : E) : ℝ := ∑ i ∈ s, c i*f i x
lemma lc_ins {ι} [DecidableEq ι] {s : Finset ι} {a} (n : a ∉ s) (c) (f : ι → E → ℝ) : lc (insert a s) c f = fun x => lc s c f x+c a*f a x := by
  ext x; /-> x : E  ⊢ lc (insert a s) c f x = lc s c f x + c a * f a x -/ simp [lc,n,add_comm]
lemma nlc {ι} {s : Finset ι} {c} {f : ι → E → ℝ} (h : ∀ i, Nice (f i)) : Nice (lc s c f) := by
  classical
  induction s using Finset.induction with
  --> ⊢ Nice (lc ∅ c f)
  | empty => exact nice0
  --> a : ι;  n : a ∉ s;  k : Nice (lc s c f)  ⊢ Nice (lc (insert a s) c f)
  | insert a s n k => rw [lc_ins n]; /-> ⊢ Nice fun x => lc s c f x + c a * f a x -/ exact k.lin (h a) _
lemma glc {ι} {s : Finset ι} {c} {f : ι → E → ℝ} (h : ∀ i, Good (f i)) : Good (lc s c f) := Good.sum s fun i => (h i).cm _
def ip (f g : E → ℝ) : ℝ := ∫ x, f x*g x
lemma ipc (f g : E → ℝ) : ip f g=ip g f := by simp [ip,mul_comm]
lemma ip0 (f : E → ℝ) : 0 ≤ ip f f := integral_nonneg fun _ => mul_self_nonneg _
lemma ilin {X} [MeasurableSpace X] {μ : Measure X} {f g h : X → ℝ} (a : Integrable f μ) (b : Integrable g μ) (c : ℝ) (e : ∀ x, h x=f x+c*g x) : ∫ x, h x ∂μ = (∫ x, f x ∂μ)+c*∫ x, g x ∂μ := by
  simp only [e]; /-> ⊢ ∫ (x : X), f x + c * g x ∂μ = ∫ (x : X), f x ∂μ + c * ∫ (x : X), g x ∂μ -/ rw [integral_add a (b.const_mul c),integral_const_mul]
lemma ip_lin (a : Good f) (b : Good g) (k : Good h) (c) : ip (fun x => f x+c*g x) h=ip f h+c*ip g h :=
  ilin (a.mul k).i (b.mul k).i c fun x => by ring
lemma ip_lc {ι} {s : Finset ι} {c} {f : ι → E → ℝ} (h : ∀ i, Good (f i)) (k : Good g) : ip (lc s c f) g=∑ i ∈ s, c i*ip (f i) g := by
  simp only [ip,lc,sum_mul,mul_assoc]
  --> ⊢ ∫ (x : E), ∑ x_1 ∈ s, c x_1 * (f x_1 x * g x) = ∑ i ∈ s, c i * ∫ (x : E), f i x * g x
  rw [integral_finsetSum _ fun i _ => (((h i).mul k).cm _).i]; /-> ⊢ ∑ i ∈ s, ∫ (a : E), c i * (f i a * g a) = ∑ i ∈ s, c i * ∫ (x : E), f i x * g x -/ simp only [integral_const_mul]
lemma ip_lc' {ι} {s : Finset ι} {c} {f : ι → E → ℝ} (h : ∀ i, Good (f i)) (k : Good g) : ip g (lc s c f)=∑ i ∈ s, c i*ip g (f i) := by
  simp only [ipc g,ip_lc h k]
structure Bil (B : (E → ℝ) → (E → ℝ) → ℝ) : Prop where
  s : ∀ f g, B f g=B g f
  l : ∀ {f g h}, Nice f → Nice g → Nice h → ∀ c, B (fun x => f x+c*g x) h=B f h+c*B g h
variable {B B' : (E → ℝ) → (E → ℝ) → ℝ}
lemma Bil.z (b : Bil B) (k : Nice h) : B (fun _ => 0) h=0 := by simpa using b.l nice0 nice0 k 1
lemma Bil.cm (b : Bil B) (a : Nice f) (k : Nice h) (c) : B (fun x => c*f x) h=c*B f h := by simpa [b.z k] using b.l nice0 a k c
lemma Bil.cm2 (b : Bil B) (a : Nice f) (c) : B (fun x => c*f x) (fun x => c*f x)=c^2*B f f := by
  rw [b.cm a (a.cm c),b.s,b.cm a a]; /-> ⊢ c * (c * B f f) = c ^ 2 * B f f -/ ring
lemma Bil.sq (b : Bil B) (a : Nice f) (k : Nice g) (c) : B (fun x => f x+c*g x) (fun x => f x+c*g x)=B f f+2*c*B f g+c^2*B g g := by
  rw [b.l a k (a.lin k c),b.s f,b.s g,b.l a k a,b.l a k k,b.s g f]; /-> ⊢ B f f + c * B f g + c * (B f g + c * B g g) = B f f + 2 * c * B f g + c ^ 2 * B g g -/ ring
lemma Bil.sum (b : Bil B) {ι} {s : Finset ι} {c} {f : ι → E → ℝ} (h : ∀ i, Nice (f i)) (k : Nice g) : B (lc s c f) g=∑ i ∈ s, c i*B (f i) g := by
  classical
  induction s using Finset.induction with
  --> ⊢ B (lc ∅ c f) g = ∑ i ∈ ∅, c i * B (f i) g
  | empty => exact b.z k
  --> a : ι;  n : a ∉ s;  j : B (lc s c f) g = ∑ i ∈ s, c i * B (f i) g
  --> ⊢ B (lc (insert a s) c f) g = ∑ i ∈ insert a s, c i * B (f i) g
  | insert a s n j => rw [lc_ins n,b.l (nlc h) (h a) k,j,sum_insert n,add_comm]
lemma Bil.sum' (b : Bil B) {ι} {s : Finset ι} {c} {f : ι → E → ℝ} (h : ∀ i, Nice (f i)) (k : Nice g) : B g (lc s c f)=∑ i ∈ s, c i*B g (f i) := by
  simp only [b.s g,b.sum h k]
lemma Bil.comb (b : Bil B) (k : Bil B') (s t : ℝ) : Bil fun f g => s*B f g+t*B' f g :=
  ⟨fun f g => by rw [b.s,k.s],fun x y z c => by rw [b.l x y z,k.l x y z]; /-> ⊢ s * (B f✝ h✝ + c * B g✝ h✝) + t * (B' f✝ h✝ + c * B' g✝ h✝) = s * B f✝ h✝ + t * B' f✝ h✝ + c * (s * B g✝ h✝ + t * B' g✝ h✝) -/ ring⟩
lemma bilI : Bil (ip (E:=E)) := ⟨ipc,fun a b c => ip_lin a.g b.g c.g⟩
def kin {ι} [Fintype ι] (v : ι → E) (f g : E → ℝ) : ℝ := ∑ k, ip (D (v k) f) (D (v k) g)
lemma kin0 {ι} [Fintype ι] (v : ι → E) (f) : 0 ≤ kin v f f := sum_nonneg fun _ _ => ip0 _
lemma bilK {ι} [Fintype ι] (v : ι → E) : Bil (kin v) := ⟨fun f g => sum_congr rfl fun _ _ => ipc _ _,fun a b k c => by
  --> ⊢ kin v (fun x => f✝ x + c * g✝ x) h✝ = kin v f✝ h✝ + c * kin v g✝ h✝
  simp only [kin,mul_sum,← sum_add_distrib,← ip_lin (a.p _) (b.p _) (k.p _),← Dlin (a.d _) (b.d _)]⟩
def pot (W f g : E → ℝ) : ℝ := ∫ x, W x*(f x*g x)
def Wt (W : E → ℝ) : Prop := ∀ f g, Nice f → Nice g → Integrable fun x => W x*(f x*g x)
lemma bilP {W : E → ℝ} (w : Wt W) : Bil (pot W) := ⟨fun f g => by simp [pot,mul_comm],fun a b k c => ilin (w _ _ a k) (w _ _ b k) c fun x => by ring⟩
def ee (k : Fin 3) : Space := EuclideanSpace.single k 1
lemma ee_ap (k j) : ee k j = if j=k then 1 else 0 := by simp [ee]
lemma nsq (x : Space) : ‖x‖^2=x 0^2+x 1^2+x 2^2 := by simp [EuclideanSpace.norm_sq_eq,Fin.sum_univ_three]
lemma nsq' (x : Space) (t : ℝ) (k) : ‖x+t•ee k‖^2=‖x‖^2+t*(2*x k)+t^2*1 := by
  simp only [nsq]; /-> ⊢ (x + t • ee k).ofLp 0 ^ 2 + (x + t • ee k).ofLp 1 ^ 2 + (x + t • ee k).ofLp 2 ^ 2 = x.ofLp 0 ^ 2 + x.ofLp 1 ^ 2 + x.ofLp 2 ^ 2 + t * (2 * x.ofLp k) + t ^ 2 * 1 -/ fin_cases k <;> simp [ee_ap] <;> ring
lemma cle (x : Space) (k) : |x k| ≤ ‖x‖ := PiLp.norm_apply_le x k
lemma hardy (l : E → Space) (c : Continuous l) (v : Fin 3 → E) (hl : ∀ x (t:ℝ) k, l (x+t•v k)=l x+t•ee k) (a : Nice f) :
    Integrable (fun x => 1/‖l x‖^2*(f x*f x)) ∧ pot (fun x => 1/‖l x‖^2) f f ≤ 4*kin v f f := by
  have ff := a.g.mul a.g
  --> ff : Good fun x => f x * f x
  have K (e : ℝ) (he : 0<e) : Integrable (fun x => (‖l x‖/(‖l x‖^2+e))^2*(f x*f x)) ∧ ∫ x, (‖l x‖/(‖l x‖^2+e))^2*(f x*f x) ≤ 4*kin v f f := by
    let q x := (‖l x‖^2+e)⁻¹
    have qp x : 0<q x := by positivity
    have q1 x : q x*(‖l x‖^2+e)=1 := inv_mul_cancel₀ (by positivity)
    have qc : Continuous q := Continuous.inv₀ (by fun_prop) fun x => by positivity
    have qb x : q x ≤ e⁻¹ := inv_anti₀ he (by simp)
    have G0 {g} (h : Good g) := h.bm qc ⟨_,fun x => (abs_of_pos (qp x)).trans_le (qb x)⟩
    --> G0 : ∀ {g : E → ℝ}, Good g → Good fun x => q x * g x
    have G k {g} (h : Good g) := h.bm (f := fun x => l x k*q x) (by fun_prop) ⟨1+e⁻¹,fun x => by
      --> k : Fin 3;  g : E → ℝ;  h : Good g;  x : E  ⊢ |(l x).ofLp k * q x| ≤ 1 + e⁻¹
      rw [abs_mul,abs_of_pos (qp x)]
      --> ⊢ |(l x).ofLp k| * q x ≤ 1 + e⁻¹
      have : |l x k| ≤ ‖l x‖^2+e+1 := by nlinarith [cle (l x) k,sq_nonneg (‖l x‖-1)]
      nlinarith [qp x,q1 x,qb x]⟩
    --> G : ∀ (k : Fin 3) {g : E → ℝ}, Good g → Good fun x => (l x).ofLp k * q x * g x
    have g1 k := ((G0 ff).add ((G k (G k ff)).cm (-2))).add ((G k (a.g.mul (a.p (v k)))).cm 2)
    --> g1 : ∀ (k : Fin 3), Good fun x => q x * (f x * f x) + -2 * ((l x).ofLp k * q x * ((l x).ofLp k * q x * (f x * f x))) + 2 * ((l x).ofLp k * q x * (f x * D (v k) f x))
    have z k := ibp1 (v k) (G k ff).i (g1 k).i fun x =>
      (((hd_quad (f := fun x => l x k) (a:=1) 0 (by simp [hl,ee_ap])).mul ((hd_quad (f := fun x => ‖l x‖^2+e) (a:=2*l x k) 1 (fun t => by rw [hl,nsq']; ring)).comp (hasDerivAt_inv (by positivity)))).mul ((hd _ (a.d x)).mul (hd _ (a.d x)))).to (by simp only [q,← inv_pow]; /-> k : Fin 3;  x : E  ⊢ (1 * (‖l x‖ ^ 2 + e)⁻¹ + (l x).ofLp k * (-(‖l x‖ ^ 2 + e)⁻¹ ^ 2 * (2 * (l x).ofLp k))) * (f x * f x) + (l x).ofLp k * (‖l x‖ ^ 2 + e)⁻¹ * (D (v k) f x * f x + f x * D (v k) f x) = (‖l x‖ ^ 2 + e)⁻¹ * (f x * f x) + -2 * ((l x).ofLp k * (‖l x‖ ^ 2 + e)⁻¹ * ((l x).ofLp k * (‖l x‖ ^ 2 + e)⁻¹ * (f x * f x))) + 2 * ((l x).ofLp k * (‖l x‖ ^ 2 + e)⁻¹ * (f x * D (v k) f x)) -/ ring)
    --> z : ∀ (k : Fin 3), ∫ (x : E), q x * (f x * f x) + -2 * ((l x).ofLp k * q x * ((l x).ofLp k * q x * (f x * f x))) + 2 * ((l x).ofLp k * q x * (f x * D (v k) f x)) = 0
    have i : Good fun x => (‖l x‖/(‖l x‖^2+e))^2*(f x*f x) := (Good.sum univ fun k => G k (G k ff)).to fun x => by
      --> x : E
      --> ⊢ (‖l x‖ / (‖l x‖ ^ 2 + e)) ^ 2 * (f x * f x) = ∑ i, (l x).ofLp i * q x * ((l x).ofLp i * q x * (f x * f x))
      rw [show ‖l x‖/(‖l x‖^2+e)=‖l x‖*q x from rfl,mul_pow,nsq,Fin.sum_univ_three]; /-> ⊢ ((l x).ofLp 0 ^ 2 + (l x).ofLp 1 ^ 2 + (l x).ofLp 2 ^ 2) * q x ^ 2 * (f x * f x) = (l x).ofLp 0 * q x * ((l x).ofLp 0 * q x * (f x * f x)) + (l x).ofLp 1 * q x * ((l x).ofLp 1 * q x * (f x * f x)) + (l x).ofLp 2 * q x * ((l x).ofLp 2 * q x * (f x * f x)) -/ ring
    have g2 k := ((a.p (v k)).mul (a.p (v k))).cm 4
    --> g2 : ∀ (k : Fin 3), Good fun x => 4 * (D (v k) f x * D (v k) f x)
    refine ⟨i.i,(integral_mono i.i (Good.sum univ fun k => (g2 k).add ((g1 k).cm 2)).i fun x => ?_).trans_eq ?_⟩
    --> x : E
    --> ⊢ … ≤ ∑ i, (4 * (D (v i) f x * D (v i) f x) + 2 * (q x * (f x * f x) + -2 * ((l x).ofLp i * q x * ((l x).ofLp i * q x * (f x * f x))) + 2 * ((l x).ofLp i * q x * (f x * D (v i) f x))))
    · simp only [Fin.sum_univ_three]
      rw [show ‖l x‖/(‖l x‖^2+e)=‖l x‖*q x from rfl,mul_pow,nsq]
      have h := q1 x; rw [nsq] at h
      --> h : q x * ((l x).ofLp 0 ^ 2 + (l x).ofLp 1 ^ 2 + (l x).ofLp 2 ^ 2 + e) = 1  ⊢ (long)
      have s k := sq_nonneg (2*D (v k) f x+l x k*q x*f x)
      --> s : ∀ (k : Fin 3), 0 ≤ (2 * D (v k) f x + (l x).ofLp k * q x * f x) ^ 2  ⊢ (long)
      have : 0 ≤ e*(q x*f x)^2 := by positivity
      linear_combination s 0+s 1+s 2+6*this+6*q x*f x^2*h
    --> ⊢ ∫ (x : E), ∑ i, (4 * (D (v i) f x * D (v i) f x) + 2 * (q x * (f x * f x) + -2 * ((l x).ofLp i * q x * ((l x).ofLp i * q x * (f x * f x))) + 2 * ((l x).ofLp i * q x * (f x * D (v i) f x)))) = 4 * kin v f f
    · rw [integral_finsetSum _ fun k _ => ((g2 k).add ((g1 k).cm 2)).i,kin,mul_sum]
      --> ⊢ ∑ i, ∫ (a : E), 4 * (D (v i) f a * D (v i) f a) + 2 * (q a * (f a * f a) + -2 * ((l a).ofLp i * q a * ((l a).ofLp i * q a * (f a * f a))) + 2 * ((l a).ofLp i * q a * (f a * D (v i) f a))) = ∑ i, 4 * ip (D (v i) f) (D (v i) f)
      refine sum_congr rfl fun k _ => ?_
      --> k : Fin 3;  x✝ : k ∈ univ
      --> ⊢ ∫ (a : E), 4 * (D (v k) f a * D (v k) f a) + 2 * (q a * (f a * f a) + -2 * ((l a).ofLp k * q a * ((l a).ofLp k * q a * (f a * f a))) + 2 * ((l a).ofLp k * q a * (f a * D (v k) f a))) = 4 * ip (D (v k) f) (D (v k) f)
      rw [ilin (g2 k).i (g1 k).i 2 fun _ => rfl,z,integral_const_mul]; /-> ⊢ (4 * ∫ (a : E), D (v k) f a * D (v k) f a) + 2 * 0 = 4 * ip (D (v k) f) (D (v k) f) -/ simp [ip]
  have n x : 0 ≤ 1/‖l x‖^2*(f x*f x) := mul_nonneg (by positivity) (mul_self_nonneg _)
  have fc := a.g.c
  --> fc : Continuous[PseudoMetricSpace.toUniformSpace.toTopologicalSpace, _] f
  have m : AEStronglyMeasurable (fun x => 1/‖l x‖^2*(f x*f x)) volume := Measurable.aestronglyMeasurable (by fun_prop)
  have L : ∫⁻ x, ENNReal.ofReal (1/‖l x‖^2*(f x*f x)) ≤ ENNReal.ofReal (4*kin v f f) := by
    have t x : Tendsto (fun n : ℕ => ENNReal.ofReal ((‖l x‖/(‖l x‖^2+1/(n+1)))^2*(f x*f x))) atTop (𝓝 (ENNReal.ofReal (1/‖l x‖^2*(f x*f x)))) := by
      by_cases h : ‖l x‖=0
      --> h : ‖l x‖ = 0
      · simp [h]
      --> h : ¬‖l x‖ = 0
      refine ENNReal.tendsto_ofReal (.mul_const _ ?_)
      --> ⊢ Tendsto (fun n => (‖l x‖ / (‖l x‖ ^ 2 + 1 / (↑n + 1))) ^ 2) atTop (𝓝 (1 / ‖l x‖ ^ 2))
      rw [show 1/‖l x‖^2=(‖l x‖/(‖l x‖^2+0))^2 by rw [add_zero]; /-> ⊢ 1 / ‖l x‖ ^ 2 = (‖l x‖ / ‖l x‖ ^ 2) ^ 2 -/ field_simp]
      --> ⊢ Tendsto (fun n => (‖l x‖ / (‖l x‖ ^ 2 + 1 / (↑n + 1))) ^ 2) atTop (𝓝 ((‖l x‖ / (‖l x‖ ^ 2 + 0)) ^ 2))
      exact (tendsto_const_nhds.div (tendsto_one_div_add_atTop_nhds_zero_nat.const_add _) (by simpa using h)).pow 2
    simp only [← (t _).liminf_eq]
    --> ⊢ ∫⁻ (x : E), liminf (fun n => ENNReal.ofReal ((‖l x‖ / (‖l x‖ ^ 2 + 1 / (↑n + 1))) ^ 2 * (f x * f x))) atTop ≤ ENNReal.ofReal (4 * kin v f f)
    refine (lintegral_liminf_le fun n => by fun_prop).trans (liminf_le_of_frequently_le' (.of_forall fun n => ?_))
    --> n : ℕ
    --> ⊢ ∫⁻ (a : E), ENNReal.ofReal ((‖l a‖ / (‖l a‖ ^ 2 + 1 / (↑n + 1))) ^ 2 * (f a * f a)) ≤ ENNReal.ofReal (4 * kin v f f)
    have k := K (1/(n+1)) (by positivity)
    --> k : Integrable (fun x => (‖l x‖ / (‖l x‖ ^ 2 + 1 / (↑n + 1))) ^ 2 * (f x * f x)) volume ∧ ∫ (x : E), (‖l x‖ / (‖l x‖ ^ 2 + 1 / (↑n + 1))) ^ 2 * (f x * f x) ≤ 4 * kin v f f
    rw [← ofReal_integral_eq_lintegral_ofReal k.1 (.of_forall fun x => mul_nonneg (sq_nonneg _) (mul_self_nonneg _))]
    --> ⊢ ENNReal.ofReal (∫ (x : E), (‖l x‖ / (‖l x‖ ^ 2 + 1 / (↑n + 1))) ^ 2 * (f x * f x)) ≤ ENNReal.ofReal (4 * kin v f f)
    exact ENNReal.ofReal_le_ofReal k.2
  refine ⟨⟨m,(hasFiniteIntegral_iff_ofReal (.of_forall n)).2 (L.trans_lt ENNReal.ofReal_lt_top)⟩,?_⟩
  --> ⊢ pot (fun x => 1 / ‖l x‖ ^ 2) f f ≤ 4 * kin v f f
  rw [pot,integral_eq_lintegral_of_nonneg_ae (.of_forall n) m]
  --> ⊢ (∫⁻ (a : E), ENNReal.ofReal (1 / ‖l a‖ ^ 2 * (f a * f a))).toReal ≤ 4 * kin v f f
  exact ENNReal.toReal_le_of_le_ofReal (by linarith [kin0 v f]) L
structure Ax (l : E → Space) (v : Fin 3 → E) : Prop where
  c : Continuous l
  t : ∀ x (t:ℝ) k, l (x+t•v k)=l x+t•ee k
lemma Ax.wt {l : E → Space} {v} (h : Ax l v) : Wt fun x => 1/‖l x‖ := fun f g a b => by
  --> ⊢ Integrable (fun x => (fun x => 1 / ‖l x‖) x * (f x * g x)) volume
  have := h.c; have := a.g.c; have := b.g.c
  --> this✝¹ : Continuous[PseudoMetricSpace.toUniformSpace.toTopologicalSpace, _] l
  --> this✝ : Continuous[PseudoMetricSpace.toUniformSpace.toTopologicalSpace, _] f
  --> this : Continuous[PseudoMetricSpace.toUniformSpace.toTopologicalSpace, _] g
  refine ((hardy l h.c v h.t a).1.add (b.g.mul b.g).i).mono' (Measurable.aestronglyMeasurable (by fun_prop)) (.of_forall fun x => ?_)
  --> x : E
  --> ⊢ ‖(fun x => 1 / ‖l x‖) x * (f x * g x)‖ ≤ ((fun x => 1 / ‖l x‖ ^ 2 * (f x * f x)) + fun x => g x * g x) x
  simp only [Pi.add_apply,Real.norm_eq_abs,abs_le,← one_div_pow]
  --> ⊢ -((1 / ‖l x‖) ^ 2 * (f x * f x) + g x * g x) ≤ 1 / ‖l x‖ * (f x * g x) ∧ 1 / ‖l x‖ * (f x * g x) ≤ (1 / ‖l x‖) ^ 2 * (f x * f x) + g x * g x
  constructor <;> nlinarith [sq_nonneg (1/‖l x‖*f x+g x),sq_nonneg (1/‖l x‖*f x-g x),sq_nonneg (g x),sq_nonneg (1/‖l x‖*f x)]
lemma Ax.le {l : E → Space} {v} (h : Ax l v) (a : Nice f) {W : E → ℝ} (w : Wt W) {d : ℝ} (hd : 0 ≤ d) (e : ∀ x, 1/‖l x‖ ≤ W x+d*(1/‖l x‖^2)) :
    pot (fun x => 1/‖l x‖) f f ≤ pot W f f+4*d*kin v f f := by
  have k := hardy l h.c v h.t a
  --> k : Integrable (fun x => 1 / ‖l x‖ ^ 2 * (f x * f x)) volume ∧ pot (fun x => 1 / ‖l x‖ ^ 2) f f ≤ 4 * kin v f f
  have := integral_mono (h.wt f f a a) ((w f f a a).add (k.1.const_mul d)) fun x => by
    --> x : E
    --> ⊢ (fun x => 1 / ‖l x‖) x * (f x * f x) ≤ ((fun x => W x * (f x * f x)) + fun x => d * (1 / ‖l x‖ ^ 2 * (f x * f x))) x
    simp only [Pi.add_apply]; /-> ⊢ 1 / ‖l x‖ * (f x * f x) ≤ W x * (f x * f x) + d * (1 / ‖l x‖ ^ 2 * (f x * f x)) -/ nlinarith [e x,mul_self_nonneg (f x)]
  --> this : ∫ (x : E), (fun x => 1 / ‖l x‖) x * (f x * f x) ≤ ∫ (x : E), ((fun x => W x * (f x * f x)) + fun x => d * (1 / ‖l x‖ ^ 2 * (f x * f x))) x
  rw [integral_add' (w f f a a) (k.1.const_mul d),integral_const_mul] at this
  --> this : … ≤ (∫ (a : E), W a * (f a * f a)) + d * ∫ (a : E), 1 / ‖l a‖ ^ 2 * (f a * f a)
  unfold pot at *; /-> k : … ∧ ∫ (x : E), (fun x => 1 / ‖l x‖ ^ 2) x * (f x * f x) ≤ 4 * kin v f f  ⊢ ∫ (x : E), (fun x => 1 / ‖l x‖) x * (f x * f x) ≤ (∫ (x : E), W x * (f x * f x)) + 4 * d * kin v f f -/ nlinarith [k.2]
lemma wtb {W : E → ℝ} (c : Continuous W) (b : ∃ C, ∀ x, |W x| ≤ C) : Wt W := fun _ _ x y => ((x.g.mul y.g).bm c b).i
lemma wtc (c : ℝ) : Wt fun _ : E => c := wtb continuous_const ⟨_,fun _ => le_rfl⟩
lemma potc (c : ℝ) : pot (fun _ => c) f g=c*ip f g := integral_const_mul _ _
lemma Wt.lin {V W : E → ℝ} (a : Wt V) (b : Wt W) (c : ℝ) : Wt fun x => V x+c*W x := fun f g x y =>
  ((a f g x y).add ((b f g x y).const_mul c)).congr (.of_forall fun x => by simp only [Pi.add_apply]; /-> ⊢ V x * (f x * g x) + c * (W x * (f x * g x)) = (V x + c * W x) * (f x * g x) -/ ring)
lemma pot_lin {V W : E → ℝ} (a : Wt V) (b : Wt W) (x : Nice f) (y : Nice g) (c : ℝ) : pot (fun x => V x+c*W x) f g=pot V f g+c*pot W f g :=
  ilin (a f g x y) (b f g x y) c fun x => by ring
lemma pot_mono {V W : E → ℝ} (a : Wt V) (b : Wt W) (k : Nice f) (h : ∀ᵐ x, V x ≤ W x) : pot V f f ≤ pot W f f :=
  integral_mono_ae (a f f k k) (b f f k k) (h.mono fun _ h => mul_le_mul_of_nonneg_right h (mul_self_nonneg _))
lemma ip_toLp (a : MemLp f 2) (b : MemLp g 2) : ⟪a.toLp f,b.toLp g⟫=ip f g := by
  rw [L2.inner_def]; apply integral_congr_ae
  --> ⊢ (fun a_1 => ⟪↑↑(MemLp.toLp f a) a_1, ↑↑(MemLp.toLp g b) a_1⟫) =ᵐ[volume] fun a => f a * g a
  filter_upwards [a.coeFn_toLp,b.coeFn_toLp] with x p q; /-> x : E;  p : ↑↑(MemLp.toLp f a) x = f x;  q : ↑↑(MemLp.toLp g b) x = g x  ⊢ ⟪↑↑(MemLp.toLp f a) x, ↑↑(MemLp.toLp g b) x⟫ = f x * g x -/ simp [p,q,mul_comm]
end
end
section
lemma ladder {W H : Type} [AddCommGroup W] [Module ℝ W] [NormedAddCommGroup H] [InnerProductSpace ℝ H] [CompleteSpace H]
    (J : W →ₗ[ℝ] H) (L : W →ₗ[ℝ] W →ₗ[ℝ] ℝ) (ls : ∀ a b, L a b=L b a) (l0 : ∀ a, 0 ≤ L a a) (S : ℕ → Submodule ℝ W) (sm : Monotone S) [∀ m, FiniteDimensional ℝ (S m)]
    (lam : ℕ → ℝ) (lm : Monotone lam) (tr : ∀ m, ∀ q ∈ S (m+1), ∃ t ∈ S m, ∀ v, L q v=lam m*⟪J q,J v⟫+⟪J t,J v⟫)
    (tot : ∀ h, (∀ m, ∀ s ∈ S m, ⟪J s,h⟫=0) → h=0) (n) (u) (hu : ∀ s ∈ S n, ⟪J s,J u⟫=0) : lam n*⟪J u,J u⟫ ≤ L u u := by
  have K m (hm : n ≤ m) : ∃ w, u-w ∈ S m ∧ (∀ s ∈ S m, ⟪J s,J w⟫=0) ∧ L w w+lam n*(⟪J u,J u⟫-⟪J w,J w⟫) ≤ L u u := by
    induction m, hm using Nat.le_induction with
    --> ⊢ ∃ w, u - w ∈ S n ∧ (∀ s ∈ S n, ⟪J s, J w⟫ = 0) ∧ (L w) w + lam n * (⟪J u, J u⟫ - ⟪J w, J w⟫) ≤ (L u) u
    | base => exact ⟨u,by simp,hu,by simp⟩
    | succ m hm ih =>
      --> ih : ∃ w, u - w ∈ S m ∧ (∀ s ∈ S m, ⟪J s, J w⟫ = 0) ∧ (L w) w + lam n * (⟪J u, J u⟫ - ⟪J w, J w⟫) ≤ (L u) u
      --> ⊢ ∃ w, u - w ∈ S (m + 1) ∧ (∀ s ∈ S (m + 1), ⟪J s, J w⟫ = 0) ∧ …
      obtain ⟨w,a,b,c⟩ := ih
      --> w : W;  a : u - w ∈ S m;  b : ∀ s ∈ S m, ⟪J s, J w⟫ = 0
      --> c : (L w) w + lam n * (⟪J u, J u⟫ - ⟪J w, J w⟫) ≤ (L u) u
      obtain ⟨_,⟨q,hq,rfl⟩,o⟩ := Submodule.HasOrthogonalProjection.exists_orthogonal (K := (S (m+1)).map J) (J w)
      --> q : W;  hq : q ∈ ↑(S (m + 1));  o : J w - J q ∈ (Submodule.map J (S (m + 1)))ᗮ
      have o' s (hs : s ∈ S (m+1)) : ⟪J s,J w-J q⟫=0 := o _ ⟨s,hs,rfl⟩
      obtain ⟨t,ht,e⟩ := tr m q hq
      --> t : W;  ht : t ∈ S m;  e : ∀ (v : W), (L q) v = lam m * ⟪J q, J v⟫ + ⟪J t, J v⟫
      refine ⟨w-q,by rw [← sub_add]; exact add_mem (sm m.le_succ a) hq,by simpa using o',?_⟩
      --> ⊢ (L (w - q)) (w - q) + lam n * (⟪J u, J u⟫ - ⟪J (w - q), J (w - q)⟫) ≤ (L u) u
      have e1 := o' q hq; have e2 := o' t (sm m.le_succ ht)
      --> e1 : ⟪J q, J w - J q⟫ = 0;  e2 : ⟪J t, J w - J q⟫ = 0
      simp only [inner_sub_right,sub_eq_zero] at e1 e2
      --> e1 : ⟪J q, J w⟫ = ⟪J q, J q⟫;  e2 : ⟪J t, J w⟫ = ⟪J t, J q⟫
      simp only [map_sub,LinearMap.sub_apply,ls w q,e,inner_sub_left,inner_sub_right,real_inner_comm (J q) (J w),e1,← e2,b t ht]
      --> ⊢ (L w) w - (lam m * ⟪J q, J q⟫ + 0) - (lam m * ⟪J q, J q⟫ + 0 - (lam m * ⟪J q, J q⟫ + 0)) + lam n * (⟪J u, J u⟫ - (⟪J w, J w⟫ - ⟪J q, J q⟫ - (⟪J q, J q⟫ - ⟪J q, J q⟫))) ≤ (L u) u
      nlinarith [lm hm,real_inner_self_nonneg (x:=J q)]
  have T := Submodule.starProjection_tendsto_self (fun m => (S m).map J) (fun a b h => Submodule.map_mono (sm h)) (J u) (by
    --> ⊢ ⊤ ≤ (⨆ t, Submodule.map J (S t)).topologicalClosure
    rw [top_le_iff,Submodule.topologicalClosure_eq_top_iff,Submodule.eq_bot_iff]
    --> ⊢ ∀ x ∈ (⨆ t, Submodule.map J (S t))ᗮ, x = 0
    exact fun h k => tot h fun m s hs => k _ (Submodule.mem_iSup_of_mem m ⟨s,hs,rfl⟩))
  --> T : Tendsto (fun t => (Submodule.map J (S t)).starProjection (J u)) atTop (𝓝 (J u))
  have T2 := ((Tendsto.inner (𝕜:=ℝ) (T.const_sub (J u)) (T.const_sub (J u))).const_sub ⟪J u,J u⟫).const_mul (lam n)
  --> T2 : Tendsto (fun x => lam n * (⟪J u, J u⟫ - ⟪J u - (Submodule.map J (S x)).starProjection (J u), J u - (Submodule.map J (S x)).starProjection (J u)⟫)) atTop (𝓝 (lam n * (⟪J u, J u⟫ - ⟪J u - J u, J u - J u⟫)))
  rw [sub_self,inner_zero_left,sub_zero] at T2
  --> T2 : Tendsto … atTop (𝓝 (lam n * ⟪J u, J u⟫))
  refine le_of_tendsto T2 (eventually_atTop.2 ⟨n,fun m hm => ?_⟩)
  --> m : ℕ;  hm : n ≤ m
  --> ⊢ lam n * (⟪J u, J u⟫ - ⟪J u - (Submodule.map J (S m)).starProjection (J u), J u - (Submodule.map J (S m)).starProjection (J u)⟫) ≤ (L u) u
  obtain ⟨w,a,b,c⟩ := K m hm
  --> w : W;  a : u - w ∈ S m;  b : ∀ s ∈ S m, ⟪J s, J w⟫ = 0
  --> c : (L w) w + lam n * (⟪J u, J u⟫ - ⟪J w, J w⟫) ≤ (L u) u
  have : ((S m).map J).starProjection (J u)=J (u-w) := Submodule.eq_starProjection_of_mem_orthogonal ⟨_,a,rfl⟩ (by rintro _ ⟨s,hs,rfl⟩; /-> s : W;  hs : s ∈ ↑(S m)  ⊢ ⟪J s, J u - J (u - w)⟫ = 0 -/ simpa using b s hs)
  simp only [this,map_sub,sub_sub_cancel]; /-> ⊢ lam n * (⟪J u, J u⟫ - ⟪J w, J w⟫) ≤ (L u) u -/ linarith [l0 w]
open ProbabilityTheory in
lemma momz (g : Space → ℝ) (mg : Measurable g) (c : ℝ) (hc : 0<c) (i : Integrable fun x => g x*Real.exp (c*‖x‖)) (z : ∀ ξ (n:ℕ), ∫ x, g x*⟪x,ξ⟫^n=0) : g =ᵐ[volume] 0 := …  -- left out, as it's proved elsewhere
lemma ae0 : ∀ᵐ x : Space, x ≠ 0 := by simp [ae_iff]
def BI (f : Space → ℝ) : Prop := Integrable f ∧ ∃ C, ∀ᵐ x, ‖f x‖ ≤ C
lemma BI.im {f g} (a : BI f) (b : Integrable g) : Integrable fun x => g x*f x := b.mul_bdd a.1.1 a.2.choose_spec
lemma BI.lin {f g h} (a : BI f) (b : BI g) (c : ℝ) (e : ∀ x ≠ 0, h x=f x+c*g x) : BI h := by
  obtain ⟨i,A,a⟩ := a; obtain ⟨j,B,b⟩ := b
  --> i : Integrable f volume;  A : ℝ;  a : ∀ᵐ (x : Space), ‖f x‖ ≤ A;  j : Integrable g volume;  B : ℝ
  --> b : ∀ᵐ (x : Space), ‖g x‖ ≤ B
  refine ⟨(i.add (j.const_mul c)).congr (ae0.mono fun x h => (e x h).symm),A+‖c‖*B,?_⟩
  --> ⊢ ∀ᵐ (x : Space), ‖h x‖ ≤ A + ‖c‖ * B
  filter_upwards [a,b,ae0] with x a b h
  --> e : ∀ (x : Space), x ≠ 0 → h✝ x = f x + c * g x;  x : Space;  a : ‖f x‖ ≤ A;  b : ‖g x‖ ≤ B
  --> h : x ≠ 0  ⊢ ‖h✝ x‖ ≤ A + ‖c‖ * B
  rw [e x h]; /-> ⊢ ‖f x + c * g x‖ ≤ A + ‖c‖ * B -/ exact norm_add_le_of_le a (norm_mul_le_of_le le_rfl b)
lemma Good.bi {f : Space → ℝ} (h : Good f) : BI f := ⟨h.i,_,.of_forall h.b.choose_spec⟩
lemma irad {k : ℝ} (hk : 0<k) (j : ℤ) (h : -2 ≤ j) : Integrable fun x : Space => ‖x‖^j*Real.exp (-k*‖x‖) := by
  rw [integrable_fun_norm_addHaar volume (f := fun r => r^j*Real.exp (-k*r))]
  have : (-2:ℝ) ≤ j := by exact_mod_cast h
  refine (integrableOn_rpow_mul_exp_neg_mul_rpow (s:=2+j) (by linarith) one_pos hk).congr_fun (fun r hr => ?_) measurableSet_Ioi
  simp [Real.rpow_add hr,mul_assoc]
lemma BI.l2 {f} (a : BI f) : MemLp (fun x => f x/√‖x‖) 2 := by
  have m := a.1.1.aemeasurable
  --> m : AEMeasurable f volume
  have m2 : AEStronglyMeasurable (fun x => f x/√‖x‖) volume := AEMeasurable.aestronglyMeasurable (by fun_prop)
  rw [memLp_two_iff_integrable_sq m2]
  --> ⊢ Integrable (fun x => (f x / √‖x‖) ^ 2) volume
  refine (a.im (a.im (irad one_pos (-1) (by simp))) |>.add (a.im a.1)).mono' (m2.pow 2) (ae0.mono fun x h => ?_)
  --> x : Space;  h : x ≠ 0
  --> ⊢ ‖(f x / √‖x‖) ^ 2‖ ≤ ((fun x => ‖x‖ ^ (-1) * Real.exp (-1 * ‖x‖) * f x * f x) + fun x => f x * f x) x
  have p := norm_pos_iff.2 h
  --> p : 0 < ‖x‖
  rw [Real.norm_of_nonneg (sq_nonneg _),div_pow,Real.sq_sqrt p.le]
  --> ⊢ f x ^ 2 / ‖x‖ ≤ ((fun x => ‖x‖ ^ (-1) * Real.exp (-1 * ‖x‖) * f x * f x) + fun x => f x * f x) x
  simp only [Pi.add_apply,zpow_neg_one,neg_one_mul]; field_simp
  --> ⊢ f x ^ 2 ≤ f x ^ 2 * (Real.exp (-‖x‖) + ‖x‖)
  nlinarith [Real.add_one_le_exp (-‖x‖),sq_nonneg (f x)]
def KK (f : Space → ℝ) : Prop := (∀ x ≠ 0, DifferentiableAt ℝ f x) ∧ BI f ∧ ∀ k, BI (D (ee k) f)
lemma Nice.kk {f} (h : Nice f) : KK f := ⟨fun x _ => h.d x,h.g.bi,fun _ => (h.p _).bi⟩
lemma KK.lin {f g} (a : KK f) (b : KK g) (c : ℝ) : KK fun x => f x+c*g x :=
  ⟨fun x h => (a.1 x h).add ((b.1 x h).const_mul c),a.2.1.lin b.2.1 c fun _ _ => rfl,fun k => (a.2.2 k).lin (b.2.2 k) c fun x h => Dlin (a.1 x h) (b.1 x h) _ _⟩
def WW : Submodule ℝ (Space → ℝ) where
  carrier := {f | KK f}
  zero_mem' := nice0.kk
  add_mem' a b := by have := KK.lin a b 1; simp only [one_mul] at this; /-> this : KK fun x => a✝ x + b✝ x  ⊢ a✝ + b✝ ∈ {f | KK f} -/ exact this
  smul_mem' c f a := by have := nice0.kk.lin a c; simp only [zero_add] at this; /-> this : KK fun x => c * f x  ⊢ c • f ∈ {f | KK f} -/ exact this
lemma wk (f : WW) : KK f.1 := f.2
def JJ : WW →ₗ[ℝ] Lp ℝ 2 (volume : Measure Space) where
  toFun f := (wk f).2.1.l2.toLp _
  map_add' a b := by rw [← MemLp.toLp_add]; /-> ⊢ MemLp.toLp (fun x => ↑(a + b) x / √‖x‖) ⋯ = MemLp.toLp ((fun x => ↑a x / √‖x‖) + fun x => ↑b x / √‖x‖) ⋯ -/ exact MemLp.toLp_congr _ _ (.of_forall fun x => by simp [add_div])
  map_smul' a b := by rw [← MemLp.toLp_const_smul]; /-> ⊢ MemLp.toLp (fun x => ↑(a • b) x / √‖x‖) ⋯ = MemLp.toLp ((RingHom.id ℝ) a • fun x => ↑b x / √‖x‖) ⋯ -/ exact MemLp.toLp_congr _ _ (.of_forall fun x => by simp [mul_div])
lemma JJi (f g : WW) : ⟪JJ f,JJ g⟫=∫ x, f.1 x/‖x‖*g.1 x := (ip_toLp (wk f).2.1.l2 (wk g).2.1.l2).trans (by
  --> ⊢ (ip (fun x => ↑f x / √‖x‖) fun x => ↑g x / √‖x‖) = ∫ (x : Space), ↑f x / ‖x‖ * ↑g x
  simp only [ip]; congr 1; ext x; rw [div_mul_div_comm,Real.mul_self_sqrt (norm_nonneg _)]; /-> x : Space  ⊢ ↑f x * ↑g x / ‖x‖ = ↑f x / ‖x‖ * ↑g x -/ ring)
lemma exL (κ : ℝ) : ∃ L : WW →ₗ[ℝ] WW →ₗ[ℝ] ℝ, ∀ f g, L f g=kin ee f.1 g.1+κ^2*ip f.1 g.1 := by
  let B (f g : WW) := kin ee f.1 g.1+κ^2*ip f.1 g.1
  have s f g : B f g=B g f := by simp only [B]; /-> ⊢ kin ee ↑f ↑g + κ ^ 2 * ip ↑f ↑g = kin ee ↑g ↑f + κ ^ 2 * ip ↑g ↑f -/ rw [(bilK ee).s,ipc]
  have l f g h (c:ℝ) : B (f+c•g) h=B f h+c*B g h := by
    have a : ip (f+c•g).1 h.1=ip f.1 h.1+c*ip g.1 h.1 := ilin ((wk h).2.1.im (wk f).2.1.1) ((wk h).2.1.im (wk g).2.1.1) c fun x => by simp; /-> x : Space  ⊢ (↑f x + c * ↑g x) * ↑h x = ↑f x * ↑h x + c * (↑g x * ↑h x) -/ ring
    have b k : ip (D (ee k) (f+c•g).1) (D (ee k) h.1)=ip (D (ee k) f.1) (D (ee k) h.1)+c*ip (D (ee k) g.1) (D (ee k) h.1) := by
      refine (integral_congr_ae (ae0.mono fun x n => ?_)).trans (ilin (((wk h).2.2 k).im ((wk f).2.2 k).1) (((wk h).2.2 k).im ((wk g).2.2 k).1) c fun _ => rfl)
      --> x : Space;  n : x ≠ 0
      --> ⊢ D (ee k) (↑(f + c • g)) x * D (ee k) (↑h) x = D (ee k) (↑f) x * D (ee k) (↑h) x + c * (D (ee k) (↑g) x * D (ee k) (↑h) x)
      exact (congrArg (·*_) (Dlin ((wk f).1 x n) ((wk g).1 x n) c _)).trans (by ring)
    simp only [B,kin,a,b,Fin.sum_univ_three]; ring
  have a f g h : B (f+g) h=B f h+B g h := by simpa using l f g h 1
  have m (c:ℝ) f h : B (c•f) h=c•B f h := by have := l f f h c; rw [a] at this; /-> this : B f h + B (c • f) h = B f h + c * B f h -/ simpa using this
  exact ⟨LinearMap.mk₂ ℝ B a m (fun f g h => by simp only [s f,a]) (fun c f g => by simp only [s f,m]),fun _ _ => rfl⟩
section
open MvPolynomial
abbrev PP := MvPolynomial (Fin 3) ℝ
def ev (p : PP) (x : Space) : ℝ := eval (fun k => x k) p
@[fun_prop] lemma evd (p) : Differentiable ℝ (ev p) := by
  unfold ev
  induction p using MvPolynomial.induction_on <;> simp only [map_add,map_mul,eval_C,eval_X] <;> fun_prop
lemma evh (p k x) : HD (ee k) (ev p) x (ev (pderiv k p) x) := by
  unfold ev
  --> ⊢ HD (ee k) (fun x => (eval fun k => x.ofLp k) p) x ((eval fun k => x.ofLp k) ((pderiv k) p))
  induction p using MvPolynomial.induction_on with
  --> a : ℝ
  --> ⊢ HD (ee k) (fun x => (eval fun k => x.ofLp k) (C a)) x ((eval fun k => x.ofLp k) ((pderiv k) (C a)))
  | C a => exact hd_quad 0 (by simp)
  --> p q : MvPolynomial (Fin 3) ℝ
  --> a : HD (ee k) (fun x => (eval fun k => x.ofLp k) p) x ((eval fun k => x.ofLp k) ((pderiv k) p))
  --> b : HD (ee k) (fun x => (eval fun k => x.ofLp k) q) x ((eval fun k => x.ofLp k) ((pderiv k) q))
  --> ⊢ HD (ee k) (fun x => (eval fun k => x.ofLp k) (p + q)) x ((eval fun k => x.ofLp k) ((pderiv k) (p + q)))
  | add p q a b => simpa using a.add b
  | mul_X p j a =>
    --> p : MvPolynomial (Fin 3) ℝ;  j : Fin 3
    --> a : HD (ee k) (fun x => (eval fun k => x.ofLp k) p) x ((eval fun k => x.ofLp k) ((pderiv k) p))
    --> ⊢ HD (ee k) (fun x => (eval fun k => x.ofLp k) (p * X j)) x ((eval fun k => x.ofLp k) ((pderiv k) (p * X j)))
    simp only [map_mul,eval_X]
    --> ⊢ HD (ee k) (fun x => (eval fun k => x.ofLp k) p * x.ofLp j) x ((eval fun k => x.ofLp k) ((pderiv k) (p * X j)))
    refine (a.mul (hd_quad (f := fun x : Space => x j) (a:=ee k j) 0 (by simp))).to ?_
    --> ⊢ (eval fun k => x.ofLp k) ((pderiv k) p) * x.ofLp j + (eval fun k => x.ofLp k) p * (ee k).ofLp j = (eval fun k => x.ofLp k) ((pderiv k) (p * X j))
    by_cases h : j=k <;> simp [ee_ap,h] <;> ring
lemma evs (p x) : ev p x=∑ m ∈ p.support, p.coeff m*(x 0^m 0*x 1^m 1*x 2^m 2) := by simp [ev,eval_eq',Fin.prod_univ_three]
lemma hdeg {p : PP} {d} (h : p.IsHomogeneous d) {m} (k : m ∈ p.support) : m 0+m 1+m 2=d := by
  simpa [Finsupp.weight_apply,Finsupp.sum_fintype,Fin.sum_univ_three] using h (mem_support_iff.1 k)
def sl (κ : ℝ) (p : PP) (j : ℤ) (x : Space) : ℝ := ev p x*(‖x‖^j*Real.exp (-κ*‖x‖))
def ds (κ : ℝ) (p : PP) (j : ℤ) (k : Fin 3) (x : Space) : ℝ := sl κ (pderiv k p) j x+j*sl κ (X k*p) (j-2) x+(-κ)*sl κ (X k*p) (j-1) x
variable {κ : ℝ} {p : PP} {d : ℕ} {j : ℤ}
lemma slb (h : p.IsHomogeneous d) : ∃ C ≥ 0, ∀ x ≠ 0, ‖sl κ p j x‖ ≤ C*(‖x‖^(d+j)*Real.exp (-κ*‖x‖)) := by
  refine ⟨∑ m ∈ p.support, |p.coeff m|,by positivity,fun x n => ?_⟩
  --> x : Space;  n : x ≠ 0
  --> ⊢ ‖sl κ p j x‖ ≤ (∑ m ∈ support p, |coeff m p|) * (‖x‖ ^ (↑d + j) * Real.exp (-κ * ‖x‖))
  rw [sl,evs,sum_mul,sum_mul]
  --> ⊢ ‖∑ i ∈ support p, coeff i p * (x.ofLp 0 ^ i 0 * x.ofLp 1 ^ i 1 * x.ofLp 2 ^ i 2) * (‖x‖ ^ j * Real.exp (-κ * ‖x‖))‖ ≤ ∑ i ∈ support p, |coeff i p| * …
  refine norm_sum_le_of_le _ fun m k => ?_
  --> m : Fin 3 →₀ ℕ;  k : m ∈ support p
  --> ⊢ ‖coeff m p * (x.ofLp 0 ^ m 0 * x.ofLp 1 ^ m 1 * x.ofLp 2 ^ m 2) * (‖x‖ ^ j * Real.exp (-κ * ‖x‖))‖ ≤ |coeff m p| * …
  rw [zpow_add₀ (by simpa),zpow_natCast,← hdeg h k]
  --> ⊢ … ≤ |coeff m p| * (‖x‖ ^ (m 0 + m 1 + m 2) * ‖x‖ ^ j * Real.exp (-κ * ‖x‖))
  simp only [Real.norm_eq_abs,abs_mul,abs_pow,abs_zpow,abs_norm,Real.abs_exp,pow_add,mul_assoc]
  --> ⊢ |coeff m p| * (|x.ofLp 0| ^ m 0 * (|x.ofLp 1| ^ m 1 * (|x.ofLp 2| ^ m 2 * (‖x‖ ^ j * Real.exp (-κ * ‖x‖))))) ≤ |coeff m p| * (‖x‖ ^ m 0 * (‖x‖ ^ m 1 * (‖x‖ ^ m 2 * (‖x‖ ^ j * Real.exp (-κ * ‖x‖)))))
  gcongr <;> exact cle _ _
lemma sli (hk : 0<κ) (h : p.IsHomogeneous d) (e : -2 ≤ d+j) : Integrable (sl κ p j) := by
  obtain ⟨C,_,b⟩ := slb (κ:=κ) (j:=j) h
  --> C : ℝ;  left✝ : C ≥ 0
  --> b : ∀ (x : Space), x ≠ 0 → ‖sl κ p j x‖ ≤ C * (‖x‖ ^ (↑d + j) * Real.exp (-κ * ‖x‖))
  have := (evd p).continuous
  --> this : Continuous (ev p)
  exact ((irad hk _ e).const_mul C).mono' (Measurable.aestronglyMeasurable (by unfold sl; fun_prop)) (ae0.mono b)
lemma slB (hk : 0<κ) (h : p.IsHomogeneous d) (e : 0 ≤ d+j) : BI (sl κ p j) := by
  obtain ⟨C,c,b⟩ := slb (κ:=κ) (j:=j) h
  --> C : ℝ;  c : C ≥ 0
  --> b : ∀ (x : Space), x ≠ 0 → ‖sl κ p j x‖ ≤ C * (‖x‖ ^ (↑d + j) * Real.exp (-κ * ‖x‖))
  obtain ⟨n,hn⟩ := Int.eq_ofNat_of_zero_le e
  --> n : ℕ;  hn : ↑d + j = ↑n
  refine ⟨sli hk h (by omega),C*(n.factorial/κ^n),ae0.mono fun x h => (b x h).trans ?_⟩
  --> x : Space;  h : x ≠ 0  ⊢ C * (‖x‖ ^ (↑d + j) * Real.exp (-κ * ‖x‖)) ≤ C * (↑n.factorial / κ ^ n)
  gcongr
  --> ⊢ ‖x‖ ^ (↑d + j) * Real.exp (-κ * ‖x‖) ≤ ↑n.factorial / κ ^ n
  have := Real.pow_div_factorial_le_exp (κ*‖x‖) (by positivity) n
  --> this : (κ * ‖x‖) ^ n / ↑n.factorial ≤ Real.exp (κ * ‖x‖)
  rw [hn,zpow_natCast,neg_mul,Real.exp_neg,← div_eq_mul_inv,div_le_div_iff₀ (by positivity) (by positivity)]
  --> ⊢ ‖x‖ ^ n * κ ^ n ≤ ↑n.factorial * Real.exp (κ * ‖x‖)
  rw [div_le_iff₀ (by positivity),mul_pow] at this; /-> this : κ ^ n * ‖x‖ ^ n ≤ Real.exp (κ * ‖x‖) * ↑n.factorial -/ linarith
lemma slh (κ p j k) {x : Space} (n : x ≠ 0) : HD (ee k) (sl κ p j) x (ds κ p j k x) := by
  have r : ‖x‖ ≠ 0 := by simpa
  have a := (hd_quad (f := fun x : Space => ‖x‖^2) 1 fun t => nsq' x t k).comp (Real.hasDerivAt_sqrt (pow_ne_zero 2 r))
  --> a : HD (ee k) (fun x => √(‖x‖ ^ 2)) x (1 / (2 * √(‖x‖ ^ 2)) * (2 * x.ofLp k))
  simp only [Real.sqrt_sq (norm_nonneg _)] at a
  --> a : HD (ee k) (fun x => ‖x‖) x (1 / (2 * ‖x‖) * (2 * x.ofLp k))
  refine ((evh p k x).mul ((a.comp (hasDerivAt_zpow j _ (.inl r))).mul ((a.cm (-κ)).comp (Real.hasDerivAt_exp _)))).to ?_
  --> ⊢ ev ((pderiv k) p) x * (‖x‖ ^ j * Real.exp (-κ * ‖x‖)) + ev p x * (↑j * ‖x‖ ^ (j - 1) * (1 / (2 * ‖x‖) * (2 * x.ofLp k)) * Real.exp (-κ * ‖x‖) + ‖x‖ ^ j * (Real.exp (-κ * ‖x‖) * (-κ * (1 / (2 * ‖x‖) * (2 * x.ofLp k))))) = ds κ p j k x
  simp only [ds,sl,ev,map_mul,eval_X,zpow_sub₀ r]; field_simp; /-> ⊢ (eval fun k => x.ofLp k) ((pderiv k) p) * ‖x‖ ^ 2 + (eval fun k => x.ofLp k) p * x.ofLp k * (↑j + -(κ * ‖x‖)) = (eval fun k => x.ofLp k) ((pderiv k) p) * ‖x‖ ^ 2 + (eval fun k => x.ofLp k) p * ↑j * x.ofLp k + -(κ * ‖x‖ * (eval fun k => x.ofLp k) p * x.ofLp k) -/ ring
lemma sld {x : Space} (n : x ≠ 0) : DifferentiableAt ℝ (sl κ p j) x := by
  have a : DifferentiableAt ℝ (fun x : Space => ‖x‖) x := differentiableAt_id.norm ℝ n
  exact (evd p x).mul ((a.zpow (.inl (by simpa))).mul (a.const_mul _).exp)
lemma hX (h : p.IsHomogeneous d) (k) : (X k*p).IsHomogeneous (1+d) := (isHomogeneous_X _ _).mul h
lemma dsi (hk : 0<κ) (h : p.IsHomogeneous d) (e : -1 ≤ d+j) (k) : Integrable (ds κ p j k) :=
  ((sli hk h.pderiv (by omega)).add ((sli hk (hX h k) (by omega)).const_mul _)).add ((sli hk (hX h k) (by omega)).const_mul _)
lemma slK (hk : 0<κ) (h : p.IsHomogeneous d) (e : 0 ≤ j) : KK (sl κ p j) := by
  refine ⟨fun x => sld,slB hk h (by omega),fun k => BI.lin ?_ (slB hk (hX h k) (j:=j-1) (by omega)) (-κ) fun x n => (slh κ p j k n).eq (sld n)⟩
  --> k : Fin 3  ⊢ BI fun x => sl κ ((pderiv k) p) j x + ↑j * sl κ (X k * p) (j - 2) x
  have a := slB hk (h.pderiv (i:=k)) (j:=j) (by omega)
  --> a : BI (sl κ ((pderiv k) p) j)
  by_cases z : j=0
  --> z : j = 0
  · simpa [z] using a
  --> z : ¬j = 0
  exact a.lin (slB hk (hX h k) (j:=j-2) (by omega)) j fun _ _ => rfl
def lap (p : PP) : PP := ∑ k, pderiv k (pderiv k p)
lemma slw (hk : 0<κ) (h : p.IsHomogeneous d) (e : 0 ≤ j) {v} (a : KK v) : kin ee (sl κ p j) v+κ^2*ip (sl κ p j) v=
    ∫ x, (2*κ*(d+j+1)*sl κ p j x-(sl κ (lap p) (j+1) x+j*(2*d+j+1)*sl κ p (j-1) x))/‖x‖*v x := by
  let F k x := ds κ (pderiv k p) j k x+j*ds κ (X k*p) (j-2) k x+(-κ)*ds κ (X k*p) (j-1) k x
  have i k : Integrable fun x => F k x*v x := a.2.1.im (((dsi hk h.pderiv (by omega) k).add ((dsi hk (hX h k) (by omega) k).const_mul _)).add ((dsi hk (hX h k) (by omega) k).const_mul _))
  have i0 := dsi hk h (j:=j) (by omega)
  --> i0 : ∀ (k : Fin 3), Integrable (ds κ p j k) volume
  have z k : ip (D (ee k) (sl κ p j)) (D (ee k) v)= -∫ x, F k x*v x := by
    have := ibp0 (ee k) (a.2.1.im (i0 k)) ((i k).add ((a.2.2 k).im (i0 k))) (by
      --> ⊢ ∀ᵐ (x : Space), ∀ (t : ℝ), HD (ee k) (fun x => ds κ p j k x * v x) (x + t • ee k) (((fun x => F k x * v x) + fun x => ds κ p j k x * D (ee k) v x) (x + t • ee k))
      have : ∀ᵐ x : Space, x ∉ (ℝ ∙ ee k) := measure_eq_zero_iff_ae_notMem.1 (Measure.addHaar_submodule _ _ fun h => by
        --> h : ℝ ∙ ee k = ⊤  ⊢ False
        have := finrank_span_singleton (K:=ℝ) (v:=ee k) (by simp [ee])
        --> this : Module.finrank ℝ ↥(ℝ ∙ ee k) = 1
        rw [h] at this; /-> this : Module.finrank ℝ ↥⊤ = 1 -/ simp at this)
      filter_upwards [this] with x hx t
      --> x : Space;  hx : x ∉ ℝ ∙ ee k;  t : ℝ
      have n : x+t•ee k ≠ 0 := fun h => hx (Submodule.mem_span_singleton.2 ⟨-t,by rw [neg_smul]; /-> h : x + t • ee k = 0  ⊢ -(t • ee k) = x -/ exact neg_eq_of_add_eq_zero_left h⟩)
      exact (((slh _ _ _ k n).add ((slh _ _ _ k n).cm _)).add ((slh _ _ _ k n).cm _)).mul (hd _ (a.1 _ n)))
    --> this : ∫ (x : Space), ((fun x => F k x * v x) + fun x => ds κ p j k x * D (ee k) v x) x = 0
    rw [integral_add' (i k) ((a.2.2 k).im (i0 k))] at this
    --> this : (∫ (a : Space), F k a * v a) + ∫ (a : Space), ds κ p j k a * D (ee k) v a = 0
    rw [← eq_neg_of_add_eq_zero_right this]
    --> ⊢ ip (D (ee k) (sl κ p j)) (D (ee k) v) = ∫ (a : Space), ds κ p j k a * D (ee k) v a
    exact integral_congr_ae (ae0.mono fun x n => congrArg (·*_) ((slh κ p j k n).eq (sld n)))
  simp only [kin,z,← integral_neg]
  --> ⊢ (∑ x, ∫ (a : Space), -(F x a * v a)) + κ ^ 2 * ip (sl κ p j) v = …
  rw [← integral_finsetSum _ fun k _ => (i k).fun_neg,ip,← ilin (integrable_finsetSum _ fun k _ => (i k).fun_neg) (a.2.1.im (sli hk h (by omega))) _ fun _ => rfl]
  --> ⊢ ∫ (x : Space), ∑ i, -(F i x * v x) + κ ^ 2 * (sl κ p j x * v x) = …
  refine integral_congr_ae (ae0.mono fun x n => ?_)
  --> x : Space;  n : x ≠ 0  ⊢ (fun x => …) x = (fun x => …) x
  have r : ‖x‖ ≠ 0 := by simpa
  have eu := congrArg (ev · x) h.sum_X_mul_pderiv
  --> eu : ev (∑ i, X i * (pderiv i) p) x = ev (d • p) x
  simp only [ev,Fin.sum_univ_three,map_add,map_mul,eval_X,nsmul_eq_mul,map_natCast] at eu
  --> eu : x.ofLp 0 * (eval fun k => x.ofLp k) ((pderiv 0) p) + x.ofLp 1 * (eval fun k => x.ofLp k) ((pderiv 1) p) + x.ofLp 2 * (eval fun k => x.ofLp k) ((pderiv 2) p) = ↑d * (eval fun k => x.ofLp k) p
  simp only [F,ds,sl,lap,ev,Fin.sum_univ_three,pderiv_mul,pderiv_X_self,map_one,map_add,map_mul,eval_X,zpow_sub₀ r,zpow_add₀ r]
  push_cast
  generalize Real.exp (-κ*‖x‖)=q
  --> q : ℝ  ⊢ (long)
  linear_combination (norm := (field_simp; ring)) (-2*v x*q*‖x‖^j*(j/‖x‖^2-κ/‖x‖))*eu+v x*q*‖x‖^j*eval (fun k => x k) p*(j*(j-2)/‖x‖^4-κ*(2*j-1)/‖x‖^3+κ^2/‖x‖^2)*nsq x
def Idx (n : ℕ) : Finset (ℕ×ℕ×ℕ×ℕ) := (range n ×ˢ range n ×ˢ range n ×ˢ range 2).filter fun a => a.1+a.2.1+a.2.2.1+a.2.2.2<n
lemma hyd0 (hk : 0<κ) (n : ℕ) : ∃ l : WW →ₗ[ℝ] (Idx n → ℝ), ∀ u, l u=0 → 2*κ*(n+1)*pot (fun x => 1/‖x‖) u.1 u.1 ≤ kin ee u.1 u.1+κ^2*ip u.1 u.1 := by
  obtain ⟨L,hL⟩ := exL κ
  --> L : ↥WW →ₗ[ℝ] ↥WW →ₗ[ℝ] ℝ;  hL : ∀ (f g : ↥WW), (L f) g = kin ee ↑f ↑g + κ ^ 2 * ip ↑f ↑g
  have hm (a : ℕ×ℕ×ℕ×ℕ) : (X 0^a.1*X 1^a.2.1*X 2^a.2.2.1 : PP).IsHomogeneous (a.1+a.2.1+a.2.2.1) := ((isHomogeneous_X_pow _ _).mul (isHomogeneous_X_pow _ _)).mul (isHomogeneous_X_pow _ _)
  let w {p : PP} {d} (h : p.IsHomogeneous d) (j : ℕ) : WW := ⟨sl κ p j,slK hk h (by omega)⟩
  let s a := w (hm a) a.2.2.2
  let S m := Submodule.span ℝ (s '' Idx m)
  have mi m a : a ∈ Idx m ↔ a.2.2.2<2 ∧ a.1+a.2.1+a.2.2.1+a.2.2.2 < m := by simp [Idx]; /-> ⊢ a.1 + a.2.1 + a.2.2.1 + a.2.2.2 < m → (a.1 < m ∧ a.2.1 < m ∧ a.2.2.1 < m ∧ a.2.2.2 ≤ 1 ↔ a.2.2.2 ≤ 1) -/ omega
  have sm : Monotone S := fun a b h => Submodule.span_mono (Set.image_mono fun x => by simp only [mem_coe,mi]; /-> a b : ℕ;  h : a ≤ b;  x : ℕ × ℕ × ℕ × ℕ  ⊢ x.2.2.2 < 2 ∧ x.1 + x.2.1 + x.2.2.1 + x.2.2.2 < a → x.2.2.2 < 2 ∧ x.1 + x.2.1 + x.2.2.1 + x.2.2.2 < b -/ omega)
  have fd m : FiniteDimensional ℝ (S m) := FiniteDimensional.span_of_finite _ (Set.toFinite _)
  have mem {p : PP} {d} (h : p.IsHomogeneous d) (j m : ℕ) (a : j<2) (b : d+j < m) : w h j ∈ S m := by
    have : w h j=∑ m ∈ p.support, p.coeff m•s (m 0,m 1,m 2,j) := by
      ext x; simp [s,w,sl]; rw [evs,sum_mul]; /-> x : Space  ⊢ ∑ i ∈ support p, coeff i p * (x.ofLp 0 ^ i 0 * x.ofLp 1 ^ i 1 * x.ofLp 2 ^ i 2) * (‖x‖ ^ j * Real.exp (-(κ * ‖x‖))) = ∑ x_1 ∈ support p, coeff x_1 p * (ev (X 0 ^ x_1 0 * X 1 ^ x_1 1 * X 2 ^ x_1 2) x * (‖x‖ ^ j * Real.exp (-(κ * ‖x‖)))) -/ simp [ev,mul_assoc]
    rw [this]
    --> ⊢ ∑ m ∈ support p, coeff m p • s (m 0, m 1, m 2, j) ∈ S m
    exact sum_mem fun i k => Submodule.smul_mem _ _ (Submodule.subset_span ⟨_,(mi _ _).2 ⟨a,by simpa [hdeg h k]⟩,rfl⟩)
  have tr {p : PP} {d} (h : p.IsHomogeneous d) (j : ℕ) (a : j<2) : ∃ t ∈ S (d+j), ∀ v, L (w h j) v=⟪JJ ((2*κ*(d+j+1))•w h j-t),JJ v⟫ := by
    have hl : (lap p).IsHomogeneous (d-1-1) := IsHomogeneous.sum _ _ _ fun k _ => h.pderiv.pderiv
    obtain ⟨t,ht,e⟩ : ∃ t ∈ S (d+j), ∀ x, t.1 x=sl κ (lap p) (j+1) x := by
      by_cases c : d<2
      --> c : d < 2
      · have : lap p=0 := sum_eq_zero fun k _ => by
          --> k : Fin 3;  x✝ : k ∈ univ  ⊢ (pderiv k) ((pderiv k) p) = 0
          have := h.pderiv (i:=k)
          --> this : ((pderiv k) p).IsHomogeneous (d - 1)
          rw [show d-1=0 by omega,← totalDegree_zero_iff_isHomogeneous,totalDegree_eq_zero_iff_eq_C] at this
          --> this : (pderiv k) p = C (coeff 0 ((pderiv k) p))
          rw [this,pderiv_C]
        exact ⟨0,zero_mem _,by simp [this,sl,ev]⟩
      --> c : ¬d < 2
      interval_cases j
      --> a : 0 < 2  ⊢ ∃ t ∈ S (d + 0), ∀ (x : Space), ↑t x = sl κ (lap p) (↑0 + 1) x
      · exact ⟨_,mem hl 1 _ (by omega) (by omega),fun _ => rfl⟩
      --> a : 1 < 2  ⊢ ∃ t ∈ S (d + 1), ∀ (x : Space), ↑t x = sl κ (lap p) (↑1 + 1) x
      · refine ⟨_,mem (hl.mul (((isHomogeneous_X_pow 0 2).add (isHomogeneous_X_pow 1 2)).add (isHomogeneous_X_pow 2 2))) 0 _ (by omega) (by omega),fun x => ?_⟩
        --> x : Space  ⊢ ↑(w ⋯ 0) x = sl κ (lap p) (↑1 + 1) x
        simp [w,sl,ev,zpow_ofNat,nsq,mul_assoc]
    obtain ⟨t',ht',e'⟩ : ∃ t ∈ S (d+j), ∀ x, t.1 x=j*(2*d+j+1)*sl κ p (j-1) x := by
      interval_cases j
      --> a : 0 < 2;  ht : t ∈ S (d + 0);  e : ∀ (x : Space), ↑t x = sl κ (lap p) (↑0 + 1) x
      --> ⊢ ∃ t ∈ S (d + 0), ∀ (x : Space), ↑t x = ↑0 * (2 * ↑d + ↑0 + 1) * sl κ p (↑0 - 1) x
      · exact ⟨0,zero_mem _,by simp⟩
      --> a : 1 < 2;  ht : t ∈ S (d + 1);  e : ∀ (x : Space), ↑t x = sl κ (lap p) (↑1 + 1) x
      --> ⊢ ∃ t ∈ S (d + 1), ∀ (x : Space), ↑t x = ↑1 * (2 * ↑d + ↑1 + 1) * sl κ p (↑1 - 1) x
      · exact ⟨_,Submodule.smul_mem _ (2*d+1+1:ℝ) (mem h 0 _ (by omega) (by omega)),by simp [w]⟩
    refine ⟨_,add_mem ht ht',fun v => ?_⟩
    --> v : ↥WW  ⊢ (L (w h j)) v = ⟪JJ ((2 * κ * (↑d + ↑j + 1)) • w h j - (t + t')), JJ v⟫
    rw [hL,JJi]; refine (slw hk h (by omega) (wk v)).trans ?_
    --> ⊢ ∫ (x : Space), (2 * κ * (↑d + ↑↑j + 1) * sl κ p (↑j) x - (sl κ (lap p) (↑j + 1) x + ↑↑j * (2 * ↑d + ↑↑j + 1) * sl κ p (↑j - 1) x)) / ‖x‖ * ↑v x = ∫ (x : Space), ↑… x / ‖x‖ * ↑v x
    simp [e,e',w]
  refine ⟨LinearMap.pi fun a => (innerₗ _ (JJ (s a))).comp JJ,fun u hu => ?_⟩
  --> u : ↥WW;  hu : (LinearMap.pi fun a => (innerₗ ↥(Lp ℝ 2 volume)) (JJ (s ↑a)) ∘ₗ JJ) u = 0
  have := ladder JJ L (fun a b => by rw [hL,hL,ipc,(bilK ee).s]) (fun a => by rw [hL]; have := kin0 ee a.1; have := ip0 a.1; positivity) S sm (fun m => 2*κ*(m+1)) (fun a b h => by dsimp only; gcongr) ?_ ?_ n u ?_
  --> this : 2 * κ * (↑n + 1) * ⟪JJ u, JJ u⟫ ≤ (L u) u
  · rw [hL,JJi] at this; refine le_of_eq_of_le ?_ this
    --> this : 2 * κ * (↑n + 1) * ∫ (x : Space), ↑u x / ‖x‖ * ↑u x ≤ kin ee ↑u ↑u + κ ^ 2 * ip ↑u ↑u
    --> ⊢ 2 * κ * (↑n + 1) * pot (fun x => 1 / ‖x‖) ↑u ↑u = 2 * κ * (↑n + 1) * ∫ (x : Space), ↑u x / ‖x‖ * ↑u x
    unfold pot; congr 2; ext x; /-> x : Space  ⊢ (fun x => 1 / ‖x‖) x * (↑u x * ↑u x) = ↑u x / ‖x‖ * ↑u x -/ ring
  --> ⊢ ∀ (m : ℕ), ∀ q ∈ S (m + 1), ∃ t ∈ S m, ∀ (v : ↥WW), (L q) v = 2 * κ * (↑m + 1) * ⟪JJ q, JJ v⟫ + ⟪JJ t, JJ v⟫
  · intro m q hq
    --> m : ℕ;  q : ↥WW;  hq : q ∈ S (m + 1)
    induction hq using Submodule.span_induction with
    --> ⊢ ∃ t ∈ S m, ∀ (v : ↥WW), (L 0) v = 2 * κ * (↑m + 1) * ⟪JJ 0, JJ v⟫ + ⟪JJ t, JJ v⟫
    | zero => exact ⟨0,zero_mem _,by simp⟩
    | add x y _ _ a b =>
      --> x y : ↥WW;  hx✝ : x ∈ Submodule.span ℝ (s '' ↑(Idx (m + 1)))
      --> hy✝ : y ∈ Submodule.span ℝ (s '' ↑(Idx (m + 1)))
      --> a : ∃ t ∈ S m, ∀ (v : ↥WW), (L x) v = 2 * κ * (↑m + 1) * ⟪JJ x, JJ v⟫ + ⟪JJ t, JJ v⟫
      --> b : ∃ t ∈ S m, ∀ (v : ↥WW), (L y) v = 2 * κ * (↑m + 1) * ⟪JJ y, JJ v⟫ + ⟪JJ t, JJ v⟫
      --> ⊢ ∃ t ∈ S m, ∀ (v : ↥WW), (L (x + y)) v = 2 * κ * (↑m + 1) * ⟪JJ (x + y), JJ v⟫ + ⟪JJ t, JJ v⟫
      obtain ⟨t,ht,a⟩ := a; obtain ⟨r,hr,b⟩ := b
      --> t : ↥WW;  ht : t ∈ S m;  a : ∀ (v : ↥WW), (L x) v = 2 * κ * (↑m + 1) * ⟪JJ x, JJ v⟫ + ⟪JJ t, JJ v⟫
      --> r : ↥WW;  hr : r ∈ S m;  b : ∀ (v : ↥WW), (L y) v = 2 * κ * (↑m + 1) * ⟪JJ y, JJ v⟫ + ⟪JJ r, JJ v⟫
      exact ⟨_,add_mem ht hr,fun v => by simp only [map_add,LinearMap.add_apply,a,b,inner_add_left]; /-> v : ↥WW  ⊢ 2 * κ * (↑m + 1) * ⟪JJ x, JJ v⟫ + ⟪JJ t, JJ v⟫ + (2 * κ * (↑m + 1) * ⟪JJ y, JJ v⟫ + ⟪JJ r, JJ v⟫) = 2 * κ * (↑m + 1) * (⟪JJ x, JJ v⟫ + ⟪JJ y, JJ v⟫) + (⟪JJ t, JJ v⟫ + ⟪JJ r, JJ v⟫) -/ ring⟩
    | smul c x _ a =>
      --> c : ℝ;  x : ↥WW;  hx✝ : x ∈ Submodule.span ℝ (s '' ↑(Idx (m + 1)))
      --> a : ∃ t ∈ S m, ∀ (v : ↥WW), (L x) v = 2 * κ * (↑m + 1) * ⟪JJ x, JJ v⟫ + ⟪JJ t, JJ v⟫
      --> ⊢ ∃ t ∈ S m, ∀ (v : ↥WW), (L (c • x)) v = 2 * κ * (↑m + 1) * ⟪JJ (c • x), JJ v⟫ + ⟪JJ t, JJ v⟫
      obtain ⟨t,ht,a⟩ := a
      --> t : ↥WW;  ht : t ∈ S m;  a : ∀ (v : ↥WW), (L x) v = 2 * κ * (↑m + 1) * ⟪JJ x, JJ v⟫ + ⟪JJ t, JJ v⟫
      exact ⟨_,Submodule.smul_mem _ c ht,fun v => by simp only [map_smul,LinearMap.smul_apply,a,real_inner_smul_left,smul_eq_mul]; /-> v : ↥WW  ⊢ c * (2 * κ * (↑m + 1) * ⟪JJ x, JJ v⟫ + ⟪JJ t, JJ v⟫) = 2 * κ * (↑m + 1) * (c * ⟪JJ x, JJ v⟫) + c * ⟪JJ t, JJ v⟫ -/ ring⟩
    | mem x hx =>
      --> x : ↥WW;  hx : x ∈ s '' ↑(Idx (m + 1))
      --> ⊢ ∃ t ∈ S m, ∀ (v : ↥WW), (L x) v = 2 * κ * (↑m + 1) * ⟪JJ x, JJ v⟫ + ⟪JJ t, JJ v⟫
      obtain ⟨a,ha,rfl⟩ := hx
      --> a : ℕ × ℕ × ℕ × ℕ;  ha : a ∈ ↑(Idx (m + 1))
      --> ⊢ ∃ t ∈ S m, ∀ (v : ↥WW), (L (s a)) v = 2 * κ * (↑m + 1) * ⟪JJ (s a), JJ v⟫ + ⟪JJ t, JJ v⟫
      obtain ⟨a1,a2⟩ := (mi _ _).1 ha
      --> a1 : a.2.2.2 < 2;  a2 : a.1 + a.2.1 + a.2.2.1 + a.2.2.2 < m + 1
      obtain ⟨t,ht,e⟩ := tr (hm a) _ a1
      --> t : ↥WW;  ht : t ∈ S (a.1 + a.2.1 + a.2.2.1 + a.2.2.2)
      --> e : ∀ (v : ↥WW), (L (w ⋯ a.2.2.2)) v = ⟪JJ ((2 * κ * (↑(a.1 + a.2.1 + a.2.2.1) + ↑a.2.2.2 + 1)) • w ⋯ a.2.2.2 - t), JJ v⟫
      refine ⟨(2*κ*((a.1+a.2.1+a.2.2.1+a.2.2.2:ℕ)-m))•s a-t,sub_mem ?_ (sm (by omega) ht),fun v => (e v).trans ?_⟩
      --> ⊢ (2 * κ * (↑(a.1 + a.2.1 + a.2.2.1 + a.2.2.2) - ↑m)) • s a ∈ S m
      · rcases Nat.lt_succ_iff_lt_or_eq.1 a2 with h|h
        --> h : a.1 + a.2.1 + a.2.2.1 + a.2.2.2 < m
        · exact Submodule.smul_mem _ _ (mem (hm a) _ _ a1 h)
        --> h : a.1 + a.2.1 + a.2.2.1 + a.2.2.2 = m
        · rw [h]; /-> ⊢ (2 * κ * (↑m - ↑m)) • s a ∈ S m -/ simp
      --> v : ↥WW
      --> ⊢ ⟪JJ ((2 * κ * (↑(a.1 + a.2.1 + a.2.2.1) + ↑a.2.2.2 + 1)) • w ⋯ a.2.2.2 - t), JJ v⟫ = 2 * κ * (↑m + 1) * ⟪JJ (s a), JJ v⟫ + ⟪JJ ((2 * κ * (↑(a.1 + a.2.1 + a.2.2.1 + a.2.2.2) - ↑m)) • s a - t), JJ v⟫
      · simp only [map_sub,map_smul,inner_sub_left,real_inner_smul_left,s]; push_cast; /-> ⊢ 2 * κ * (↑a.1 + ↑a.2.1 + ↑a.2.2.1 + ↑a.2.2.2 + 1) * ⟪JJ (w ⋯ a.2.2.2), JJ v⟫ - ⟪JJ t, JJ v⟫ = 2 * κ * (↑m + 1) * ⟪JJ (w ⋯ a.2.2.2), JJ v⟫ + (2 * κ * (↑a.1 + ↑a.2.1 + ↑a.2.2.1 + ↑a.2.2.2 - ↑m) * ⟪JJ (w ⋯ a.2.2.2), JJ v⟫ - ⟪JJ t, JJ v⟫) -/ ring
  --> ⊢ ∀ (h : ↥(Lp ℝ 2 volume)), (∀ (m : ℕ), ∀ s ∈ S m, ⟪JJ s, h⟫ = 0) → h = 0
  · intro h o
    --> h : ↥(Lp ℝ 2 volume);  o : ∀ (m : ℕ), ∀ s ∈ S m, ⟪JJ s, h⟫ = 0
    have mh := (Lp.stronglyMeasurable h).measurable
    --> mh : Measurable ↑↑h
    have := momz (fun x => Real.exp (-κ*‖x‖)/√‖x‖*h x) (by fun_prop) (κ/2) (by positivity) (by
      --> ⊢ Integrable (fun x => Real.exp (-κ * ‖x‖) / √‖x‖ * ↑↑h x * Real.exp (κ / 2 * ‖x‖)) volume
      refine ((slB (half_pos hk) (isHomogeneous_one _ _) (j:=0) (by simp)).l2.integrable_mul (Lp.memLp h)).congr (.of_forall fun x => ?_)
      --> x : Space  ⊢ ((fun x => sl (κ / 2) 1 0 x / √‖x‖) * ↑↑h) x = … x
      simp only [Pi.mul_apply,sl,ev,map_one,zpow_zero]
      --> ⊢ 1 * (1 * Real.exp (-(κ / 2) * ‖x‖)) / √‖x‖ * ↑↑h x = …
      rw [show -(κ/2)*‖x‖= -κ*‖x‖+κ/2*‖x‖ by ring,Real.exp_add]; ring) (fun ξ n => by
      --> ξ : Space  ⊢ ∫ (x : Space), Real.exp (-κ * ‖x‖) / √‖x‖ * ↑↑h x * ⟪x, ξ⟫ ^ n = 0
      have hp := (IsHomogeneous.sum univ (fun k => (C (ξ k)*X k:PP)) 1 fun k _ => isHomogeneous_C_mul_X _ _).pow n
      --> hp : ((∑ i, C (ξ.ofLp i) * X i) ^ n).IsHomogeneous (1 * n)
      have := o _ _ (mem hp 0 (n+1) (by omega) (by omega))
      --> this : ⟪JJ (w hp 0), h⟫ = 0
      have e := ip_toLp (wk (w hp 0)).2.1.l2 (Lp.memLp h)
      --> e : ⟪MemLp.toLp (fun x => ↑(w hp 0) x / √‖x‖) ⋯, MemLp.toLp ↑↑h ⋯⟫ = ip (fun x => ↑(w hp 0) x / √‖x‖) ↑↑h
      rw [Lp.toLp_coeFn] at e
      --> e : ⟪MemLp.toLp (fun x => ↑(w hp 0) x / √‖x‖) ⋯, h⟫ = ip (fun x => ↑(w hp 0) x / √‖x‖) ↑↑h
      refine Eq.trans ?_ (e.symm.trans this)
      --> ⊢ ∫ (x : Space), Real.exp (-κ * ‖x‖) / √‖x‖ * ↑↑h x * ⟪x, ξ⟫ ^ n = ip (fun x => ↑(w hp 0) x / √‖x‖) ↑↑h
      unfold ip; congr 1; ext x; simp [w,sl,ev,PiLp.inner_apply]; /-> x : Space  ⊢ Real.exp (-(κ * ‖x‖)) / √‖x‖ * ↑↑h x * (∑ x_1, ξ.ofLp x_1 * x.ofLp x_1) ^ n = (∑ x_1, ξ.ofLp x_1 * x.ofLp x_1) ^ n * Real.exp (-(κ * ‖x‖)) / √‖x‖ * ↑↑h x -/ ring)
    --> this : (fun x => Real.exp (-κ * ‖x‖) / √‖x‖ * ↑↑h x) =ᵐ[volume] 0
    rw [Lp.eq_zero_iff_ae_eq_zero]
    --> ⊢ ↑↑h =ᵐ[volume] 0
    filter_upwards [this,ae0] with x a b; /-> x : Space;  a : Real.exp (-κ * ‖x‖) / √‖x‖ * ↑↑h x = 0 x;  b : x ≠ 0  ⊢ ↑↑h x = 0 x -/ simpa [b] using a
  --> ⊢ ∀ s ∈ S n, ⟪JJ s, JJ u⟫ = 0
  · intro q hq
    --> q : ↥WW;  hq : q ∈ S n  ⊢ ⟪JJ q, JJ u⟫ = 0
    induction hq using Submodule.span_induction with
    --> ⊢ ⟪JJ 0, JJ u⟫ = 0
    | zero => simp
    --> x y : ↥WW;  hx✝ : x ∈ Submodule.span ℝ (s '' ↑(Idx n));  hy✝ : y ∈ Submodule.span ℝ (s '' ↑(Idx n))
    --> a : ⟪JJ x, JJ u⟫ = 0;  b : ⟪JJ y, JJ u⟫ = 0  ⊢ ⟪JJ (x + y), JJ u⟫ = 0
    | add x y _ _ a b => simp [inner_add_left,a,b]
    --> c : ℝ;  x : ↥WW;  hx✝ : x ∈ Submodule.span ℝ (s '' ↑(Idx n));  a : ⟪JJ x, JJ u⟫ = 0
    --> ⊢ ⟪JJ (c • x), JJ u⟫ = 0
    | smul c x _ a => simp [real_inner_smul_left,a]
    --> x : ↥WW;  hx : x ∈ s '' ↑(Idx n)  ⊢ ⟪JJ x, JJ u⟫ = 0
    | mem x hx => obtain ⟨a,ha,rfl⟩ := hx; /-> a : ℕ × ℕ × ℕ × ℕ;  ha : a ∈ ↑(Idx n)  ⊢ ⟪JJ (s a), JJ u⟫ = 0 -/ exact congrFun hu ⟨a,ha⟩
end
def cou (a x : Space) : ℝ := 1/‖x-a‖
lemma hyd {κ : ℝ} (hk : 0<κ) (n : ℕ) (a : Space) {ι} [Fintype ι] (hm : (Idx n).card<Fintype.card ι) (g : ι → Space → ℝ) (hg : ∀ i, Nice (g i)) :
    ∃ c ≠ 0, ∀ u, u=lc univ c g → 2*κ*(n+1)*pot (cou a) u u ≤ kin ee u u+κ^2*ip u u := by
  obtain ⟨l,hl⟩ := hyd0 hk n
  --> l : ↥WW →ₗ[ℝ] ↥(Idx n) → ℝ
  --> hl : ∀ (u : ↥WW), l u = 0 → 2 * κ * (↑n + 1) * pot (fun x => 1 / ‖x‖) ↑u ↑u ≤ kin ee ↑u ↑u + κ ^ 2 * ip ↑u ↑u
  have G {f : Space → ℝ} (h : Good f) : Good fun x => f (x+a) := ⟨h.c.comp (by fun_prop),h.b.imp fun _ h _ => h _,h.i.comp_add_right a⟩
  have Dt (f : Space → ℝ) v x : D v (fun x => f (x+a)) x=D v f (x+a) := by simp [D,fderiv_comp_add_right]
  have N {f : Space → ℝ} (h : Nice f) : Nice fun x => f (x+a) := ⟨h.d.comp (by fun_prop),G h.g,fun v => (G (h.p v)).to (Dt f v)⟩
  let w i : WW := ⟨_,(N (hg i)).kk⟩
  obtain ⟨c,e,i,hi⟩ := Fintype.not_linearIndependent_iff.1 (fun h : LinearIndependent ℝ fun i => l (w i) => by
    --> h : LinearIndependent ℝ fun i => l (w i)  ⊢ False
    have := h.fintype_card_le_finrank; simp at this; /-> this : Fintype.card ι ≤ #(Idx n) -/ omega)
  --> c : ι → ℝ;  e : ∑ i, c i • l (w i) = 0;  i : ι;  hi : c i ≠ 0
  refine ⟨c,fun h => hi (congrFun h i),fun u hu => ?_⟩
  --> u : Space → ℝ;  hu : u = lc univ c g
  have := hl (∑ i, c i•w i) (by simpa using e)
  --> this : 2 * κ * (↑n + 1) * pot (fun x => 1 / ‖x‖) ↑(∑ i, c i • w i) ↑(∑ i, c i • w i) ≤ kin ee ↑(∑ i, c i • w i) ↑(∑ i, c i • w i) + κ ^ 2 * ip ↑(∑ i, c i • w i) ↑(∑ i, c i • w i)
  rw [show (∑ i, c i•w i).1=fun x => u (x+a) by ext x; simp [hu,lc,w]] at this
  --> this : (2 * κ * (↑n + 1) * pot (fun x => 1 / ‖x‖) (fun x => u (x + a)) fun x => u (x + a)) ≤ (kin ee (fun x => u (x + a)) fun x => u (x + a)) + κ ^ 2 * ip (fun x => u (x + a)) fun x => u (x + a)
  have I (f : Space → ℝ) := integral_add_right_eq_self (μ:=volume) f a
  --> I : ∀ (f : Space → ℝ), ∫ (x : Space), f (x + a) = ∫ (x : Space), f x
  simp only [kin,ip,pot,Dt,I fun x => D _ u x*D _ u x,I fun x => u x*u x] at this ⊢
  --> this : 2 * κ * (↑n + 1) * ∫ (x : Space), 1 / ‖x‖ * (u (x + a) * u (x + a)) ≤ (∑ k, ∫ (x : Space), D (ee k) u (x + a) * D (ee k) u (x + a)) + κ ^ 2 * ∫ (x : Space), u x * u x
  --> ⊢ 2 * κ * (↑n + 1) * ∫ (x : Space), cou a x * (u x * u x) ≤ (∑ k, ∫ (x : Space), D (ee k) u x * D (ee k) u x) + κ ^ 2 * ∫ (x : Space), u x * u x
  have J k := I fun x => D (ee k) u x*D (ee k) u x
  --> J : ∀ (k : Fin 3), ∫ (x : Space), D (ee k) u (x + a) * D (ee k) u (x + a) = ∫ (x : Space), D (ee k) u x * D (ee k) u x
  simp only [J] at this
  --> this : … ≤ (∑ x, ∫ (x_1 : Space), D (ee x) u x_1 * D (ee x) u x_1) + κ ^ 2 * ∫ (x : Space), u x * u x
  rw [← I]; /-> ⊢ 2 * κ * (↑n + 1) * ∫ (x : Space), cou a (x + a) * (u (x + a) * u (x + a)) ≤ … -/ simpa [cou] using this
end
section
open Numerics
section
variable {E : Type} [NormedAddCommGroup E] [NormedSpace ℝ E] [FiniteDimensional ℝ E] [MeasureSpace E] [BorelSpace E] [(volume : Measure E).IsAddHaarMeasure] {f g : E → ℝ}
def Rap (f : E → ℝ) : Prop := Continuous f ∧ ∀ t : ℝ, ∃ C, ∀ x, |f x| * Real.exp (t*‖x‖) ≤ C
lemma Rap.to (h : Rap f) (e : ∀ x, g x=f x) : Rap g := funext e ▸ h
lemma Rap.good (h : Rap f) : Good f := by
  refine ⟨h.1,by simpa using h.2 0,?_⟩
  --> ⊢ Integrable f volume
  obtain ⟨C,c⟩ := h.2 (Module.finrank ℝ E+1)
  --> C : ℝ;  c : ∀ (x : E), |f x| * Real.exp ((↑(Module.finrank ℝ E) + 1) * ‖x‖) ≤ C
  refine ((integrable_one_add_norm (lt_add_one _)).const_mul C).mono' h.1.aestronglyMeasurable (.of_forall fun x => ?_)
  --> x : E  ⊢ ‖f x‖ ≤ C * (1 + ‖x‖) ^ (-(↑(Module.finrank ℝ E) + 1))
  rw [Real.rpow_neg (by positivity),le_mul_inv_iff₀ (by positivity)]
  --> ⊢ ‖f x‖ * (1 + ‖x‖) ^ (↑(Module.finrank ℝ E) + 1) ≤ C
  refine le_trans ?_ (c x)
  --> ⊢ ‖f x‖ * (1 + ‖x‖) ^ (↑(Module.finrank ℝ E) + 1) ≤ |f x| * Real.exp ((↑(Module.finrank ℝ E) + 1) * ‖x‖)
  rw [mul_comm _ ‖x‖,Real.exp_mul,Real.norm_eq_abs]; gcongr; /-> ⊢ 1 + ‖x‖ ≤ Real.exp ‖x‖ -/ linarith [Real.add_one_le_exp ‖x‖]
lemma Rap.lm (h : Rap f) (a : ℝ) (l : IsLinearMap ℝ g) : Rap fun x => (a+g x)*f x := by
  let L := LinearMap.toContinuousLinearMap l.mk'
  refine ⟨(continuous_const.add L.continuous).mul h.1,fun t => ?_⟩
  --> t : ℝ  ⊢ ∃ C, ∀ (x : E), |(fun x => (a + g x) * f x) x| * Real.exp (t * ‖x‖) ≤ C
  obtain ⟨C,c⟩ := h.2 (1+t)
  --> C : ℝ;  c : ∀ (x : E), |f x| * Real.exp ((1 + t) * ‖x‖) ≤ C
  refine ⟨(|a|+‖L‖)*C,fun x => le_trans ?_ (mul_le_mul_of_nonneg_left (c x) (by positivity))⟩
  --> x : E
  --> ⊢ |(fun x => (a + g x) * f x) x| * Real.exp (t * ‖x‖) ≤ (|a| + ‖L‖) * (|f x| * Real.exp ((1 + t) * ‖x‖))
  have : |g x| ≤ ‖L‖*‖x‖ := L.le_opNorm x
  have : |a+g x| ≤ (|a|+‖L‖)*Real.exp ‖x‖ := by nlinarith [abs_add_le a (g x),Real.add_one_le_exp ‖x‖,abs_nonneg a,norm_nonneg L,norm_nonneg x]
  rw [abs_mul,add_mul 1,one_mul,Real.exp_add]
  --> ⊢ |a + g x| * |f x| * Real.exp (t * ‖x‖) ≤ (|a| + ‖L‖) * (|f x| * (Real.exp ‖x‖ * Real.exp (t * ‖x‖)))
  grw [this]; apply le_of_eq; /-> ⊢ (|a| + ‖L‖) * Real.exp ‖x‖ * |f x| * Real.exp (t * ‖x‖) = … -/ ring
lemma rap_exp (c : Continuous f) {a : ℝ} (ha : 0< a) (l : IsLinearMap ℝ g) (k : ℝ) (h : ∀ x, f x ≤ -a*‖x‖^2+g x+k) : Rap fun x => Real.exp (f x) := by
  let L := LinearMap.toContinuousLinearMap l.mk'
  refine ⟨by fun_prop,fun t => ?_⟩
  --> t : ℝ  ⊢ ∃ C, ∀ (x : E), |(fun x => Real.exp (f x)) x| * Real.exp (t * ‖x‖) ≤ C
  obtain ⟨s,hs⟩ : ∃ s, t=2*a*s-‖L‖ := ⟨(t+‖L‖)/(2*a),by field_simp; /-> ⊢ t = t + ‖L‖ - ‖L‖ -/ ring⟩
  refine ⟨Real.exp (a*s^2+k),fun x => ?_⟩
  --> x : E  ⊢ |(fun x => Real.exp (f x)) x| * Real.exp (t * ‖x‖) ≤ Real.exp (a * s ^ 2 + k)
  have : |g x| ≤ ‖L‖*‖x‖ := L.le_opNorm x
  rw [Real.abs_exp,← Real.exp_add,Real.exp_le_exp,hs]
  --> ⊢ f x + (2 * a * s - ‖L‖) * ‖x‖ ≤ a * s ^ 2 + k
  nlinarith [h x,le_abs_self (g x),mul_nonneg ha.le (sq_nonneg (‖x‖-s))]
end
def gg (n : ℕ) (a b c x : ℝ) : ℝ := x^n*Real.exp (-a*x^2+2*b*x-c)
lemma ggG (n) {a} (h : 0< a) (b c) : Good (gg n a b c) := Rap.good (by
  --> ⊢ Rap (gg n a b c)
  induction n with
  --> ⊢ Rap (gg 0 a b c)
  | zero => exact (rap_exp (f := fun x : ℝ => -a*x^2+2*b*x-c) (g := fun x => 2*b*x) (by fun_prop) h ⟨fun _ _ => by ring,fun _ _ => by simp; ring⟩ (-c) (fun x => by simp)).to (by simp [gg])
  --> k : Rap (gg n a b c)  ⊢ Rap (gg (n + 1) a b c)
  | succ n k => exact (k.lm 0 LinearMap.id.isLinear).to fun x => by simp [gg]; /-> x : ℝ  ⊢ x ^ (n + 1) * Real.exp (-(a * x ^ 2) + 2 * b * x - c) = x * (x ^ n * Real.exp (-(a * x ^ 2) + 2 * b * x - c)) -/ ring)
def g1 (n : ℕ) (a b c x : ℝ) : ℝ := n*gg (n-1) a b c x+2*b*gg n a b c x+(-2*a)*gg (n+1) a b c x
lemma g1G (n) {a} (h : 0< a) (b c) : Good (g1 n a b c) := (((ggG _ h b c).cm _).add ((ggG _ h b c).cm _)).add ((ggG _ h b c).cm _)
lemma ggd (n a b c x) : HasDerivAt (gg n a b c) (g1 n a b c x) x :=
  ((hasDerivAt_pow n x).fun_mul ((((hasDerivAt_pow 2 x).const_mul (-a)).fun_add ((hasDerivAt_id' x).const_mul (2*b))).sub_const c).exp).congr_deriv (by simp [g1,gg]; /-> ⊢ ↑n * x ^ (n - 1) * Real.exp (-(a * x ^ 2) + 2 * b * x - c) + x ^ n * (Real.exp (-(a * x ^ 2) + 2 * b * x - c) * (-(a * (2 * x)) + 2 * b)) = ↑n * (x ^ (n - 1) * Real.exp (-(a * x ^ 2) + 2 * b * x - c)) + 2 * b * (x ^ n * Real.exp (-(a * x ^ 2) + 2 * b * x - c)) + -(2 * a * (x ^ (n + 1) * Real.exp (-(a * x ^ 2) + 2 * b * x - c))) -/ ring)
lemma ggm (n m a b c d e f x) : gg n a b c x*gg m d e f x=gg (n+m) (a+d) (b+e) (c+f) x := by
  unfold gg; rw [mul_mul_mul_comm,← pow_add,← Real.exp_add]; congr 2; /-> ⊢ -a * x ^ 2 + 2 * b * x - c + (-d * x ^ 2 + 2 * e * x - f) = -(a + d) * x ^ 2 + 2 * (b + e) * x - (c + f) -/ ring
lemma mo_eq (m v z : ℝ) (s : ℕ → ℝ) (h0 : s 0=z) (h : ∀ n, s (n+1)=m*s n+n*v*s (n-1)) (n) : s n=z*mo n m v := by
  have K n : ∀ k x y, s k=z*x → s (k+1)=z*y → s (k+n)=z*mrec n (k+1) m v x y := by
    induction n with
    --> ⊢ ∀ (k : ℕ) (x y : ℝ), s k = z * x → s (k + 1) = z * y → s (k + 0) = z * mrec 0 (k + 1) m v x y
    | zero => intro k x y a _; rw [mrec]; /-> k : ℕ;  x y : ℝ;  a : s k = z * x;  a✝ : s (k + 1) = z * y  ⊢ s (k + 0) = z * if 0 = 0 then x else mrec (0 - 1) (k + 1 + 1) m v y (m * y + ↑(k + 1) * v * x) -/ simpa
    | succ n ih =>
      --> ih : ∀ (k : ℕ) (x y : ℝ), s k = z * x → s (k + 1) = z * y → s (k + n) = z * mrec n (k + 1) m v x y
      --> ⊢ ∀ (k : ℕ) (x y : ℝ), s k = z * x → s (k + 1) = z * y → s (k + (n + 1)) = z * mrec (n + 1) (k + 1) m v x y
      intro k x y a b
      --> k : ℕ;  x y : ℝ;  a : s k = z * x;  b : s (k + 1) = z * y
      rw [mrec,if_neg (by omega),Nat.add_sub_cancel,← ih (k+1) _ _ b (by rw [h,Nat.add_sub_cancel,a,b]; ring)]; congr 1; /-> ⊢ k + (n + 1) = k + 1 + n -/ omega
  simpa [mo] using K n 0 1 m (by simpa) (by rw [h]; /-> ⊢ m * s 0 + ↑0 * v * s (0 - 1) = z * m -/ simp [h0,mul_comm])
lemma ggI (n) {a} (h : 0< a) (b c) : ∫ x, gg n a b c x=J n a b c := by
  refine mo_eq _ _ _ (fun n => ∫ x, gg n a b c x) ?_ (fun n => ?_) n
  --> ⊢ ∫ (x : ℝ), gg 0 a b c x = √(Real.pi / a) * Real.exp (b * b / a - c)
  · rw [← integral_gaussian,← integral_mul_const,← integral_add_right_eq_self _ (b/a)]
    --> ⊢ ∫ (x : ℝ), gg 0 a b c (x + b / a) ∂volume = ∫ (a_1 : ℝ), Real.exp (-a * a_1 ^ 2) * Real.exp (b * b / a - c)
    congr 1; ext x; simp only [gg,pow_zero,one_mul,← Real.exp_add]; congr 1; field_simp; /-> x : ℝ  ⊢ (a * x + b) * (-(a * x + b) + b * 2) - a * c = -(a ^ 2 * x ^ 2) + (b ^ 2 - a * c) -/ ring
  --> ⊢ ∫ (x : ℝ), gg (n + 1) a b c x = (b / a * ∫ (x : ℝ), gg n a b c x) + ↑n * (1 / (2 * a)) * ∫ (x : ℝ), gg (n - 1) a b c x
  · have G n := ggG n h b c
    --> G : ∀ (n : ℕ), Good (gg n a b c)
    have := integral_eq_zero_of_hasDerivAt_of_integrable (ggd n a b c) (g1G n h b c).i (G n).i
    --> this : ∫ (x : ℝ), g1 n a b c x = 0
    unfold g1 at this
    --> this : ∫ (x : ℝ), ↑n * gg (n - 1) a b c x + 2 * b * gg n a b c x + -2 * a * gg (n + 1) a b c x = 0
    rw [ilin (((G _).cm _).add ((G _).cm _)).i (G _).i _ fun _ => rfl,ilin ((G _).cm _).i (G _).i _ fun _ => rfl,integral_const_mul] at this
    --> this : ((↑n * ∫ (a_1 : ℝ), gg (n - 1) a b c a_1) + 2 * b * ∫ (x : ℝ), gg n a b c x) + -2 * a * ∫ (x : ℝ), gg (n + 1) a b c x = 0
    field_simp; /-> ⊢ (∫ (x : ℝ), gg (n + 1) a b c x) * a * 2 = (b * ∫ (x : ℝ), gg n a b c x) * 2 + ↑n * ∫ (x : ℝ), gg (n - 1) a b c x -/ linarith
lemma mo_add (n) {a : ℝ} (h : 0< a) (m s : ℝ) : mo n (s+m) (1/(2*a))=∑ k ∈ range (n+1), s^k*mo (n-k) m (1/(2*a))*n.choose k := by
  have K n m : ∫ x, gg n a (a*m) (a*m*m) x=√(Real.pi/a)*mo n m (1/(2*a)) := by
    rw [ggI n h,J]; /-> ⊢ √(Real.pi / a) * Real.exp (a * m * (a * m) / a - a * m * m) * mo n (a * m / a) (1 / (2 * a)) = … -/ simp [mul_div_assoc (a*m),h.ne']
  apply mul_left_cancel₀ (a := √(Real.pi/a)) (by positivity)
  --> ⊢ √(Real.pi / a) * mo n (s + m) (1 / (2 * a)) = √(Real.pi / a) * …
  rw [← K,← integral_add_left_eq_self _ s,integral_congr_ae (g := fun x => ∑ k ∈ range (n+1), s^k*n.choose k*gg (n-k) a (a*m) (a*m*m) x) (.of_forall fun x => ?_),integral_finsetSum _ fun _ _ => ((ggG _ h _ _).cm _).i,mul_sum]
  --> ⊢ ∑ i ∈ range (n + 1), ∫ (a_1 : ℝ), s ^ i * ↑(n.choose i) * gg (n - i) a (a * m) (a * m * m) a_1 = ∑ i ∈ range (n + 1), √(Real.pi / a) * (s ^ i * mo (n - i) m (1 / (2 * a)) * ↑(n.choose i))
  · exact sum_congr rfl fun k _ => by rw [integral_const_mul,K]; /-> k : ℕ;  x✝ : k ∈ range (n + 1)  ⊢ s ^ k * ↑(n.choose k) * (√(Real.pi / a) * mo (n - k) m (1 / (2 * a))) = √(Real.pi / a) * (s ^ k * mo (n - k) m (1 / (2 * a)) * ↑(n.choose k)) -/ ring
  --> x : ℝ
  --> ⊢ gg n a (a * (s + m)) (a * (s + m) * (s + m)) (s + x) = (fun x => ∑ k ∈ range (n + 1), s ^ k * ↑(n.choose k) * gg (n - k) a (a * m) (a * m * m) x) x
  · simp only [gg]; rw [add_pow,sum_mul]; /-> ⊢ ∑ i ∈ range (n + 1), s ^ i * x ^ (n - i) * ↑(n.choose i) * Real.exp (-a * (s + x) ^ 2 + 2 * (a * (s + m)) * (s + x) - a * (s + m) * (s + m)) = ∑ k ∈ range (n + 1), s ^ k * ↑(n.choose k) * (x ^ (n - k) * Real.exp (-a * x ^ 2 + 2 * (a * m) * x - a * m * m)) -/ exact sum_congr rfl fun k _ => by ring_nf
def cA : Space := !₂[0,0,-0.279]
def cB : Space := !₂[0,0,1.021]
def sep (f g h : ℝ → ℝ) (x : Space) : ℝ := f (x 0)*g (x 1)*h (x 2+0.279)
lemma sepI (f g h) : ∫ x, sep f g h x=(∫ x, f x)*(∫ x, g x)*∫ x, h x := by
  rw [← (PiLp.volume_preserving_toLp (Fin 3)).integral_comp (MeasurableEquiv.toLp 2 _).measurableEmbedding]
  --> ⊢ ∫ (x : Fin 3 → ℝ), sep f g h (WithLp.toLp 2 x) ∂volume = ((∫ (x : ℝ), f x) * ∫ (x : ℝ), g x) * ∫ (x : ℝ), h x
  simpa [Fin.prod_univ_three,sep,integral_add_right_eq_self] using integral_fintype_prod_volume_eq_prod ![f,g,fun x => h (x+0.279)]
lemma sepG {f g h} (a : Good f) (b : Good g) (c : Good h) : Good (sep f g h) := by
  have := a.c; have := b.c; have := c.c
  --> this✝¹ : Continuous f;  this✝ : Continuous g;  this : Continuous h
  refine ⟨by unfold sep; fun_prop,?_,?_⟩
  --> ⊢ ∃ C, ∀ (x : Space), |sep f g h x| ≤ C
  · obtain ⟨A,a⟩ := a.b; obtain ⟨B,b⟩ := b.b; obtain ⟨C,c⟩ := c.b
    --> A : ℝ;  a : ∀ (x : ℝ), |f x| ≤ A;  B : ℝ;  b : ∀ (x : ℝ), |g x| ≤ B;  C : ℝ;  c : ∀ (x : ℝ), |h x| ≤ C
    exact ⟨A*B*C,fun x => norm_mul_le_of_le (α:=ℝ) (norm_mul_le_of_le (a _) (b _)) (c _)⟩
  --> ⊢ Integrable (sep f g h) volume
  · rw [← (PiLp.volume_preserving_toLp (Fin 3)).integrable_comp_emb (MeasurableEquiv.toLp 2 _).measurableEmbedding]
    --> ⊢ Integrable (sep f g h ∘ WithLp.toLp 2) volume
    exact (Integrable.fintype_prod (μ := fun _ => volume) (f := ![f,g,fun x => h (x+0.279)]) (fun i => by fin_cases i; exacts [a.i,b.i,c.i.comp_add_right _])).congr (.of_forall fun x => by simp [Fin.prod_univ_three,sep])
lemma sepP (f g h a b c) : ip (sep f g h) (sep a b c)=ip f a*ip g b*ip h c := by
  simp only [ip,← sepI]; congr 1; ext x; simp only [sep]; /-> x : Space  ⊢ f (x.ofLp 0) * g (x.ofLp 1) * h (x.ofLp 2 + 0.279) * (a (x.ofLp 0) * b (x.ofLp 1) * c (x.ofLp 2 + 0.279)) = f (x.ofLp 0) * a (x.ofLp 0) * (g (x.ofLp 1) * b (x.ofLp 1)) * (h (x.ofLp 2 + 0.279) * c (x.ofLp 2 + 0.279)) -/ ring
lemma sepD {f g h f' g' h' : ℝ → ℝ} (a : ∀ x, HasDerivAt f (f' x) x) (b : ∀ x, HasDerivAt g (g' x) x) (c : ∀ x, HasDerivAt h (h' x) x) (v x) :
    HD v (sep f g h) x (v 0*sep f' g h x+v 1*sep f g' h x+v 2*sep f g h' x) := by
  have K k : HD v (fun x : Space => x k) x (v k) := hd_quad 0 (by simp)
  have L : HD v (fun x : Space => x 2+0.279) x (v 2) := HasDerivAt.add_const _ (K 2)
  exact ((((K 0).comp (a _)).mul ((K 1).comp (b _))).mul (L.comp (c _))).to (by simp only [sep]; /-> ⊢ (f' (x.ofLp 0) * v.ofLp 0 * g (x.ofLp 1) + f (x.ofLp 0) * (g' (x.ofLp 1) * v.ofLp 1)) * h (x.ofLp 2 + 0.279) + f (x.ofLp 0) * g (x.ofLp 1) * (h' (x.ofLp 2 + 0.279) * v.ofLp 2) = v.ofLp 0 * (f' (x.ofLp 0) * g (x.ofLp 1) * h (x.ofLp 2 + 0.279)) + v.ofLp 1 * (f (x.ofLp 0) * g' (x.ofLp 1) * h (x.ofLp 2 + 0.279)) + v.ofLp 2 * (f (x.ofLp 0) * g (x.ofLp 1) * h' (x.ofLp 2 + 0.279)) -/ ring)
lemma fa0 (i) : 0< fa i := lt_max_of_lt_right (by norm_num)
lemma pa0 (i) : 0< pa i := add_pos (fa0 _) (fa0 _)
lemma gt0 (i) : 0 ≤ Numerics.gt i := abs_nonneg _
def F0 (i : ℕ) := gg (fn i) (fa i) (fb i) (fc i)
def F1 (i : ℕ) := g1 (fn i) (fa i) (fb i) (fc i)
def F2 (i : ℕ) := lc (range 5) (dc i) fun d => gg (fn i+d-2) (fa i) (fb i) (fc i)
lemma F0G (i) : Good (F0 i) := ggG _ (fa0 i) _ _
lemma F1G (i) : Good (F1 i) := g1G _ (fa0 i) _ _
lemma F2G (i) : Good (F2 i) := glc fun _ => ggG _ (fa0 i) _ _
lemma F0d (i x) : HasDerivAt (F0 i) (F1 i x) x := ggd _ _ _ _ _
lemma F1d (i x) : HasDerivAt (F1 i) (F2 i x) x := by
  refine ((((ggd _ _ _ _ x).const_mul _).fun_add ((ggd _ _ _ _ x).const_mul _)).fun_add ((ggd _ _ _ _ x).const_mul _)).congr_deriv ?_
  --> ⊢ ↑(fn i) * g1 (fn i - 1) (fa i) (fb i) (fc i) x + 2 * fb i * g1 (fn i) (fa i) (fb i) (fc i) x + -2 * fa i * g1 (fn i + 1) (fa i) (fb i) (fc i) x = F2 i x
  simp only [F2,lc,sum_range_succ,dc,g1]
  rcases fn i with _|n <;> simp <;> ring_nf
def ch (u : ℕ) := sep (F0 (fi u 0)) (F0 (fi u 1)) (F0 (fi u 2))
lemma chG (u) : Good (ch u) := sepG (F0G _) (F0G _) (F0G _)
lemma chd (u) : Differentiable ℝ (ch u) := by unfold ch sep F0 gg; /-> ⊢ Differentiable ℝ fun x => x.ofLp 0 ^ fn (fi u 0) * Real.exp (-fa (fi u 0) * x.ofLp 0 ^ 2 + 2 * fb (fi u 0) * x.ofLp 0 - fc (fi u 0)) * (x.ofLp 1 ^ fn (fi u 1) * Real.exp (-fa (fi u 1) * x.ofLp 1 ^ 2 + 2 * fb (fi u 1) * x.ofLp 1 - fc (fi u 1))) * ((x.ofLp 2 + 0.279) ^ fn (fi u 2) * Real.exp (-fa (fi u 2) * (x.ofLp 2 + 0.279) ^ 2 + 2 * fb (fi u 2) * (x.ofLp 2 + 0.279) - fc (fi u 2))) -/ fun_prop
lemma chD (u v x) : D v (ch u) x=v 0*sep (F1 (fi u 0)) (F0 (fi u 1)) (F0 (fi u 2)) x+v 1*sep (F0 (fi u 0)) (F1 (fi u 1)) (F0 (fi u 2)) x+v 2*sep (F0 (fi u 0)) (F0 (fi u 1)) (F1 (fi u 2)) x :=
  (sepD (F0d _) (F0d _) (F0d _) v x).eq (chd u x)
lemma chN (u) : Nice (ch u) := ⟨chd u,chG u,fun v => ((((sepG (F1G _) (F0G _) (F0G _)).cm _).add ((sepG (F0G _) (F1G _) (F0G _)).cm _)).add ((sepG (F0G _) (F0G _) (F1G _)).cm _)).to (chD u v)⟩
def Lk (u : ℕ) (k : Fin 3) := sep ((if k=0 then F2 else F0) (fi u 0)) ((if k=1 then F2 else F0) (fi u 1)) ((if k=2 then F2 else F0) (fi u 2))
lemma LkG (u k) : Good (Lk u k) := by apply sepG <;> split_ifs <;> first | exact F0G _ | exact F2G _
def Lc (u : ℕ) := lc univ (fun _ => 1) (Lk u)
lemma LcG (u) : Good (Lc u) := glc (LkG u)
lemma LcK (u) {f} (a : Nice f) : kin ee (ch u) f= -ip (Lc u) f := by
  rw [Lc,ip_lc (LkG u) a.g,← sum_neg_distrib]
  --> ⊢ kin ee (ch u) f = ∑ x, -(1 * ip (Lk u x) f)
  refine sum_congr rfl fun k _ => ?_
  --> k : Fin 3;  x✝ : k ∈ univ  ⊢ ip (D (ee k) (ch u)) (D (ee k) f) = -(1 * ip (Lk u k) f)
  have d x : HD (ee k) (D (ee k) (ch u)) x (Lk u k x) := by
    rw [funext (chD u _)]
    --> ⊢ HD (ee k) (fun x => (ee k).ofLp 0 * sep (F1 (fi u 0)) (F0 (fi u 1)) (F0 (fi u 2)) x + (ee k).ofLp 1 * sep (F0 (fi u 0)) (F1 (fi u 1)) (F0 (fi u 2)) x + (ee k).ofLp 2 * sep (F0 (fi u 0)) (F0 (fi u 1)) (F1 (fi u 2)) x) x (Lk u k x)
    refine ((((sepD (F1d _) (F0d _) (F0d _) _ x).cm _).add ((sepD (F0d _) (F1d _) (F0d _) _ x).cm _)).add ((sepD (F0d _) (F0d _) (F1d _) _ x).cm _)).to ?_
    fin_cases k <;> simp [ee_ap,Lk]
  have i := (LkG u k).mul a.g; have j := ((chN u).p (ee k)).mul (a.p (ee k))
  --> i : Good fun x => Lk u k x * f x;  j : Good fun x => D (ee k) (ch u) x * D (ee k) f x
  have := ibp1 (ee k) (((chN u).p _).mul a.g).i (i.add j).i fun x => (d x).mul (hd _ (a.d x))
  --> this : ∫ (x : Space), Lk u k x * f x + D (ee k) (ch u) x * D (ee k) f x = 0
  rw [integral_add i.i j.i] at this; unfold ip; /-> this : (∫ (a : Space), Lk u k a * f a) + ∫ (a : Space), D (ee k) (ch u) a * D (ee k) f a = 0  ⊢ ∫ (x : Space), D (ee k) (ch u) x * D (ee k) f x = -(1 * ∫ (x : Space), Lk u k x * f x) -/ linarith
def Gx (x g : ℕ) := gg 0 (Numerics.gt g) (gb x g) (gc x g)
def FG (x i g : ℕ) (t : ℝ) := F0 i t*Gx x g t
lemma FGe (x i g) : FG x i g=gg (fn i) (fa i+Numerics.gt g) (fb i+gb x g) (fc i+gc x g) := funext fun _ => ggm ..
lemma FGG (x i g) : Good (FG x i g) := FGe x i g ▸ ggG _ (by linarith [fa0 i,gt0 g]) _ _
lemma ggP (n m) {a d : ℝ} (h : 0< a) (k : 0< d) (b c e f) : ip (gg n a b c) (gg m d e f)=J (n+m) (a+d) (b+e) (c+f) := by
  simp only [ip,ggm,ggI _ (add_pos h k)]
lemma F2P (i) {f} (h : Good f) : ip (F2 i) f=∑ d ∈ range 5, dc i d*ip (gg (fn i+d-2) (fa i) (fb i) (fc i)) f := ip_lc (fun _ => ggG _ (fa0 i) _ _) h
lemma eS1 (i j) : ip (F0 i) (F0 j)=S1 i j := by simp [F0,ggP,fa0,S1,JP]
lemma eT1 (i j) : ip (F2 i) (F0 j)=T1 i j := by rw [F2P _ (F0G _)]; /-> ⊢ ∑ d ∈ range 5, dc i d * ip (gg (fn i + d - 2) (fa i) (fb i) (fc i)) (F0 j) = T1 i j -/ simp [F0,ggP,fa0,T1,JP]
lemma eT1' (i j) : ip (F0 j) (F2 i)=T1 i j := by rw [ipc,eT1]
lemma eTT (i j) : ip (F2 i) (F2 j)=TT i j := by
  rw [F2P _ (F2G _)]; simp only [F2,ip_lc' (fun _ => ggG _ (fa0 j) _ _) (ggG _ (fa0 i) _ _)]; /-> ⊢ ∑ x ∈ range 5, dc i x * ∑ i_1 ∈ range 5, dc j i_1 * ip (gg (fn i + x - 2) (fa i) (fb i) (fc i)) (gg (fn j + i_1 - 2) (fa j) (fb j) (fc j)) = TT i j -/ simp [ggP,fa0,TT,JP]
lemma fg0 (i g) : 0< fa i+Numerics.gt g := by linarith [fa0 i,gt0 g]
lemma eV1 (x i j g) : ip (F0 i) (FG x j g)=V1 x i j g := by simp [F0,FGe,ggP,fa0,fg0,V1,JP,add_assoc]
lemma eK1 (x i j g) : ip (F2 i) (FG x j g)=K1 x i j g := by
  rw [F2P _ (FGG ..)]; refine sum_congr rfl fun d _ => ?_
  --> d : ℕ;  x✝ : d ∈ range 5
  --> ⊢ dc i d * ip (gg (fn i + d - 2) (fa i) (fb i) (fc i)) (FG x j g) = if dc i d = 0 then 0 else dc i d * JP (fn i + d - 2 + fn j) i j (gt g) (gb x g) (gc x g)
  split_ifs with h <;> simp [h,FGe,ggP,fa0,fg0,JP,add_assoc]
def G3 (g : ℕ) := sep (Gx 0 g) (Gx 0 g) (Gx 1 g)
def WP (r : ℕ) := lc (range nG) (ww r) G3
def Wg (u g : ℕ) := sep (FG 0 (fi u 0) g) (FG 0 (fi u 1) g) (FG 1 (fi u 2) g)
lemma WgG (u g) : Good (Wg u g) := sepG (FGG ..) (FGG ..) (FGG ..)
def Wc (r u : ℕ) := lc (range nG) (ww r) (Wg u)
lemma WcG (r u) : Good (Wc r u) := glc (WgG u)
lemma Wce (r u x) : Wc r u x=WP r x*ch u x := by
  simp only [Wc,WP,lc,sum_mul]; /-> ⊢ ∑ i ∈ range nG, ww r i * Wg u i x = ∑ i ∈ range nG, ww r i * G3 i x * ch u x -/ exact sum_congr rfl fun g _ => by simp only [Wg,G3,ch,sep,FG]; /-> g : ℕ;  x✝ : g ∈ range nG  ⊢ ww r g * (F0 (fi u 0) (x.ofLp 0) * Gx 0 g (x.ofLp 0) * (F0 (fi u 1) (x.ofLp 1) * Gx 0 g (x.ofLp 1)) * (F0 (fi u 2) (x.ofLp 2 + 0.279) * Gx 1 g (x.ofLp 2 + 0.279))) = ww r g * (Gx 0 g (x.ofLp 0) * Gx 0 g (x.ofLp 1) * Gx 1 g (x.ofLp 2 + 0.279)) * (F0 (fi u 0) (x.ofLp 0) * F0 (fi u 1) (x.ofLp 1) * F0 (fi u 2) (x.ofLp 2 + 0.279)) -/ ring
def hc (r u : ℕ) (x : Space) := Wc r u x+(-al r)*Lc u x
lemma hcG (r u) : Good (hc r u) := (WcG r u).add ((LcG u).cm _)
def AF (r : ℕ) (f g : Space → ℝ) := al r*kin ee f g+1*pot (WP r) f g
lemma hcP (r u) {f} (a : Good f) : ip (hc r u) f=ip (Wc r u) f+(-al r)*ip (Lc u) f := ip_lin (WcG r u) (LcG u) a _
lemma hcA (r u) {f} (a : Nice f) : AF r (ch u) f=ip (hc r u) f := by
  rw [AF,hcP r u a.g,LcK u a]; simp only [pot,ip,Wce,mul_assoc]; /-> ⊢ (al r * -∫ (x : Space), Lc u x * f x) + 1 * ∫ (x : Space), WP r x * (ch u x * f x) = (∫ (x : Space), WP r x * (ch u x * f x)) + -al r * ∫ (x : Space), Lc u x * f x -/ ring
lemma eSS (u v) : ip (ch u) (ch v)=SS u v := by simp only [ch,sepP,eS1,SS]
lemma eHH (r u v) : ip (hc r u) (ch v)=HH r u v := by
  have : ip (Wc r u) (ch v)=ip (ch u) (Wc r v) := by simp only [ip,Wce]; congr 1; ext; /-> x✝ : Space  ⊢ WP r x✝ * ch u x✝ * ch v x✝ = ch u x✝ * (WP r x✝ * ch v x✝) -/ ring
  rw [hcP r u (chG v),this,Wc,ip_lc' (WgG v) (chG u),Lc,ip_lc (LkG u) (chG v)]
  --> ⊢ ∑ i ∈ range nG, ww r i * ip (ch u) (Wg v i) + -al r * ∑ i, 1 * ip (Lk u i) (ch v) = HH r u v
  simp [Fin.sum_univ_three,Lk,ch,Wg,sepP,eV1,eS1,eT1,HH,sub_eq_add_neg]
lemma eLW (r u v) : ip (Lc u) (Wc r v)=LW r u v := by
  rw [Wc,ip_lc' (WgG v) (LcG u)]; refine sum_congr rfl fun g _ => congrArg _ ?_
  --> g : ℕ;  x✝ : g ∈ range nG
  --> ⊢ ip (Lc u) (Wg v g) = (K1 0 (fi u 0) (fi v 0) g * V1 0 (fi u 1) (fi v 1) g + V1 0 (fi u 0) (fi v 0) g * K1 0 (fi u 1) (fi v 1) g) * V1 1 (fi u 2) (fi v 2) g + V1 0 (fi u 0) (fi v 0) g * V1 0 (fi u 1) (fi v 1) g * K1 1 (fi u 2) (fi v 2) g
  rw [Lc,ip_lc (LkG u) (WgG v g)]; simp [Fin.sum_univ_three,Lk,Wg,sepP,eV1,eK1]; /-> ⊢ … * V1 1 (fi u 2) (fi v 2) g + … * V1 1 (fi u 2) (fi v 2) g = (K1 0 (fi u 0) (fi v 0) g * V1 0 (fi u 1) (fi v 1) g + V1 0 (fi u 0) (fi v 0) g * K1 0 (fi u 1) (fi v 1) g) * V1 1 (fi u 2) (fi v 2) g -/ ring
lemma eLL (u v) : ip (Lc u) (Lc v)=LL u v := by
  rw [Lc,ip_lc (LkG u) (LcG v)]; simp only [Lc,ip_lc' (LkG v) (LkG u _)]
  --> ⊢ ∑ x, 1 * ∑ i, 1 * ip (Lk u x) (Lk v i) = LL u v
  simp [Fin.sum_univ_three,Lk,sepP,eS1,eT1,eT1',eTT,LL]; ring
def PF (i : ℕ) := gg (pn i) (pa i) (pb i) (pc i)
lemma ePF (F : Facts) (u v k x) : F0 (fi u k) x*F0 (fi v k) x=PF (ix u v k) x := by
  obtain ⟨a,b⟩ := F.1 (fi u k) (Nat.mod_lt _ (by decide)) (fi v k) (Nat.mod_lt _ (by decide))
  --> a : pn (pid (fi u k) (fi v k)) = fn (fi u k) + fn (fi v k)
  --> b : da (ra (pid (fi u k) (fi v k))) = da (fi u k) ∧ fz (ra (pid (fi u k) (fi v k))) = fz (fi u k) ∧ da (rb (pid (fi u k) (fi v k))) = da (fi v k) ∧ fz (rb (pid (fi u k) (fi v k))) = fz (fi v k) ∨ da (ra (pid (fi u k) (fi v k))) = da (fi v k) ∧ fz (ra (pid (fi u k) (fi v k))) = fz (fi v k) ∧ da (rb (pid (fi u k) (fi v k))) = da (fi u k) ∧ fz (rb (pid (fi u k) (fi v k))) = fz (fi u k)
  simp only [F0,ggm,PF,ix,a,pa,pb,pc,fa,fb,fc]
  rcases b with ⟨a,b,c,d⟩|⟨a,b,c,d⟩ <;> simp only [a,b,c,d,add_comm]
lemma sum_tri (n) (f : ℕ → ℕ → ℝ) (h : ∀ i j, f i j=f j i) : ∑ i ∈ range n, ∑ j ∈ range n, f i j=∑ i ∈ range n, (2*∑ j ∈ range i, f i j+f i i) := by
  induction n with
  | zero => simp
  | succ n k => rw [sum_range_succ (fun i => 2*_+_),← k]; simp only [sum_range_succ,sum_add_distrib,h _ n]; ring
lemma sum_tri' (n) (w : ℕ → ℝ) (f : ℕ → ℕ → ℝ) (h : ∀ i j, f i j=f j i) : ∑ i ∈ range n, w i*∑ j ∈ range n, w j*f i j=∑ i ∈ range n, w i*(2*∑ j ∈ range i, w j*f i j+w i*f i i) := by
  simp only [mul_sum _ _ (w _)]; rw [sum_tri _ _ fun i j => by rw [h]; ring]
  exact sum_congr rfl fun i _ => by rw [← mul_sum]; ring
lemma ggn (n a c x) : gg n a 0 c (-x)=(-1)^n*gg n a 0 c x := by simp [gg,neg_pow x n,mul_assoc]
lemma V3e (a b c l) : V3 a b c l=VV a 0 l*VV b 0 l*VV c 1 l := by
  unfold V3; split_ifs with h
  --> h : vx a 0 = 1 ∧ vx b 0 = 1 ∧ vx c 1 = 1
  --> ⊢ VT a 0 l * VT b 0 l * VT c 1 l = VV a 0 l * VV b 0 l * VV c 1 l
  · simp only [VT,h,if_true]
  --> h : ¬(vx a 0 = 1 ∧ vx b 0 = 1 ∧ vx c 1 = 1)
  --> ⊢ VV a 0 l * VV b 0 l * VV c 1 l = VV a 0 l * VV b 0 l * VV c 1 l
  · rfl
lemma WMe (w r a b c) : WM w r a b c=W2 r a b c := by
  unfold WM; split_ifs with h; swap; /-> h : ¬(r = 2 ∧ wab w 2 = c ∧ (wab w 0 = a ∧ wab w 1 = b ∨ wab w 0 = b ∧ wab w 1 = a))  ⊢ W2 r a b c = W2 r a b c -/ rfl
  --> h : r = 2 ∧ wab w 2 = c ∧ (wab w 0 = a ∧ wab w 1 = b ∨ wab w 0 = b ∧ wab w 1 = a)
  --> ⊢ WT w = W2 r a b c
  obtain ⟨x,y,⟨p,q⟩|⟨p,q⟩⟩ := h <;> rw [WT,x,y,p,q]
  --> x : r = 2;  y : wab w 2 = c;  p : wab w 0 = b;  q : wab w 1 = a  ⊢ W2 2 b a c = W2 2 a b c
  simp only [W2,V3e,mul_comm (VV b 0 _) (VV a 0 _),or_comm (a := od1 b=1)]
lemma eWW (F : Facts) (r u v) : ip (Wc r u) (Wc r v)=W2 r (ix u v 0) (ix u v 1) (ix u v 2) := by
  have K x k i j : ip (FG x (fi u k) i) (FG x (fi v k) j)=∫ t, PF (ix u v k) t*(Gx x i t*Gx x j t) := by
    simp only [ip,FG,← ePF F]; congr 1; ext; /-> x✝ : ℝ  ⊢ F0 (fi u k) x✝ * Gx x i x✝ * (F0 (fi v k) x✝ * Gx x j x✝) = F0 (fi u k) x✝ * F0 (fi v k) x✝ * (Gx x i x✝ * Gx x j x✝) -/ ring
  have Z a (h : od1 a=1) i j : ∫ t, PF a t*(Gx 0 i t*Gx 0 j t)=0 := by
    have h : pb a=0 ∧ pn a%2=1 := by simpa [od1] using h
    have := integral_neg_eq_self (fun t => PF a t*(Gx 0 i t*Gx 0 j t)) volume
    --> this : ∫ (x : ℝ), PF a (-x) * (Gx 0 i (-x) * Gx 0 j (-x)) = ∫ (x : ℝ), PF a x * (Gx 0 i x * Gx 0 j x)
    simp [PF,Gx,gb,h.1,ggn,(Nat.odd_iff.2 h.2).neg_one_pow,integral_neg] at this ⊢; /-> this : -∫ (a_1 : ℝ), gg (pn a) (pa a) 0 (pc a) a_1 * (gg 0 (gt i) 0 (gc 0 i) a_1 * gg 0 (gt j) 0 (gc 0 j) a_1) = ∫ (x : ℝ), gg (pn a) (pa a) 0 (pc a) x * (gg 0 (gt i) 0 (gc 0 i) x * gg 0 (gt j) 0 (gc 0 j) x)  ⊢ ∫ (t : ℝ), gg (pn a) (pa a) 0 (pc a) t * (gg 0 (gt i) 0 (gc 0 i) t * gg 0 (gt j) 0 (gc 0 j) t) = 0 -/ linarith
  rw [Wc,ip_lc (WgG u) (WcG r v)]; simp only [Wc,ip_lc' (WgG v) (WgG u _)]; simp only [Wg,sepP,K,W2]
  split_ifs with h
  --> h : od1 (ix u v 0) = 1 ∨ od1 (ix u v 1) = 1
  --> ⊢ ∑ x ∈ range nG, ww r x * ∑ x_1 ∈ range nG, ww r x_1 * (((∫ (t : ℝ), PF (ix u v 0) t * (Gx 0 x t * Gx 0 x_1 t)) * ∫ (t : ℝ), PF (ix u v 1) t * (Gx 0 x t * Gx 0 x_1 t)) * ∫ (t : ℝ), PF (ix u v 2) t * (Gx 1 x t * Gx 1 x_1 t)) = 0
  · rcases h with h|h <;> simp [Z _ h]
  --> h : ¬(od1 (ix u v 0) = 1 ∨ od1 (ix u v 1) = 1)
  --> ⊢ ∑ x ∈ range nG, ww r x * ∑ x_1 ∈ range nG, ww r x_1 * (((∫ (t : ℝ), PF (ix u v 0) t * (Gx 0 x t * Gx 0 x_1 t)) * ∫ (t : ℝ), PF (ix u v 1) t * (Gx 0 x t * Gx 0 x_1 t)) * ∫ (t : ℝ), PF (ix u v 2) t * (Gx 1 x t * Gx 1 x_1 t)) = ∑ i ∈ range nG, ww r i * (2 * ∑ j ∈ range i, ww r j * V3 (ix u v 0) (ix u v 1) (ix u v 2) (tri i j) + ww r i * V3 (ix u v 0) (ix u v 1) (ix u v 2) (tri i i))
  rw [sum_tri' _ _ _ fun i j => by simp only [mul_comm (Gx _ i _)]]
  --> ⊢ ∑ i ∈ range nG, ww r i * (2 * ∑ j ∈ range i, ww r j * (((∫ (t : ℝ), PF (ix u v 0) t * (Gx 0 i t * Gx 0 j t)) * ∫ (t : ℝ), PF (ix u v 1) t * (Gx 0 i t * Gx 0 j t)) * ∫ (t : ℝ), PF (ix u v 2) t * (Gx 1 i t * Gx 1 j t)) + ww r i * (((∫ (t : ℝ), PF (ix u v 0) t * (Gx 0 i t * Gx 0 i t)) * ∫ (t : ℝ), PF (ix u v 1) t * (Gx 0 i t * Gx 0 i t)) * ∫ (t : ℝ), PF (ix u v 2) t * (Gx 1 i t * Gx 1 i t))) = …
  refine sum_congr rfl fun i hi => ?_
  --> i : ℕ;  hi : i ∈ range nG  ⊢ (long)
  have V j (h : j< i+1) a x : ∫ t, PF a t*(Gx x i t*Gx x j t)=VV a x (tri i j) := by
    have := F.2.1.2 i (mem_range.1 hi) j h
    --> this : ja (tri i j) = i ∧ jb (tri i j) = j
    simp only [VV,this,PF,Gx,ggm]; /-> ⊢ ∫ (t : ℝ), gg (pn a + (0 + 0)) (pa a + (gt i + gt j)) (pb a + (gb x i + gb x j)) (pc a + (gc x i + gc x j)) t = J (pn a) (pa a + (gt i + gt j)) (pb a + (gb x i + gb x j)) (pc a + (gc x i + gc x j)) -/ exact ggI _ (by linarith [pa0 a,gt0 i,gt0 j]) _ _
  rw [sum_congr rfl fun j hj => by simp only [V j (by grind)]; rfl]; /-> ⊢ ww r i * (2 * ∑ j ∈ range i, ww r j * (VV (ix u v 0) 0 (tri i j) * VV (ix u v 1) 0 (tri i j) * VV (ix u v 2) 1 (tri i j)) + …) = … -/ simp only [V i (by omega),V3e]
lemma eH2 (F : Facts) (r u v) : ip (hc r u) (hc r v)=H2 r u v := by
  rw [hcP r u (hcG r v),ipc,ipc (Lc u),hcP r v (WcG r u),hcP r v (LcG u),ipc (Wc r v),ipc (Wc r v),ipc _ (Lc u),eWW F,eLW,eLW,eLL,H2,WMe]; /-> ⊢ W2 r (ix u v 0) (ix u v 1) (ix u v 2) + -al r * LW r v u + -al r * (LW r u v + -al r * LL u v) = W2 r (ix u v 0) (ix u v 1) (ix u v 2) - al r * (LW r u v + LW r v u) + al r ^ 2 * LL u v -/ ring
-- orbitals
def ps (p : ℕ) := lc (range M) (C0 p) ch
lemma psG (p) : Good (ps p) := glc chG
def ph (p : ℕ) := lc (range M) (CC p) ch
lemma phN (p) : Nice (ph p) := nlc chN
lemma phG (p) : Good (ph p) := glc chG
lemma lclc {E} (s t : Finset ℕ) (a : ℕ → ℝ) (b : ℕ → ℕ → ℝ) (f : ℕ → E → ℝ) : lc s a (fun i => lc t (b i) f)=lc t (fun j => ∑ i ∈ s, a i*b i j) f := by
  ext x; simp only [lc,mul_sum,sum_mul,mul_assoc]; /-> x : E  ⊢ ∑ i ∈ s, ∑ i_1 ∈ t, a i * (b i i_1 * f i_1 x) = ∑ x_1 ∈ t, ∑ x_2 ∈ s, a x_2 * (b x_2 x_1 * f x_1 x) -/ exact sum_comm
lemma eS0 (p q) : ip (ps p) (ps q)=S0 p q := by
  rw [ps,ip_lc chG (psG q)]; /-> ⊢ ∑ i ∈ range M, C0 p i * ip (ch i) (ps q) = S0 p q -/ simp only [ps,ip_lc' chG (chG _),eSS,S0,SC]
lemma eOO (p v) : ip (ph p) (ch v)=OO p v := by simp only [ph,ip_lc chG (chG _),eSS,OO]
lemma phON (F : Facts) : ∀ p < M, ∀ q < M, ip (ph p) (ph q)=if p=q then 1 else 0 := by
  have e p : ph p=lc (range M) (fun q => Numerics.GT p (M+1+q)) ps := (lclc ..).symm
  suffices K : ∀ n ≤ M, ∀ p< n, ∀ q< n, ip (ph p) (ph q)=if p=q then 1 else 0 from K M le_rfl
  intro n; induction n with
  --> ⊢ 0 ≤ M → ∀ p < 0, ∀ q < 0, ip (ph p) (ph q) = if p = q then 1 else 0
  | zero => simp
  | succ n ih =>
    --> n : ℕ;  ih : n ≤ M → ∀ p < n, ∀ q < n, ip (ph p) (ph q) = if p = q then 1 else 0
    --> ⊢ n + 1 ≤ M → ∀ p < n + 1, ∀ q < n + 1, ip (ph p) (ph q) = if p = q then 1 else 0
    intro hn
    --> hn : n + 1 ≤ M
    replace ih := ih (by omega)
    --> ih : ∀ p < n, ∀ q < n, ip (ph p) (ph q) = if p = q then 1 else 0
    have pos := F.2.2.2.2.2.2.2.2.1 n hn
    --> pos : 0 < GT n M
    have r j (h : j< n) : ip (ph j) (ps n)=Numerics.GT n j := by
      rw [Numerics.GT,if_pos (by omega),if_pos h,e,ip_lc psG (psG _)]; /-> ⊢ ∑ i ∈ range M, GT j (M + 1 + i) * ip (ps i) (ps n) = ∑ u ∈ range M, GT j (M + 1 + u) * S0 u n -/ simp only [eS0]
    have s : Numerics.GT n M=√(S0 n n-∑ j ∈ range n, Numerics.GT n j^2) := by
      rw [Numerics.GT,if_neg (by omega),if_pos rfl]; congr 2
      --> ⊢ ∑ j ∈ range M, GT n j ^ 2 = ∑ j ∈ range n, GT n j ^ 2
      refine (sum_subset (range_mono (by omega)) fun j a b => ?_).symm
      --> j : ℕ;  a : j ∈ range M;  b : j ∉ range n  ⊢ GT n j ^ 2 = 0
      rw [Numerics.GT,if_pos (mem_range.1 a),if_neg (by simpa using b)]; /-> ⊢ 0 ^ 2 = 0 -/ simp
    have s2 := Real.sq_sqrt (Real.sqrt_pos.1 (s ▸ pos)).le; rw [← s] at s2
    --> s2 : GT n M ^ 2 = S0 n n - ∑ j ∈ range n, GT n j ^ 2
    have c q : Numerics.GT n M*Numerics.GT n (M+1+q)=(if q=n then 1 else 0)-∑ j ∈ range n, Numerics.GT n j*Numerics.GT j (M+1+q) := by
      rw [Numerics.GT.eq_1 n (M+1+q),if_neg (by omega),if_neg (by omega),mul_div_cancel₀ _ pos.ne',sum_congr rfl fun j h => if_pos (by grind)]; /-> ⊢ (if M + 1 + q = M + 1 + n then 1 else 0) - … = (if q = n then 1 else 0) - ∑ j ∈ range n, GT n j * GT j (M + 1 + q) -/ simp
    have k {f} (g : Good f) : Numerics.GT n M*ip (ph n) f=ip (ps n) f-∑ j ∈ range n, Numerics.GT n j*ip (ph j) f := by
      simp only [e,ip_lc psG g,mul_sum,← mul_assoc,c,sub_mul,sum_sub_distrib,sum_mul]
      --> ⊢ ∑ x ∈ range M, (if x = n then 1 else 0) * ip (ps x) f - ∑ x ∈ range M, ∑ i ∈ range n, GT n i * GT i (M + 1 + x) * ip (ps x) f = ip (ps n) f - ∑ x ∈ range n, ∑ x_1 ∈ range M, GT n x * GT x (M + 1 + x_1) * ip (ps x_1) f
      rw [sum_comm]; /-> ⊢ … - ∑ y ∈ range n, ∑ x ∈ range M, GT n y * GT y (M + 1 + x) * ip (ps x) f = … -/ simp [show n < M from hn]
    have o q (h : q< n) : ip (ph n) (ph q)=0 := by
      have := k (phG q)
      --> this : GT n M * ip (ph n) (ph q) = ip (ps n) (ph q) - ∑ j ∈ range n, GT n j * ip (ph j) (ph q)
      rw [ipc (ps n),r q h,sum_congr rfl fun j hj => by rw [ih j (mem_range.1 hj) q h]] at this
      --> this : GT n M * ip (ph n) (ph q) = GT n q - ∑ j ∈ range n, GT n j * if j = q then 1 else 0
      simpa [h,pos.ne'] using this
    have u : ip (ph n) (ph n)=1 := by
      have a := k (phG n); have b := k (psG n)
      --> a : GT n M * ip (ph n) (ph n) = ip (ps n) (ph n) - ∑ j ∈ range n, GT n j * ip (ph j) (ph n)
      --> b : GT n M * ip (ph n) (ps n) = ip (ps n) (ps n) - ∑ j ∈ range n, GT n j * ip (ph j) (ps n)
      rw [sum_eq_zero fun j hj => by rw [ipc,o j (mem_range.1 hj),mul_zero],ipc (ps n)] at a
      --> a : GT n M * ip (ph n) (ph n) = ip (ph n) (ps n) - 0
      rw [sum_congr rfl fun j hj => by rw [r j (mem_range.1 hj),← sq],eS0,← s2] at b
      --> b : GT n M * ip (ph n) (ps n) = GT n M ^ 2
      apply mul_left_cancel₀ (pow_ne_zero 2 pos.ne'); /-> ⊢ GT n M ^ 2 * ip (ph n) (ph n) = GT n M ^ 2 * 1 -/ linear_combination Numerics.GT n M*a+b
    intro p hp q hq
    --> p : ℕ;  hp : p < n + 1;  q : ℕ;  hq : q < n + 1
    rcases Nat.lt_succ_iff_lt_or_eq.1 hp with a|a <;> rcases Nat.lt_succ_iff_lt_or_eq.1 hq with b|b
    --> a : p < n;  b : q < n
    · exact ih p a q b
    --> a : p < n;  b : q = n
    · rw [b,ipc,o p a,if_neg a.ne]
    --> a : p = n;  b : q < n
    · rw [a,o q b,if_neg b.ne']
    --> a : p = n;  b : q = n
    · simp [a,b,u]
lemma chE (F : Facts) {u} (h : u < M) : ch u=lc (range M) (fun p => OO p u) ph := by
  have a : (Matrix.of fun p v : Fin M => CC p v)*(Matrix.of fun v p : Fin M => OO p v)=1 := by
    ext p q
    --> p q : Fin M  ⊢ ((Matrix.of fun p v => CC ↑p ↑v) * Matrix.of fun v p => OO ↑p ↑v) p q = 1 p q
    have := phON F p p.2 q q.2
    --> this : ip (ph ↑p) (ph ↑q) = if ↑p = ↑q then 1 else 0
    rw [ipc,ph.eq_1 p,ip_lc' chG (phG _),sum_range] at this
    --> this : ∑ i, CC ↑p ↑i * ip (ph ↑q) (ch ↑i) = if ↑p = ↑q then 1 else 0
    simpa [Matrix.mul_apply,Matrix.one_apply,Fin.ext_iff,eOO] using this
  have b v (k : v < M) : ∑ p ∈ range M, OO p u*CC p v=if u=v then 1 else 0 := by
    simpa [Matrix.mul_apply,Matrix.one_apply,sum_range] using Matrix.ext_iff.2 (mul_eq_one_comm.1 a) ⟨u,h⟩ ⟨v,k⟩
  unfold ph; rw [lclc]; ext x
  --> x : Space  ⊢ ch u x = lc (range M) (fun j => ∑ i ∈ range M, OO i u * CC i j) ch x
  rw [lc,sum_congr rfl fun v k => by rw [b v (mem_range.1 k)]]; /-> ⊢ ch u x = ∑ v ∈ range M, (if u = v then 1 else 0) * ch v x -/ simp [h]
end
section
open Numerics
lemma cover (g : ℕ → ℝ) (N) (r) : r< g 0 ∨ g N ≤ r ∨ ∃ i< N, g i ≤ r ∧ r ≤ g (i+1) := by
  induction N with
  | zero => grind
  | succ n k => grind
lemma gr0 {r : ℝ} (k : 0< r) (h i) : 0< gr r h i := by unfold gr; /-> ⊢ 0 < r * Real.exp (h * ↑i) -/ positivity
lemma grz (r h) : gr r h 0=r := by simp [gr]
lemma GSa (o n) {r s : ℝ} (a : 0 ≤ r) (b : r ≤ s) : GS o n s ≤ GS o n r := by
  have := a.trans b
  --> this : 0 ≤ s
  unfold GS gw Numerics.gt; /-> ⊢ ∑ j ∈ range n, |dgw (o + j)| * Real.exp (-(|dgt (o + j)| * s * s)) ≤ ∑ j ∈ range n, |dgw (o + j)| * Real.exp (-(|dgt (o + j)| * r * r)) -/ gcongr
lemma GS0 (o n r) : 0 ≤ GS o n r := by unfold GS gw; /-> ⊢ 0 ≤ ∑ j ∈ range n, |dgw (o + j)| * Real.exp (-(gt (o + j) * r * r)) -/ positivity
lemma GLe (o n r) : GLO o n (r^2) ≤ GS o n r := sum_le_sum fun j _ => by
  --> ⊢ (if gt (o + j) * r ^ 2 < 23 then gw (o + j) * Real.exp (-(gt (o + j) * r ^ 2)) else 0) ≤ gw (o + j) * Real.exp (-(gt (o + j) * r * r))
  split_ifs
  --> h✝ : gt (o + j) * r ^ 2 < 23
  --> ⊢ gw (o + j) * Real.exp (-(gt (o + j) * r ^ 2)) ≤ gw (o + j) * Real.exp (-(gt (o + j) * r * r))
  · rw [sq,mul_assoc]
  --> h✝ : ¬gt (o + j) * r ^ 2 < 23  ⊢ 0 ≤ gw (o + j) * Real.exp (-(gt (o + j) * r * r))
  · unfold gw; /-> ⊢ 0 ≤ |dgw (o + j)| * Real.exp (-(gt (o + j) * r * r)) -/ positivity
lemma GSl {o n N : ℕ} {d h : ℝ} (hd : 0< d) (hn : 0< n) (z : Numerics.gt o=0) (F : (∀ i< N, 1/gr d h i-d/gr d h (i+1)^2 ≤ GLO o n (gr d h (i+1)^2)) ∧ 1/gr d h N ≤ gw o) {r} (hr : 0 ≤ r) : 1/r ≤ GS o n r+d*(1/r^2) := by
  rcases hr.eq_or_lt with rfl|p
  --> hr : 0 ≤ 0  ⊢ 1 / 0 ≤ GS o n 0 + d * (1 / 0 ^ 2)
  · simp [GS0]
  --> p : 0 < r
  rcases cover (gr d h) N r with a|a|⟨i,hi,a,b⟩
  --> a : r < gr d h 0
  · rw [grz] at a; refine le_add_of_nonneg_of_le (GS0 ..) ?_; field_simp; /-> a : r < d  ⊢ r ≤ d -/ exact a.le
  --> a : gr d h N ≤ r
  · refine le_add_of_le_of_nonneg ((one_div_le_one_div_of_le (gr0 hd ..) a).trans (F.2.trans ?_)) (by positivity)
    --> ⊢ gw o ≤ GS o n r
    refine le_trans ?_ (single_le_sum (fun _ _ => by unfold gw; positivity) (mem_range.2 hn)); /-> ⊢ gw o ≤ gw (o + 0) * Real.exp (-(gt (o + 0) * r * r)) -/ simp [z]
  --> i : ℕ;  hi : i < N;  a : gr d h i ≤ r;  b : r ≤ gr d h (i + 1)
  · have : d/gr d h (i+1)^2 ≤ d*(1/r^2) := by rw [mul_one_div]; /-> ⊢ d / gr d h (i + 1) ^ 2 ≤ d / r ^ 2 -/ gcongr
    linarith [F.1 i hi,GSa o n hr b,GLe o n (gr d h (i+1)),one_div_le_one_div_of_le (gr0 hd ..) a]
lemma GSu {o n N : ℕ} {d h c : ℝ} (hd : 0< d) (hc : 0 ≤ c) (F : (∀ i< N, GS o n (gr d h i) ≤ 1.001/gr d h (i+1)+c) ∧ GS o n 0 ≤ 1/d ∧ GS o n (gr d h N) ≤ c) {r} (p : 0< r) : GS o n r ≤ c+1.001*(1/r) := by
  have := one_div_pos.2 p
  --> this : 0 < 1 / r
  rcases cover (gr d h) N r with a|a|⟨i,hi,a,b⟩
  --> a : r < gr d h 0
  · rw [grz] at a; /-> a : r < d -/ linarith [F.2.1,GSa o n le_rfl p.le,one_div_le_one_div_of_le p a.le]
  --> a : gr d h N ≤ r
  · linarith [F.2.2,GSa o n (gr0 hd ..).le a]
  --> i : ℕ;  hi : i < N;  a : gr d h i ≤ r;  b : r ≤ gr d h (i + 1)
  · linear_combination F.1 i hi+GSa o n (gr0 hd ..).le a+1.001*one_div_le_one_div_of_le p b
def GV (o n : ℕ) (a x : Space) := GS o n ‖x-a‖
lemma GVw (o n a) : Wt (GV o n a) := wtb (by unfold GV GS; fun_prop) ⟨_,fun x => (abs_of_nonneg (GS0 ..)).trans_le (GSa o n le_rfl (norm_nonneg _))⟩
lemma ax1 (a : Space) : Ax (fun x => x-a) ee := ⟨by fun_prop,fun _ _ _ => by abel⟩
lemma couw (a) : Wt (cou a) := (ax1 a).wt
lemma WPe (F : Facts) (r) : WP r=fun x => (if r=0 then 3.59 else if r=1 then 1.65 else 5.53)+(-if r=1 then 0 else 11)*GV 0 nA cA x+(-if r=0 then 0 else 3)*GV nA nB cB x := by
  ext x
  --> x : Space
  --> ⊢ WP r x = (if r = 0 then 3.59 else if r = 1 then 1.65 else 5.53) + (-if r = 1 then 0 else 11) * GV 0 nA cA x + (-if r = 0 then 0 else 3) * GV nA nB cB x
  have g j : G3 j x=Real.exp (-(Numerics.gt j*‖x-(if nA ≤ j then cB else cA)‖*‖x-(if nA ≤ j then cB else cA)‖)) := by
    rw [mul_assoc,← sq,nsq]; simp only [G3,sep,Gx,gg,pow_zero,one_mul,← Real.exp_add]; congr 1
    --> ⊢ -gt j * x.ofLp 0 ^ 2 + 2 * gb 0 j * x.ofLp 0 - gc 0 j + (-gt j * x.ofLp 1 ^ 2 + 2 * gb 0 j * x.ofLp 1 - gc 0 j) + (-gt j * (x.ofLp 2 + 0.279) ^ 2 + 2 * gb 1 j * (x.ofLp 2 + 0.279) - gc 1 j) = -(gt j * ((x - if nA ≤ j then cB else cA).ofLp 0 ^ 2 + (x - if nA ≤ j then cB else cA).ofLp 1 ^ 2 + (x - if nA ≤ j then cB else cA).ofLp 2 ^ 2))
    split_ifs with h <;> simp [gb,gc,h,cA,cB] <;> ring
  simp only [WP,lc,ww,sub_mul,sum_sub_distrib,ite_zero_mul,sum_ite_eq',show 0 ∈ range nG from mem_range.2 (by decide),if_true]
  --> ⊢ … * G3 0 x - ∑ x_1 ∈ range nG, (if x_1 < nA then if r = 1 then 0 else 11 else if r = 0 then 0 else 3) * gw x_1 * G3 x_1 x = (if r = 0 then 3.59 else if r = 1 then 1.65 else 5.53) + … + …
  rw [F.2.2.1.2,sum_range_add,g 0,F.2.1.1]
  --> ⊢ … * Real.exp (-(0 * ‖x - if nA ≤ 0 then cB else cA‖ * ‖x - if nA ≤ 0 then cB else cA‖)) - (∑ x_1 ∈ range nA, … + ∑ x_1 ∈ range nB, (if nA + x_1 < nA then if r = 1 then 0 else 11 else if r = 0 then 0 else 3) * gw (nA + x_1) * G3 (nA + x_1) x) = …
  simp only [neg_mul,← sub_eq_add_neg,sub_sub]
  --> ⊢ … = … - ((if r = 1 then 0 else 11) * GV 0 nA cA x + (if r = 0 then 0 else 3) * GV nA nB cB x)
  simp only [GV,GS,mul_sum,zero_mul,neg_zero,Real.exp_zero,mul_one]
  --> ⊢ … - … = … - (∑ i ∈ range nA, (if r = 1 then 0 else 11) * (gw (0 + i) * Real.exp (-(gt (0 + i) * ‖x - cA‖ * ‖x - cA‖))) + ∑ i ∈ range nB, (if r = 0 then 0 else 3) * (gw (nA + i) * Real.exp (-(gt (nA + i) * ‖x - cB‖ * ‖x - cB‖))))
  refine congrArg _ (congrArg₂ (fun a b : ℝ => a+b) (sum_congr rfl fun j h => ?_) (sum_congr rfl fun j h => ?_))
  --> j : ℕ;  h : j ∈ range nA
  --> ⊢ (if j < nA then if r = 1 then 0 else 11 else if r = 0 then 0 else 3) * gw j * G3 j x = (if r = 1 then 0 else 11) * (gw (0 + j) * Real.exp (-(gt (0 + j) * ‖x - cA‖ * ‖x - cA‖)))
  · have := mem_range.1 h; /-> this : j < nA -/ simp only [g,this,this.not_ge,if_true,if_false,zero_add,mul_assoc]
  --> j : ℕ;  h : j ∈ range nB
  --> ⊢ (if nA + j < nA then if r = 1 then 0 else 11 else if r = 0 then 0 else 3) * gw (nA + j) * G3 (nA + j) x = (if r = 0 then 0 else 3) * (gw (nA + j) * Real.exp (-(gt (nA + j) * ‖x - cB‖ * ‖x - cB‖)))
  · simp only [g,Nat.le_add_right,(Nat.le_add_right nA j).not_gt,if_true,if_false,mul_assoc]
lemma bilA (F : Facts) (r) : Bil (AF r) := (bilK ee).comb (bilP (by rw [WPe F]; exact ((wtc _).lin (GVw _ _ _) _).lin (GVw _ _ _) _)) _ _
lemma AFe (F : Facts) (r) {u} (a : Nice u) : AF r u u=al r*kin ee u u+((if r=0 then 3.59 else if r=1 then 1.65 else 5.53)*ip u u+(-if r=1 then 0 else 11)*pot (GV 0 nA cA) u u+(-if r=0 then 0 else 3)*pot (GV nA nB cB) u u) := by
  rw [AF,WPe F,pot_lin ((wtc _).lin (GVw _ _ _) _) (GVw _ _ _) a a,pot_lin (wtc _) (GVw _ _ _) a a,potc,one_mul]
lemma GVu {o n c} (h : ∀ {r}, 0< r → GS o n r ≤ c+1.001*(1/r)) (p) {u} (a : Nice u) : pot (GV o n p) u u ≤ c*ip u u+1.001*pot (cou p) u u := by
  rw [← potc,← pot_lin (wtc _) (couw p) a a]
  --> ⊢ pot (GV o n p) u u ≤ pot (fun x => c + 1.001 * cou p x) u u
  refine pot_mono (GVw _ _ _) ((wtc _).lin (couw p) _) a ?_
  --> ⊢ ∀ᵐ (x : Space), GV o n p x ≤ c + 1.001 * cou p x
  filter_upwards [show ∀ᵐ x : Space, x ≠ p by simp [ae_iff]] with x n
  --> h : ∀ {r : ℝ}, 0 < r → GS o n✝ r ≤ c + 1.001 * (1 / r);  x : Space;  n : x ≠ p
  --> ⊢ GV o n✝ p x ≤ c + 1.001 * cou p x
  exact h (norm_pos_iff.2 (sub_ne_zero.2 n))
def qf (n : ℕ) (A : ℕ → ℕ → ℝ) (x : ℕ → ℝ) := ∑ i ∈ range n, x i*∑ j ∈ range n, x j*A i j
lemma psdq {n A} (h : psd n A) (x) : 0 ≤ qf n A x := (h x).trans_eq (by simp only [qf,mul_sum,mul_assoc,mul_comm (A _ _)])
lemma qsub (n) (A B : ℕ → ℕ → ℝ) (x) : qf n (fun i j => A i j-B i j) x=qf n A x-qf n B x := by simp [qf,mul_sub]
lemma qadd (n) (A B : ℕ → ℕ → ℝ) (x) : qf n (fun i j => A i j+B i j) x=qf n A x+qf n B x := by simp [qf,mul_add,sum_add_distrib]
lemma qneg (n) (A : ℕ → ℕ → ℝ) (x) : qf n (fun i j => -A i j) x= -qf n A x := by simp [qf]
lemma qcm (n) (c : ℝ) (A : ℕ → ℕ → ℝ) (x) : qf n (fun i j => c*A i j) x=c*qf n A x := by simp only [qf,mul_sum,mul_left_comm _ c]
lemma qdiag (n) (d : ℕ → ℝ) (x) : qf n (fun i j => if i=j then d i else 0) x=∑ i ∈ range n, d i*x i^2 := sum_congr rfl fun i h => by simp [h]; ring
lemma qsum (n) (s : Finset ℕ) (A : ℕ → ℕ → ℕ → ℝ) (x) : qf n (fun i j => ∑ k ∈ s, A k i j) x=∑ k ∈ s, qf n (A k) x := by
  simp only [qf,mul_sum,sum_comm (t:=s)]
lemma qmul (n) (a b : ℕ → ℝ) (x) : qf n (fun i j => a i*b j) x=(∑ i ∈ range n, x i*a i)*∑ i ∈ range n, x i*b i := by
  simp only [qf,sum_mul_sum]; simp only [mul_sum]; /-> ⊢ ∑ x_1 ∈ range n, ∑ i ∈ range n, x x_1 * (x i * (a x_1 * b i)) = ∑ i ∈ range n, ∑ j ∈ range n, x i * a i * (x j * b j) -/ exact sum_congr rfl fun _ _ => sum_congr rfl fun _ _ => by ring
lemma sswap (s t : Finset ℕ) (a b : ℕ → ℝ) (A : ℕ → ℕ → ℝ) : ∑ i ∈ s, a i*∑ j ∈ t, b j*A i j=∑ j ∈ t, b j*∑ i ∈ s, a i*A i j := by
  simp only [mul_sum]; rw [sum_comm]; simp only [mul_left_comm]
lemma lehm {B : (Space → ℝ) → (Space → ℝ) → ℝ} (b : Bil B) {κ : ℝ} (hk : 0<κ) (n a m) (hm : (Idx n).card ≤ m)
    (H : ∀ u, Nice u → 2*κ*(n+1)*pot (cou a) u u ≤ kin ee u u+κ^2*ip u u → 0 ≤ B u u)
    (x : ℕ → Space → ℝ) (hx : ∀ i, Nice (x i)) (P : psd m fun i j => -B (x i) (x j)-if i=j then 1 else 0) {u} (hu : Nice u) : 0 ≤ B u u+∑ i ∈ range m, B (x i) u^2 := by
  obtain ⟨c,c0,k⟩ := hyd hk n a (ι := Option (Fin m)) (by simp; omega) (fun i => i.elim u (x ·)) (by rintro (_|i); /-> ⊢ Nice (none.elim u fun x_1 => x ↑x_1) -/ exacts [hu,hx i])
  --> c : Option (Fin m) → ℝ;  c0 : c ≠ 0
  --> k : ∀ (u_1 : Space → ℝ), (u_1 = lc univ c fun i => i.elim u fun x_1 => x ↑x_1) → 2 * κ * (↑n + 1) * pot (cou a) u_1 u_1 ≤ kin ee u_1 u_1 + κ ^ 2 * ip u_1 u_1
  let d i := if h : i< m then c (some ⟨i,h⟩) else 0
  have v : Nice (lc (range m) d x) := nlc hx
  have := H _ (v.lin hu (c none)) (k _ (by ext; /-> ⊢ lc (range m) d x x✝ + c none * u x✝ = lc univ c (fun i => i.elim u fun x_1 => x ↑x_1) x✝ -/ simp [lc,sum_range,d,add_comm]))
  --> this : 0 ≤ B (fun x_1 => lc (range m) d x x_1 + c none * u x_1) fun x_1 => lc (range m) d x x_1 + c none * u x_1
  rw [b.sq v hu,b.sum hx v,b.sum hx hu] at this; simp only [b.sum' hx (hx _)] at this
  --> this : 0 ≤ ∑ x_1 ∈ range m, d x_1 * ∑ i ∈ range m, d i * B (x x_1) (x i) + 2 * c none * ∑ i ∈ range m, d i * B (x i) u + c none ^ 2 * B u u
  have p := psdq P d; rw [qsub,qneg,qdiag,qf] at p; simp only [one_mul] at p
  --> p : 0 ≤ -∑ i ∈ range m, d i * ∑ j ∈ range m, d j * B (x i) (x j) - ∑ x ∈ range m, d x ^ 2
  by_cases z : c none=0
  --> z : c none = 0
  · exfalso; apply c0; ext (_|i); /-> ⊢ c none = 0 none -/ exact z
    --> i : Fin m  ⊢ c (some i) = 0 (some i)
    have : ∑ i ∈ range m, d i^2=0 := le_antisymm (by rw [z] at this; linarith) (by positivity)
    simpa [d] using (sum_eq_zero_iff_of_nonneg fun _ _ => sq_nonneg _).1 this i (by simp)
  --> z : ¬c none = 0
  have s : 2*c none*∑ i ∈ range m, d i*B (x i) u ≤ ∑ i ∈ range m, d i^2+c none^2*∑ i ∈ range m, B (x i) u^2 := by
    simp only [mul_sum,← sum_add_distrib]; /-> ⊢ ∑ i ∈ range m, 2 * c none * (d i * B (x i) u) ≤ ∑ x_1 ∈ range m, (d x_1 ^ 2 + c none ^ 2 * B (x x_1) u ^ 2) -/ exact sum_le_sum fun i _ => by nlinarith [sq_nonneg (d i-c none*B (x i) u)]
  exact nonneg_of_mul_nonneg_right (a := c none^2) (by linarith) (by positivity)
def iq (f g : Space → ℝ) := ip f g-∑ p ∈ range M, ip (ph p) f*ip (ph p) g
lemma iq0 (F : Facts) {f} (a : Good f) : 0 ≤ iq f f := by
  have b : Good (lc (range M) (fun p => ip (ph p) f) ph) := glc phG
  have c := a.add (b.cm (-1))
  --> c : Good fun x => f x + -1 * lc (range M) (fun p => ip (ph p) f) ph x
  have := ip0 fun x => f x+(-1)*lc (range M) (fun p => ip (ph p) f) ph x
  --> this : 0 ≤ ip (fun x => f x + -1 * lc (range M) (fun p => ip (ph p) f) ph x) fun x => f x + -1 * lc (range M) (fun p => ip (ph p) f) ph x
  rw [ip_lin a b c,ip_lc phG c,sum_eq_zero,ipc,ip_lin a b a,ip_lc phG a] at this
  --> this : 0 ≤ ip f f + -1 * ∑ i ∈ range M, ip (ph i) f * ip (ph i) f + -1 * 0
  · unfold iq; /-> ⊢ 0 ≤ ip f f - ∑ p ∈ range M, ip (ph p) f * ip (ph p) f -/ linarith
  --> this : 0 ≤ (ip f …) + -1 * ∑ i ∈ range M, ip (ph i) f * ip (ph i) fun x => f x + -1 * lc (range M) (fun p => ip (ph p) f) ph x
  --> ⊢ ∀ x ∈ range M, (ip (ph x) f * ip (ph x) fun x => f x + -1 * lc (range M) (fun p => ip (ph p) f) ph x) = 0
  intro p hp
  --> p : ℕ;  hp : p ∈ range M
  --> ⊢ (ip (ph p) f * ip (ph p) fun x => f x + -1 * lc (range M) (fun p => ip (ph p) f) ph x) = 0
  rw [mul_eq_zero]; right
  --> ⊢ (ip (ph p) fun x => f x + -1 * lc (range M) (fun p => ip (ph p) f) ph x) = 0
  rw [ipc,ip_lin a b (phG p),ip_lc phG (phG p),sum_congr rfl fun q hq => by rw [phON F q (mem_range.1 hq) p (mem_range.1 hp)]]
  --> ⊢ (ip f (ph p) + -1 * ∑ q ∈ range M, ip (ph q) f * if q = p then 1 else 0) = 0
  simp [hp,ipc f]
lemma iqs (F : Facts) {f g} (a : Good f) (b : Good g) (c : ℝ) : 0 ≤ iq f f+2*c*iq f g+c^2*iq g g := by
  refine (iq0 F (a.add (b.cm c))).trans_eq ?_
  --> ⊢ (iq (fun x => f x + c * g x) fun x => f x + c * g x) = iq f f + 2 * c * iq f g + c ^ 2 * iq g g
  have k {h} (k : Good h) : ip h (fun x => f x+c*g x)=ip h f+c*ip h g := by simp only [ipc h,ip_lin a b k]
  unfold iq; rw [ip_lin a b (a.add (b.cm c))]; simp only [k a,k b,k (phG _),ipc g f]
  --> ⊢ ip f f + c * ip f g + c * (ip f g + c * ip g g) - ∑ x ∈ range M, (ip (ph x) f + c * ip (ph x) g) * (ip (ph x) f + c * ip (ph x) g) = ip f f - ∑ p ∈ range M, ip (ph p) f * ip (ph p) f + 2 * c * (ip f g - ∑ p ∈ range M, ip (ph p) f * ip (ph p) g) + c ^ 2 * (ip g g - ∑ p ∈ range M, ip (ph p) g * ip (ph p) g)
  simp only [show ∀ x y : ℝ, (x+c*y)*(x+c*y)=x*x+2*c*(x*y)+c^2*(y*y) from fun _ _ => by ring,sum_add_distrib,← mul_sum]; /-> ⊢ … - (∑ x ∈ range M, ip (ph x) f * ip (ph x) f + 2 * c * ∑ i ∈ range M, ip (ph i) f * ip (ph i) g + c ^ 2 * ∑ i ∈ range M, ip (ph i) g * ip (ph i) g) = … -/ ring
lemma ipsplit (F : Facts) {f g} (a : Good f) (b : Good g) : ip f g^2 ≤ 2*(∑ p ∈ range M, ip (ph p) f*ip (ph p) g)^2+2*ip g g*iq f f := by
  have d := discrim_le_zero (a := iq g g) (b := 2*iq f g) (c := iq f f) fun c => by linarith [iqs F a b c]
  --> d : discrim (iq g g) (2 * iq f g) (iq f f) ≤ 0
  have l : iq g g ≤ ip g g := sub_le_self _ (sum_nonneg fun _ _ => mul_self_nonneg _)
  rw [discrim,iq.eq_1 f g] at d
  --> d : (2 * (ip f g - ∑ p ∈ range M, ip (ph p) f * ip (ph p) g)) ^ 2 - 4 * iq g g * iq f f ≤ 0
  nlinarith [mul_le_mul_of_nonneg_right l (iq0 F a),sq_nonneg (ip f g-2*∑ p ∈ range M, ip (ph p) f*ip (ph p) g)]
lemma mxmn (f : ℕ → ℕ → ℝ) (h : ∀ i j, f i j=f j i) (i j) : f (max i j) (min i j)=f i j := by
  rcases le_total i j with k|k <;> simp [k,h j i]
lemma skz (x y : ℝ) : (if x=0 then 0 else x*y)=x*y := by split_ifs with h <;> simp [h]
lemma HHs (F : Facts) (r u v) : HH r u v=HH r v u := by rw [← eHH,← eHH,← hcA _ _ (chN _),← hcA _ _ (chN _),(bilA F r).s]
def xx0 (i : ℕ) := lc (range n0) (X0 i) fun u => ch (o0+u)
def hx0 (i : ℕ) := lc (range n0) (X0 i) fun u => hc 0 (o0+u)
lemma xN0 (i) : Nice (xx0 i) := nlc fun _ => chN _
lemma hG0 (i) : Good (hx0 i) := glc fun _ => hcG _ _
lemma xA0 (F : Facts) (i) {u} (a : Nice u) : AF 0 (xx0 i) u=ip (hx0 i) u := by
  simp only [xx0,hx0,(bilA F 0).sum (fun _ => chN _) a,ip_lc (fun _ => hcG _ _) a.g,hcA _ _ a]
lemma eXH0 (F : Facts) (i j) : AF 0 (xx0 i) (xx0 j)=XH0 i j := by
  rw [xA0 F i (xN0 j),hx0,ip_lc (fun _ => hcG _ _) (xN0 j).g]
  --> ⊢ ∑ i_1 ∈ range n0, X0 i i_1 * ip (hc 0 (o0 + i_1)) (xx0 j) = XH0 i j
  simp only [xx0,ip_lc' (fun _ => chG _) (hcG _ _),eHH,XH0,Hf0,Hd0,Ha0,skz,min_le_max,if_true,mxmn (fun u v => HH 0 (o0+u) (o0+v)) fun _ _ => HHs F ..]
lemma ePH0 (i p) : ip (ph p) (hx0 i)=PH0 i p := by
  rw [ipc,ph,ip_lc' chG (hG0 i)]; /-> ⊢ ∑ i_1 ∈ range M, CC p i_1 * ip (hx0 i) (ch i_1) = PH0 i p -/ simp only [hx0,ip_lc (fun _ => hcG _ _) (chG _),eHH,PH0,Hh0,Hc0]
lemma eXQ0 (F : Facts) (i j) : iq (hx0 i) (hx0 j)=XQ0 i j := by
  simp only [iq,ePH0]; rw [hx0,ip_lc (fun _ => hcG _ _) (hG0 j)]
  --> ⊢ ∑ i_1 ∈ range n0, X0 i i_1 * ip (hc 0 (o0 + i_1)) (hx0 j) - ∑ x ∈ range M, PH0 i x * PH0 j x = XQ0 i j
  simp only [hx0,ip_lc' (fun _ => hcG _ _) (hcG _ _),eH2 F,XQ0,Hg0,He0,Hb0,skz,min_le_max,if_true,mxmn (fun u v => H2 0 (o0+u) (o0+v)) fun _ _ => by rw [← eH2 F,ipc,eH2 F]]
def xx1 (i : ℕ) := lc (range n1) (X1 i) fun u => ch (o1+u)
def hx1 (i : ℕ) := lc (range n1) (X1 i) fun u => hc 1 (o1+u)
lemma xN1 (i) : Nice (xx1 i) := nlc fun _ => chN _
lemma hG1 (i) : Good (hx1 i) := glc fun _ => hcG _ _
lemma xA1 (F : Facts) (i) {u} (a : Nice u) : AF 1 (xx1 i) u=ip (hx1 i) u := …  -- left out, as it's much like another proof
lemma eXH1 (F : Facts) (i j) : AF 1 (xx1 i) (xx1 j)=XH1 i j := …  -- left out, as it's much like another proof
lemma ePH1 (i p) : ip (ph p) (hx1 i)=PH1 i p := …  -- left out, as it's much like another proof
lemma eXQ1 (F : Facts) (i j) : iq (hx1 i) (hx1 j)=XQ1 i j := …  -- left out, as it's much like another proof
def xx2 (i : ℕ) := lc (range n2) (X2 i) fun u => ch (o2+u)
def hx2 (i : ℕ) := lc (range n2) (X2 i) fun u => hc 2 (o2+u)
lemma xN2 (i) : Nice (xx2 i) := nlc fun _ => chN _
lemma hG2 (i) : Good (hx2 i) := glc fun _ => hcG _ _
lemma xA2 (F : Facts) (i) {u} (a : Nice u) : AF 2 (xx2 i) u=ip (hx2 i) u := …  -- left out, as it's much like another proof
lemma eXH2 (F : Facts) (i j) : AF 2 (xx2 i) (xx2 j)=XH2 i j := …  -- left out, as it's much like another proof
lemma ePH2 (i p) : ip (ph p) (hx2 i)=PH2 i p := …  -- left out, as it's much like another proof
lemma eXQ2 (F : Facts) (i j) : iq (hx2 i) (hx2 j)=XQ2 i j := …  -- left out, as it's much like another proof
lemma crude (F : Facts) {u} (a : Nice u) : 0 ≤ AF 2 u u+2*∑ i ∈ range m0, (∑ p ∈ range M, PH0 i p*ip (ph p) u)^2+2*∑ i ∈ range m1, (∑ p ∈ range M, PH1 i p*ip (ph p) u)^2 := by
  have A := lehm (bilA F 0) (κ:=3.204) (by norm_num) 4 cA m0 (by decide +kernel) (fun u a h => by
    --> a✝ : Nice u✝;  h : 2 * 3.204 * (↑4 + 1) * pot (cou cA) u u ≤ kin ee u u + 3.204 ^ 2 * ip u u
    --> ⊢ 0 ≤ AF 0 u u
    have := GVu (GSu (by norm_num) (by norm_num) F.2.2.2.2.1) cA a
    --> this : pot (GV 0 nA cA) u u ≤ 52e-4 * ip u u + 1.001 * pot (cou cA) u u
    rw [AFe F 0 a]; norm_num [al] at h ⊢; linarith [ip0 u,kin0 ee u]) xx0 xN0 (by simpa only [eXH0 F] using F.2.2.2.2.2.2.2.2.2.2.1.1) a
  --> A : 0 ≤ AF 0 u u + ∑ i ∈ range m0, AF 0 (xx0 i) u ^ 2
  have B := lehm (bilA F 1) (κ:=3.204) (by norm_num) 2 cB m1 (by decide +kernel) (fun u a h => by
    --> a✝ : Nice u✝;  A : 0 ≤ AF 0 u✝ u✝ + ∑ i ∈ range m0, AF 0 (xx0 i) u✝ ^ 2
    --> h : 2 * 3.204 * (↑2 + 1) * pot (cou cB) u u ≤ kin ee u u + 3.204 ^ 2 * ip u u  ⊢ 0 ≤ AF 1 u u
    have := GVu (GSu (by norm_num) (by norm_num) F.2.2.2.2.2.2.1) cB a
    --> this : pot (GV nA nB cB) u u ≤ 125e-4 * ip u u + 1.001 * pot (cou cB) u u
    rw [AFe F 1 a]; norm_num [al] at h ⊢; linarith [ip0 u,kin0 ee u]) xx1 xN1 (by simpa only [eXH1 F] using F.2.2.2.2.2.2.2.2.2.2.1.2.1) a
  --> B : 0 ≤ AF 1 u u + ∑ i ∈ range m1, AF 1 (xx1 i) u ^ 2
  have C := sum_le_sum (s:=range m0) fun i _ => ipsplit F (hG0 i) a.g
  --> C : ∑ i ∈ range m0, ip (hx0 i) u ^ 2 ≤ ∑ i ∈ range m0, (2 * (∑ p ∈ range M, ip (ph p) (hx0 i) * ip (ph p) u) ^ 2 + 2 * ip u u * iq (hx0 i) (hx0 i))
  have D := sum_le_sum (s:=range m1) fun i _ => ipsplit F (hG1 i) a.g
  --> D : ∑ i ∈ range m1, ip (hx1 i) u ^ 2 ≤ ∑ i ∈ range m1, (2 * (∑ p ∈ range M, ip (ph p) (hx1 i) * ip (ph p) u) ^ 2 + 2 * ip u u * iq (hx1 i) (hx1 i))
  simp only [← xA0 F _ a,← xA1 F _ a,sum_add_distrib,← mul_sum,ePH0,ePH1,eXQ0 F,eXQ1 F] at C D
  --> C : ∑ x ∈ range m0, AF 0 (xx0 x) u ^ 2 ≤ 2 * ∑ i ∈ range m0, (∑ x ∈ range M, PH0 i x * ip (ph x) u) ^ 2 + 2 * ip u u * ∑ i ∈ range m0, XQ0 i i
  --> D : ∑ x ∈ range m1, AF 1 (xx1 x) u ^ 2 ≤ 2 * ∑ i ∈ range m1, (∑ x ∈ range M, PH1 i x * ip (ph x) u) ^ 2 + 2 * ip u u * ∑ i ∈ range m1, XQ1 i i
  have e : AF 2 u u=AF 0 u u+AF 1 u u+0.29*ip u u := by simp only [AFe F _ a]; norm_num [al]; /-> ⊢ 249997 / 500000 * kin ee u u + (553 / 100 * ip u u + -(11 * pot (GV 0 nA cA) u u) + -(3 * pot (GV nA nB cB) u u)) = 11 / 32 * kin ee u u + (359 / 100 * ip u u + -(11 * pot (GV 0 nA cA) u u)) + (39061 / 250000 * kin ee u u + (33 / 20 * ip u u + -(3 * pot (GV nA nB cB) u u))) + 29 / 100 * ip u u -/ ring
  linarith [mul_le_mul_of_nonneg_left F.2.2.2.2.2.2.2.2.2.2.1.2.2 (ip0 u)]
lemma ePS (i p) : ip (ph p) (xx2 i)=PS i p := by
  rw [ph,ip_lc chG (xN2 i).g]; /-> ⊢ ∑ i_1 ∈ range M, CC p i_1 * ip (ch i_1) (xx2 i) = PS i p -/ simp only [xx2,ip_lc' (fun _ => chG _) (chG _),eSS,PS,SX]
lemma one_body (F : Facts) {u} (a : Nice u) : ∑ p ∈ range M, (ep p+6.53)*ip (ph p) u^2 ≤ kin ee u u/2-11*pot (cou cA) u u-3*pot (cou cB) u u+6.53*ip u u := by
  obtain ⟨y,hy⟩ : ∃ y : ℕ → ℝ, ∀ p, ip (ph p) u=y p := ⟨_,fun _ => rfl⟩
  have x : Nice (lc (range M) y xx2) := nlc xN2
  have h : Good (lc (range M) y hx2) := glc hG2
  have b := bilA F 2
  --> b : Bil (AF 2)
  have A := crude F (a.lin x (-1))
  --> A : 0 ≤ (AF 2 (fun x => u x + -1 * lc (range M) y xx2 x) fun x => u x + -1 * lc (range M) y xx2 x) + 2 * ∑ i ∈ range m0, (∑ p ∈ range M, PH0 i p * ip (ph p) fun x => u x + -1 * lc (range M) y xx2 x) ^ 2 + 2 * ∑ i ∈ range m1, (∑ p ∈ range M, PH1 i p * ip (ph p) fun x => u x + -1 * lc (range M) y xx2 x) ^ 2
  have k (c : ℕ → ℝ) : ∑ p ∈ range M, c p*ip (ph p) (fun z => u z+(-1)*lc (range M) y xx2 z)=∑ i ∈ range M, y i*(c i-∑ p ∈ range M, c p*PS i p) := by
    simp only [mul_sub,sum_sub_distrib]; rw [sswap,← sum_sub_distrib]
    --> ⊢ … = ∑ x ∈ range M, (y x * c x - c x * ∑ i ∈ range M, y i * PS i x)
    refine sum_congr rfl fun p _ => ?_
    --> p : ℕ;  x✝ : p ∈ range M
    --> ⊢ (c p * ip (ph p) fun z => u z + -1 * lc (range M) y xx2 z) = y p * c p - c p * ∑ i ∈ range M, y i * PS i p
    rw [ipc,ip_lin a.g x.g (phG p),ipc,hy,ipc,ip_lc' (fun _ => (xN2 _).g) (phG p)]; simp only [ePS]; /-> ⊢ c p * (y p + -1 * ∑ x ∈ range M, y x * PS x p) = y p * c p - c p * ∑ x ∈ range M, y x * PS x p -/ ring
  simp only [k] at A
  --> A : 0 ≤ … + 2 * ∑ x ∈ range m0, (∑ i ∈ range M, y i * (PH0 x i - ∑ p ∈ range M, PH0 x p * PS i p)) ^ 2 + 2 * ∑ x ∈ range m1, (∑ i ∈ range M, y i * (PH1 x i - ∑ p ∈ range M, PH1 x p * PS i p)) ^ 2
  rw [b.sq a x,b.s u (lc _ _ _),b.sum xN2 a,b.sum xN2 x] at A
  --> A : 0 ≤ AF 2 u u + 2 * -1 * ∑ i ∈ range M, y i * AF 2 (xx2 i) u + (-1) ^ 2 * ∑ i ∈ range M, y i * AF 2 (xx2 i) (lc (range M) y xx2) + … + …
  simp only [b.sum' xN2 (xN2 _),eXH2 F,xA2 F _ a] at A
  --> A : 0 ≤ AF 2 u u + 2 * -1 * ∑ x ∈ range M, y x * ip (hx2 x) u + (-1) ^ 2 * ∑ x ∈ range M, y x * ∑ x_1 ∈ range M, y x_1 * XH2 x x_1 + … + …
  have B := iqs F h a.g 1
  --> B : 0 ≤ iq (lc (range M) y hx2) (lc (range M) y hx2) + 2 * 1 * iq (lc (range M) y hx2) u + 1 ^ 2 * iq u u
  have q : iq (lc (range M) y hx2) (lc (range M) y hx2)=qf M XQ2 y := by
    rw [← funext₂ (eXQ2 F)]; simp only [iq,qsub,qsum,qmul]
    --> ⊢ ip (lc (range M) y hx2) (lc (range M) y hx2) - ∑ p ∈ range M, ip (ph p) (lc (range M) y hx2) * ip (ph p) (lc (range M) y hx2) = qf M (fun i j => ip (hx2 i) (hx2 j)) y - ∑ x ∈ range M, (∑ i ∈ range M, y i * ip (ph x) (hx2 i)) * ∑ i ∈ range M, y i * ip (ph x) (hx2 i)
    rw [ip_lc hG2 h]; /-> ⊢ ∑ i ∈ range M, y i * ip (hx2 i) (lc (range M) y hx2) - … = … -/ simp only [ip_lc' hG2 (hG2 _),ip_lc' hG2 (phG _),qf]
  rw [q] at B; simp only [iq,hy,ip_lc hG2 a.g,ip_lc' hG2 (phG _),ePH2,mul_comm (Finset.sum _ _) (y _)] at B
  --> B : 0 ≤ qf M XQ2 y + 2 * 1 * (∑ i ∈ range M, y i * ip (hx2 i) u - ∑ x ∈ range M, y x * ∑ x_1 ∈ range M, y x_1 * PH2 x_1 x) + 1 ^ 2 * (ip u u - ∑ x ∈ range M, y x * y x)
  rw [sswap] at B
  --> B : 0 ≤ qf M XQ2 y + 2 * 1 * (∑ i ∈ range M, y i * ip (hx2 i) u - ∑ j ∈ range M, y j * ∑ i ∈ range M, y i * PH2 j i) + …
  have P := psdq F.2.2.2.2.2.2.2.2.2.2.2.1 y
  --> P : 0 ≤ qf M (fun i j => 2 * PH2 i j - XH2 i j - XQ2 i j - 2 * ∑ l ∈ range m0, G0 l i * G0 l j - 2 * ∑ l ∈ range m1, G1 l i * G1 l j - if i = j then ep i + 5.53 else 0) y
  simp only [qsub,qcm,qsum,qmul,qdiag] at P
  --> P : 0 ≤ 2 * qf M PH2 y - qf M XH2 y - qf M XQ2 y - 2 * ∑ x ∈ range m0, (∑ i ∈ range M, y i * G0 x i) * ∑ i ∈ range M, y i * G0 x i - 2 * ∑ x ∈ range m1, (∑ i ∈ range M, y i * G1 x i) * ∑ i ∈ range M, y i * G1 x i - ∑ i ∈ range M, (ep i + 5.53) * y i ^ 2
  simp only [qf,G0,G1,← sq] at P B
  --> P : 0 ≤ 2 * ∑ i ∈ range M, y i * ∑ j ∈ range M, y j * PH2 i j - ∑ i ∈ range M, y i * ∑ j ∈ range M, y j * XH2 i j - ∑ i ∈ range M, y i * ∑ j ∈ range M, y j * XQ2 i j - 2 * ∑ x ∈ range m0, (∑ i ∈ range M, y i * (PH0 x i - ∑ p ∈ range M, PH0 x p * PS i p)) ^ 2 - 2 * ∑ x ∈ range m1, (∑ i ∈ range M, y i * (PH1 x i - ∑ p ∈ range M, PH1 x p * PS i p)) ^ 2 - …
  --> B : 0 ≤ ∑ i ∈ range M, y i * ∑ j ∈ range M, y j * XQ2 i j + … + 1 ^ 2 * (ip u u - ∑ x ∈ range M, y x ^ 2)
  have l1 : pot (cou cA) u u ≤ _ := (ax1 cA).le a (GVw 0 nA cA) (by norm_num) fun x => GSl (by norm_num) (by decide) F.2.1.1 F.2.2.2.1 (norm_nonneg _)
  --> l1 : pot (cou cA) u u ≤ pot (GV 0 nA cA) u u + 4 * 5e-8 * kin ee u u
  have l2 : pot (cou cB) u u ≤ _ := (ax1 cB).le a (GVw nA nB cB) (by norm_num) fun x => GSl (by norm_num) (by decide) F.2.2.1.1 F.2.2.2.2.2.1 (norm_nonneg _)
  --> l2 : pot (cou cB) u u ≤ pot (GV nA nB cB) u u + 4 * 3e-7 * kin ee u u
  have e := AFe F 2 a; norm_num [al] at e
  --> e : AF 2 u u = 249997 / 500000 * kin ee u u + (553 / 100 * ip u u + -(11 * pot (GV 0 nA cA) u u) + -(3 * pot (GV nA nB cB) u u))
  simp only [hy,add_mul,sum_add_distrib,← mul_sum] at P ⊢
  --> P : 0 ≤ … - (∑ x ∈ range M, ep x * y x ^ 2 + 5.53 * ∑ i ∈ range M, y i ^ 2)
  --> ⊢ ∑ x ∈ range M, ep x * y x ^ 2 + 6.53 * ∑ i ∈ range M, y i ^ 2 ≤ …
  linarith [kin0 ee u]
-- pairs
instance : (volume : Measure (Space×Space)).IsAddHaarMeasure := inferInstanceAs (volume.prod volume).IsAddHaarMeasure
def tp (f g : Space → ℝ) (z : Space×Space) := f z.1*g z.2
lemma tpG {f g} (a : Good f) (b : Good g) : Good (tp f g) := by
  obtain ⟨A,h⟩ := a.b; obtain ⟨B,k⟩ := b.b
  --> A : ℝ;  h : ∀ (x : Space), |f x| ≤ A;  B : ℝ;  k : ∀ (x : Space), |g x| ≤ B
  exact ⟨a.c.fst'.mul b.c.snd',⟨A*B,fun x => norm_mul_le_of_le (α:=ℝ) (h _) (k _)⟩,a.i.mul_prod b.i⟩
def I2f (i j : ℕ) (t : ℝ) := ∫ x, PF i x*∫ y, PF j y*Real.exp (-t*(x-y)^2)
lemma eI2 (i j) {t} (h : 0 ≤ t) : I2f i j t=I2 i j t := by
  have p := pa0 i; have p' := pa0 j
  --> p : 0 < pa i;  p' : 0 < pa j
  have q : 0< pa j+t := by positivity
  have a : 0< pa i+pa j*(t/(pa j+t)) := by positivity
  have K x : PF i x*∫ y, PF j y*Real.exp (-t*(x-y)^2)=∑ k ∈ range (pn j+1), √(Real.pi/(pa j+t))*(t/(pa j+t))^k*mo (pn j-k) (pb j/(pa j+t)) (1/(2*(pa j+t)))*(pn j).choose k*gg (pn i+k) (pa i+pa j*(t/(pa j+t))) (pb i+pb j*(t/(pa j+t))) (pc i+pc j-pb j*(pb j/(pa j+t))) x := by
    have e y : Real.exp (-t*(x-y)^2)=gg 0 t (t*x) (t*x^2) y := by simp [gg]; /-> ⊢ -(t * (x - y) ^ 2) = -(t * y ^ 2) + 2 * (t * x) * y - t * x ^ 2 -/ ring
    simp only [e,PF,ggm,ggI _ q,J,add_zero]
    --> ⊢ gg (pn i) (pa i) (pb i) (pc i) x * (√(Real.pi / (pa j + t)) * Real.exp ((pb j + t * x) * (pb j + t * x) / (pa j + t) - (pc j + t * x ^ 2)) * mo (pn j) ((pb j + t * x) / (pa j + t)) (1 / (2 * (pa j + t)))) = …
    rw [show (pb j+t*x)/(pa j+t)=t/(pa j+t)*x+pb j/(pa j+t) by ring,mo_add _ q,mul_sum,mul_sum]
    --> ⊢ ∑ i_1 ∈ range (pn j + 1), gg (pn i) (pa i) (pb i) (pc i) x * (… * ((t / (pa j + t) * x) ^ i_1 * mo (pn j - i_1) (pb j / (pa j + t)) (1 / (2 * (pa j + t))) * ↑((pn j).choose i_1))) = …
    refine sum_congr rfl fun k _ => ?_
    --> k : ℕ;  x✝ : k ∈ range (pn j + 1)
    --> ⊢ gg (pn i) (pa i) (pb i) (pc i) x * (… * ((t / (pa j + t) * x) ^ k * … * ↑((pn j).choose k))) = √(Real.pi / (pa j + t)) * (t / (pa j + t)) ^ k * mo (pn j - k) (pb j / (pa j + t)) (1 / (2 * (pa j + t))) * ↑((pn j).choose k) * …
    unfold gg
    --> ⊢ x ^ pn i * Real.exp (-pa i * x ^ 2 + 2 * pb i * x - pc i) * … = … * (x ^ (pn i + k) * Real.exp (-(pa i + pa j * (t / (pa j + t))) * x ^ 2 + 2 * (pb i + pb j * (t / (pa j + t))) * x - …))
    rw [show -(pa i+pa j*(t/(pa j+t)))*x^2+2*(pb i+pb j*(t/(pa j+t)))*x-(pc i+pc j-pb j*(pb j/(pa j+t)))=(-pa i*x^2+2*pb i*x-pc i)+((pb j+t*x)*(pb j+t*x)/(pa j+t)-(pc j+t*x^2)) by field_simp; ring,Real.exp_add,mul_pow]; /-> ⊢ … * (… * ((t / (pa j + t)) ^ k * x ^ k * … * ↑((pn j).choose k))) = … * (x ^ (pn i + k) * (Real.exp (-pa i * x ^ 2 + 2 * pb i * x - pc i) * Real.exp ((pb j + t * x) * (pb j + t * x) / (pa j + t) - (pc j + t * x ^ 2)))) -/ ring
  simp only [I2f,K,I2]; rw [integral_finsetSum _ fun _ _ => ((ggG _ a _ _).cm _).i,mul_sum]
  exact sum_congr rfl fun k _ => by rw [integral_const_mul,ggI _ a,J,mul_div_assoc]; /-> k : ℕ;  x✝ : k ∈ range (pn j + 1)  ⊢ (long) -/ ring
lemma I2z {i j} (h : od2 i j=1) (t) : I2f i j t=0 := by
  have h : pb i=0 ∧ pb j=0 ∧ (pn i+pn j)%2=1 := by simpa [od2] using h
  have : I2f i j t=(-1)^(pn i+pn j)*I2f i j t := by
    unfold I2f; rw [← integral_const_mul,← integral_neg_eq_self]; congr 1; ext x
    --> x : ℝ
    --> ⊢ PF i (-x) * ∫ (y : ℝ), PF j y * Real.exp (-t * (-x - y) ^ 2) = (-1) ^ (pn i + pn j) * (PF i x * ∫ (y : ℝ), PF j y * Real.exp (-t * (x - y) ^ 2))
    rw [← integral_neg_eq_self]; simp only [PF,h.1,h.2.1,ggn,mul_assoc,integral_const_mul,show ∀ y, (-x- -y)^2=(x-y)^2 from fun _ => by ring]; /-> ⊢ (-1) ^ pn i * (gg (pn i) (pa i) 0 (pc i) x * ((-1) ^ pn j * ∫ (a : ℝ), gg (pn j) (pa j) 0 (pc j) a * Real.exp (-t * (x - a) ^ 2))) = (-1) ^ (pn i + pn j) * (gg (pn i) (pa i) 0 (pc i) x * ∫ (y : ℝ), gg (pn j) (pa j) 0 (pc j) y * Real.exp (-t * (x - y) ^ 2)) -/ ring
  rw [(Nat.odd_iff.2 h.2.2).neg_one_pow] at this; /-> this : I2f i j t = -1 * I2f i j t -/ linarith
def UU (f : Space×Space → ℝ) (z : Space×Space) := UF ‖z.1-z.2‖*f z
lemma UUe (f) : UU f=lc (range nU) cu fun j z => Real.exp (-(tu j*‖z.1-z.2‖*‖z.1-z.2‖))*f z := by ext z; /-> z : Space × Space  ⊢ UU f z = lc (range nU) cu (fun j z => Real.exp (-(tu j * ‖z.1 - z.2‖ * ‖z.1 - z.2‖)) * f z) z -/ simp only [UU,UF,lc,sum_mul,mul_assoc]
lemma Uj {f : Space×Space → ℝ} (a : Good f) (j) : Good fun z : Space×Space => Real.exp (-(tu j*‖z.1-z.2‖*‖z.1-z.2‖))*f z :=
  a.bm (by fun_prop) ⟨1,fun z => by simp [tu]; /-> ⊢ 0 ≤ |dtu j| * ‖z.1 - z.2‖ * ‖z.1 - z.2‖ -/ positivity⟩
lemma UUG {f} (a : Good f) : Good (UU f) := UUe f ▸ glc (Uj a)
def pu (f g : Space×Space → ℝ) := ip (UU f) g
lemma pus (f g) : pu f g=pu g f := by simp only [pu,ip,UU,mul_right_comm _ (f _)]
lemma pur {s : Finset ℕ} {c} {f : ℕ → _} {g} (h : ∀ i, Good (f i)) (k : Good g) : pu g (lc s c f)=∑ i ∈ s, c i*pu g (f i) := ip_lc' h (UUG k)
lemma pu2 {s t : Finset ℕ} {c d} {f g : ℕ → _} (h : ∀ i, Good (f i)) (k : ∀ i, Good (g i)) : pu (lc s c f) (lc t d g)=∑ i ∈ s, c i*∑ j ∈ t, d j*pu (f i) (g j) := by
  rw [pus,pur h (glc k)]; /-> ⊢ ∑ i ∈ s, c i * pu (lc t d g) (f i) = ∑ i ∈ s, c i * ∑ j ∈ t, d j * pu (f i) (g j) -/ simp only [pus (lc _ _ _),pur k (h _)]
lemma tcG (u v) : Good (tp (ch u) (ch v)) := tpG (chG u) (chG v)
lemma eU4 (F : Facts) (u v x y) : pu (tp (ch u) (ch v)) (tp (ch x) (ch y))=U4 u v x y := by
  rw [pu,UUe,ip_lc (Uj (tcG _ _)) (tcG _ _)]
  --> ⊢ ∑ i ∈ range nU, cu i * ip (fun z => Real.exp (-(tu i * ‖z.1 - z.2‖ * ‖z.1 - z.2‖)) * tp (ch u) (ch v) z) (tp (ch x) (ch y)) = U4 u v x y
  trans ∑ j ∈ range nU, cu j*(I2f (ix u x 0) (ix v y 0) (tu j)*I2f (ix u x 1) (ix v y 1) (tu j)*I2f (ix u x 2) (ix v y 2) (tu j))
  --> ⊢ … = ∑ j ∈ range nU, cu j * (I2f (ix u x 0) (ix v y 0) (tu j) * I2f (ix u x 1) (ix v y 1) (tu j) * I2f (ix u x 2) (ix v y 2) (tu j))
  · refine sum_congr rfl fun j _ => congrArg _ ((integral_prod _ ((Uj (tcG u v) j).mul (tcG x y)).i).trans ?_)
    --> j : ℕ;  x✝ : j ∈ range nU
    --> ⊢ ∫ (x_1 : Space) (y_1 : Space), Real.exp (-(tu j * ‖(x_1, y_1).1 - (x_1, y_1).2‖ * ‖(x_1, y_1).1 - (x_1, y_1).2‖)) * tp (ch u) (ch v) (x_1, y_1) * tp (ch x) (ch y) (x_1, y_1) = … * I2f (ix u x 2) (ix v y 2) (tu j)
    unfold I2f; rw [← sepI]; congr 1; ext a; simp only [sep,← integral_const_mul (PF _ _)]; rw [← sepI]; congr 1; ext b
    --> a b : Space
    --> ⊢ Real.exp (-(tu j * ‖a - b‖ * ‖a - b‖)) * tp (ch u) (ch v) (a, b) * tp (ch x) (ch y) (a, b) = sep (fun a_1 => PF (ix u x 0) (a.ofLp 0) * (PF (ix v y 0) a_1 * Real.exp (-tu j * (a.ofLp 0 - a_1) ^ 2))) (fun a_1 => PF (ix u x 1) (a.ofLp 1) * (PF (ix v y 1) a_1 * Real.exp (-tu j * (a.ofLp 1 - a_1) ^ 2))) (fun a_1 => PF (ix u x 2) (a.ofLp 2 + 0.279) * (PF (ix v y 2) a_1 * Real.exp (-tu j * (a.ofLp 2 + 0.279 - a_1) ^ 2))) b
    rw [show -(tu j*‖a-b‖*‖a-b‖)= -tu j*(a 0-b 0)^2+ -tu j*(a 1-b 1)^2+ -tu j*(a 2+0.279-(b 2+0.279))^2 by rw [mul_assoc,← sq,nsq]; simp; /-> ⊢ -(tu j * ((a.ofLp 0 - b.ofLp 0) ^ 2 + (a.ofLp 1 - b.ofLp 1) ^ 2 + (a.ofLp 2 - b.ofLp 2) ^ 2)) = -(tu j * (a.ofLp 0 - b.ofLp 0) ^ 2) + -(tu j * (a.ofLp 1 - b.ofLp 1) ^ 2) + -(tu j * (a.ofLp 2 - b.ofLp 2) ^ 2) -/ ring]
    --> ⊢ Real.exp (-tu j * (a.ofLp 0 - b.ofLp 0) ^ 2 + -tu j * (a.ofLp 1 - b.ofLp 1) ^ 2 + -tu j * (a.ofLp 2 + 0.279 - (b.ofLp 2 + 0.279)) ^ 2) * tp (ch u) (ch v) (a, b) * tp (ch x) (ch y) (a, b) = …
    simp only [sep,tp,ch,← ePF F,Real.exp_add]; ring
  --> ⊢ ∑ j ∈ range nU, cu j * (I2f (ix u x 0) (ix v y 0) (tu j) * I2f (ix u x 1) (ix v y 1) (tu j) * I2f (ix u x 2) (ix v y 2) (tu j)) = U4 u v x y
  have e i j k := eI2 i j (show 0 ≤ tu k from abs_nonneg _)
  --> e : ∀ (i j k : ℕ), I2f i j (tu k) = I2 i j (tu k)
  simp only [U4]; split_ifs with h k
  --> h : od2 (ix u x 0) (ix v y 0) = 1 ∨ od2 (ix u x 1) (ix v y 1) = 1
  --> ⊢ ∑ j ∈ range nU, cu j * (I2f (ix u x 0) (ix v y 0) (tu j) * I2f (ix u x 1) (ix v y 1) (tu j) * I2f (ix u x 2) (ix v y 2) (tu j)) = 0
  · rcases h with h|h <;> simp [I2z h]
  --> h : ¬(od2 (ix u x 0) (ix v y 0) = 1 ∨ od2 (ix u x 1) (ix v y 1) = 1)
  --> k : need (ix u x 0) (ix v y 0) = 1 ∧ need (ix u x 1) (ix v y 1) = 1 ∧ need (ix u x 2) (ix v y 2) = 1
  --> ⊢ … = ∑ t ∈ range nU, cu t * (T2 (ix u x 0) (ix v y 0) t * T2 (ix u x 1) (ix v y 1) t * T2 (ix u x 2) (ix v y 2) t)
  · simp only [T2,k,if_true,e]
  --> h : ¬(od2 (ix u x 0) (ix v y 0) = 1 ∨ od2 (ix u x 1) (ix v y 1) = 1)
  --> k : ¬(need (ix u x 0) (ix v y 0) = 1 ∧ need (ix u x 1) (ix v y 1) = 1 ∧ need (ix u x 2) (ix v y 2) = 1)
  --> ⊢ … = ∑ t ∈ range nU, cu t * (I2 (ix u x 0) (ix v y 0) (tu t) * I2 (ix u x 1) (ix v y 1) (tu t) * I2 (ix u x 2) (ix v y 2) (tu t))
  · simp only [e]
def Fr (t k i : ℕ) := lc (range (cnt t k i)) (fun j => cf (off t k i+j)) fun j => tp (ch (mu t k i)) (ch (nu (off t k i+j)))
def Fk (t k : ℕ) := lc (range (nrow t k)) (fun _ => 1) (Fr t k)
def Fm (t k : ℕ) := lc (range KF) (RM t k) (Fk t)
lemma FrG (t k i) : Good (Fr t k i) := glc fun _ => tcG _ _
lemma FkG (t k) : Good (Fk t k) := glc (FrG t k)
lemma FmG (t k) : Good (Fm t k) := glc (FkG t)
lemma eBB (F : Facts) (t k l) : pu (Fk t k) (Fk t l)=BB t k l := by
  have Q k i l n : BQ t k i l n=pu (Fr t k i) (Fr t l n) := by rw [Fr,Fr,pu2 (fun _ => tcG _ _) fun _ => tcG _ _]; /-> ⊢ BQ t k i l n = ∑ i_1 ∈ range (cnt t k i), cf (off t k i + i_1) * ∑ j ∈ range (cnt t l n), cf (off t l n + j) * pu (tp (ch (mu t k i)) (ch (nu (off t k i + i_1)))) (tp (ch (mu t l n)) (ch (nu (off t l n + j)))) -/ simp only [eU4 F,BQ,BP]
  rw [← mxmn (fun k l => pu (Fk t k) (Fk t l)) fun _ _ => pus _ _,BB,Fk,Fk,pu2 (FrG _ _) (FrG _ _)]
  --> ⊢ ∑ i ∈ range (nrow t (max k l)), 1 * ∑ j ∈ range (nrow t (min k l)), 1 * pu (Fr t (max k l) i) (Fr t (min k l) j) = ∑ i ∈ range (nrow t (max k l)), BR i t (max k l) (min k l)
  simp only [BR,Q,one_mul]
  --> ⊢ ∑ x ∈ range (nrow t (max k l)), ∑ x_1 ∈ range (nrow t (min k l)), pu (Fr t (max k l) x) (Fr t (min k l) x_1) = ∑ i ∈ range (nrow t (max k l)), if min k l < max k l then ∑ x ∈ range (nrow t (min k l)), pu (Fr t (max k l) i) (Fr t (min k l) x) else if min k l = max k l then 2 * ∑ x ∈ range i, pu (Fr t (max k l) i) (Fr t (min k l) x) + pu (Fr t (max k l) i) (Fr t (min k l) i) else 0
  rcases (min_le_max (a:=k) (b:=l)).eq_or_lt with h|h
  --> h : min k l = max k l
  · simp only [h,lt_irrefl,if_false,if_true]; /-> ⊢ ∑ x ∈ range (nrow t (max k l)), ∑ x_1 ∈ range (nrow t (max k l)), pu (Fr t (max k l) x) (Fr t (max k l) x_1) = ∑ x ∈ range (nrow t (max k l)), (2 * ∑ x_1 ∈ range x, pu (Fr t (max k l) x) (Fr t (max k l) x_1) + pu (Fr t (max k l) x) (Fr t (max k l) x)) -/ exact sum_tri _ _ fun _ _ => pus _ _
  --> h : min k l < max k l
  · simp only [h,if_true]
lemma Fme (F : Facts) (t) {k} (h : k< KF) : Fm t k=lc (range M) (fun _ => 1) fun p => lc (range M) (ff t k p) fun q => tp (ph p) (ph q) := by
  ext z
  --> z : Space × Space
  --> ⊢ Fm t k z = lc (range M) (fun x => 1) (fun p => lc (range M) (ff t k p) fun q => tp (ph p) (ph q)) z
  have a u : ch (u%M) = _ := chE F (Nat.mod_lt u (by decide))
  --> a : ∀ (u : ℕ), ch (u % M) = lc (range M) (fun p => OO p (u % M)) ph
  have r l i : Fr t l i z=∑ p ∈ range M, ∑ q ∈ range M, OO p (mu t l i)*hlf t l q i*(ph p z.1*ph q z.2) := by
    simp only [Fr,lc,tp,mu,nu,a,hlf,sum_mul_sum]
    --> ⊢ ∑ x ∈ range (cnt t l i), cf (off t l i + x) * ∑ i_1 ∈ range M, ∑ j ∈ range M, OO i_1 (dmu t l i % M) * ph i_1 z.1 * (OO j (dnu (off t l i + x) % M) * ph j z.2) = ∑ p ∈ range M, ∑ q ∈ range M, (OO p (dmu t l i % M) * ∑ j ∈ range (cnt t l i), cf (off t l i + j) * OO q (dnu (off t l i + j) % M)) * (ph p z.1 * ph q z.2)
    simp only [mul_sum,sum_mul]; rw [sum_comm]; refine sum_congr rfl fun _ _ => ?_
    --> x✝ : x✝¹ ∈ range M
    --> ⊢ ∑ x ∈ range (cnt t l i), ∑ i_1 ∈ range M, cf (off t l i + x) * (OO x✝¹ (dmu t l i % M) * ph x✝¹ z.1 * (OO i_1 (dnu (off t l i + x) % M) * ph i_1 z.2)) = ∑ x ∈ range M, ∑ i_1 ∈ range (cnt t l i), OO x✝¹ (dmu t l i % M) * (cf (off t l i + i_1) * OO x (dnu (off t l i + i_1) % M)) * (ph x✝¹ z.1 * ph x z.2)
    rw [sum_comm]; /-> ⊢ ∑ y ∈ range M, ∑ x ∈ range (cnt t l i), cf (off t l i + x) * (OO x✝¹ (dmu t l i % M) * ph x✝¹ z.1 * (OO y (dnu (off t l i + x) % M) * ph y z.2)) = … -/ exact sum_congr rfl fun _ _ => sum_congr rfl fun _ _ => by ring
  have s l : Fk t l z=∑ p ∈ range M, ∑ q ∈ range M, f0 t p q l*(ph p z.1*ph q z.2) := by
    simp only [Fk,lc,one_mul,r,f0,sum_mul]; rw [sum_comm]; /-> ⊢ ∑ y ∈ range M, ∑ x ∈ range (nrow t l), ∑ q ∈ range M, OO y (mu t l x) * hlf t l q x * (ph y z.1 * ph q z.2) = ∑ x ∈ range M, ∑ q ∈ range M, ∑ i ∈ range (nrow t l), OO x (mu t l i) * hlf t l q i * (ph x z.1 * ph q z.2) -/ exact sum_congr rfl fun _ _ => sum_comm
  simp only [Fm,lc,s,one_mul,mul_sum]; rw [sum_comm]; refine sum_congr rfl fun p hp => ?_
  --> p : ℕ;  hp : p ∈ range M
  --> ⊢ ∑ x ∈ range KF, ∑ i ∈ range M, RM t k x * (f0 t p i x * (ph p z.1 * ph i z.2)) = ∑ x ∈ range M, ff t k p x * tp (ph p) (ph x) z
  rw [sum_comm]; refine sum_congr rfl fun q hq => ?_
  --> q : ℕ;  hq : q ∈ range M
  --> ⊢ ∑ x ∈ range KF, RM t k x * (f0 t p q x * (ph p z.1 * ph q z.2)) = ff t k p q * tp (ph p) (ph q) z
  simp only [ff,h.ne,mem_range.1 hp,mem_range.1 hq,and_self,if_true,if_false,sum_mul,tp,mul_assoc]
lemma UFm (F : Facts) {r s : ℝ} (a : 0 ≤ r) (b : r ≤ s) : UF r ≤ UF s := sum_le_sum fun j h => by
  --> ⊢ cu j * Real.exp (-(tu j * r * r)) ≤ cu j * Real.exp (-(tu j * s * s))
  have := a.trans b
  --> this : 0 ≤ s
  rcases F.2.2.2.2.2.2.2.1.1 j (mem_range.1 h) with k|k
  --> k : tu j = 0
  · simp [k]
  --> k : cu j ≤ 0
  · refine mul_le_mul_of_nonpos_left ?_ k; unfold tu; /-> ⊢ Real.exp (-(|dtu j| * s * s)) ≤ Real.exp (-(|dtu j| * r * r)) -/ gcongr
lemma UFl (F : Facts) {r : ℝ} (a : 0 ≤ r) : 0.0001 ≤ UF r := F.2.2.2.2.2.2.2.1.2.1.trans (UFm F le_rfl a)
lemma UFp (F : Facts) (x : Space) : 0< UF ‖x‖ := lt_of_lt_of_le (by norm_num) (UFl F (norm_nonneg _))
lemma UFv (F : Facts) {r : ℝ} (p : 0< r) : 1/UF r ≤ 0.00004+1/r := by
  have k r (p : 0< r) (h : r ≤ 25000) : r ≤ UF r := by
    rcases cover (gr 0.0001 0.00001) 1939999 r with a|a|⟨i,hi,a,b⟩
    --> a : r < gr 1e-4 1e-5 0
    · rw [grz] at a; /-> a : r < 1e-4 -/ exact a.le.trans (UFl F p.le)
    --> a : gr 1e-4 1e-5 1939999 ≤ r
    · exact h.trans (F.2.2.2.2.2.2.2.1.2.2.1.trans ((F.2.2.2.2.2.2.2.1.2.2.2 1939999 (by omega)).trans (UFm F (gr0 (by norm_num) ..).le a)))
    --> i : ℕ;  hi : i < 1939999;  a : gr 1e-4 1e-5 i ≤ r;  b : r ≤ gr 1e-4 1e-5 (i + 1)
    · exact b.trans ((F.2.2.2.2.2.2.2.1.2.2.2 i (by omega)).trans (UFm F (gr0 (by norm_num) ..).le a))
  rcases le_total r 25000 with h|h
  --> h : r ≤ 25000
  · linarith [one_div_le_one_div_of_le p (k r p h)]
  --> h : 25000 ≤ r
  · linarith [one_div_pos.2 p,one_div_le_one_div_of_le (by norm_num) ((k 25000 (by norm_num) le_rfl).trans (UFm F (by norm_num) h))]
def iU (x : Space) := 1/UF ‖x‖
lemma iUc (F : Facts) : Continuous iU := continuous_const.div (by unfold UF; fun_prop) fun x => (UFp F x).ne'
lemma iUb (F : Facts) (x) : |iU x| ≤ 1/0.0001 := (abs_of_pos (one_div_pos.2 (UFp F x))).trans_le (one_div_le_one_div_of_le (by norm_num) (UFl F (norm_nonneg _)))
lemma two_body (F : Facts) {t} (ht : t<2) {u : Space×Space → ℝ} (a : Good u) :
    ∑ k ∈ range KF, (∑ p ∈ range M, ∑ q ∈ range M, ff t k p q*ip (tp (ph p) (ph q)) u)^2 ≤ ∫ z : Space×Space, iU (z.1-z.2)*(u z*u z) := by
  let y k := ip (Fm t k) u
  have T p q := tpG (phG p) (phG q)
  --> T : ∀ (p q : ℕ), Good (tp (ph p) (ph q))
  rw [sum_congr rfl (g := fun k => y k^2) fun k h => by simp only [y]; rw [Fme F t (mem_range.1 h),ip_lc (fun _ => glc (T _)) a]; /-> k : ℕ;  h : k ∈ range KF  ⊢ … = (∑ i ∈ range M, 1 * ip (lc (range M) (ff t k i) fun i_1 => tp (ph i) (ph i_1)) u) ^ 2 -/ simp only [ip_lc (T _) a,one_mul]]
  --> ⊢ ∑ k ∈ range KF, y k ^ 2 ≤ ∫ (z : Space × Space), iU (z.1 - z.2) * (u z * u z)
  have g : Good (lc (range KF) y (Fm t)) := glc (FmG t)
  have i := ((a.mul a).bm (f := fun z => iU (z.1-z.2)) ((iUc F).comp (by fun_prop)) ⟨_,fun _ => iUb F _⟩).i
  --> i : Integrable (fun x => iU (x.1 - x.2) * (u x * u x)) volume
  have A := integral_mono ((g.mul a).cm 2).i (i.add ((UUG g).mul g).i) fun z => by
    --> z : Space × Space
    --> ⊢ 2 * (lc (range KF) y (Fm t) z * u z) ≤ ((fun x => iU (x.1 - x.2) * (u x * u x)) + fun x => UU (lc (range KF) y (Fm t)) x * lc (range KF) y (Fm t) x) z
    have := UFp F (z.1-z.2)
    --> this : 0 < UF ‖z.1 - z.2‖
    simp only [Pi.add_apply,UU,iU]; field_simp; /-> ⊢ 2 * lc (range KF) y (Fm t) z * u z * UF ‖z.1 - z.2‖ ≤ u z ^ 2 + lc (range KF) y (Fm t) z ^ 2 * UF ‖z.1 - z.2‖ ^ 2 -/ nlinarith [sq_nonneg (u z-UF ‖z.1-z.2‖*lc (range KF) y (Fm t) z)]
  --> A : ∫ (x : Space × Space), 2 * (lc (range KF) y (Fm t) x * u x) ≤ ∫ (x : Space × Space), ((fun x => iU (x.1 - x.2) * (u x * u x)) + fun x => UU (lc (range KF) y (Fm t)) x * lc (range KF) y (Fm t) x) x
  rw [integral_const_mul,integral_add' i ((UUG g).mul g).i] at A
  --> A : 2 * ∫ (a : Space × Space), lc (range KF) y (Fm t) a * u a ≤ (∫ (a : Space × Space), iU (a.1 - a.2) * (u a * u a)) + ∫ (a : Space × Space), UU (lc (range KF) y (Fm t)) a * lc (range KF) y (Fm t) a
  change 2*ip _ _ ≤ _+pu _ _ at A
  --> A : 2 * ip (lc (range KF) y (Fm t)) u ≤ … + pu (lc (range KF) y (Fm t)) (lc (range KF) y (Fm t))
  rw [ip_lc (FmG t) a,pu2 (FmG t) (FmG t)] at A
  --> A : 2 * ∑ i ∈ range KF, y i * ip (Fm t i) u ≤ … + ∑ i ∈ range KF, y i * ∑ j ∈ range KF, y j * pu (Fm t i) (Fm t j)
  have P := psdq (F.2.2.2.2.2.2.2.2.2.2.2.2.1 t ht) y
  --> P : 0 ≤ qf KF (fun i j => (if i = j then 1 else 0) - ∑ k ∈ range KF, RM t i k * ∑ l ∈ range KF, RM t j l * BB t k l) y
  rw [qsub,qdiag,qf] at P
  --> P : 0 ≤ ∑ i ∈ range KF, 1 * y i ^ 2 - ∑ i ∈ range KF, y i * ∑ j ∈ range KF, y j * …
  simp only [← eBB F,← pu2 (FkG t) (FkG t),one_mul] at P
  --> P : 0 ≤ ∑ x ∈ range KF, y x ^ 2 - ∑ x ∈ range KF, y x * ∑ x_1 ∈ range KF, y x_1 * pu (lc (range KF) (RM t x) (Fk t)) (lc (range KF) (RM t x_1) (Fk t))
  simp only [y,Fm,sq] at A P ⊢; linarith
end
section
open Numerics
abbrev T4 := ℕ → ℕ → ℕ → ℕ → ℝ
def S2 (n : ℕ) (f : ℕ → ℕ → ℝ) := ∑ p ∈ range n, ∑ q ∈ range n, f p q
def S4 (n : ℕ) (f : T4) := ∑ p ∈ range n, ∑ q ∈ range n, ∑ r ∈ range n, ∑ s ∈ range n, f p q r s
structure As (v : T4) : Prop where
  a : ∀ p q r s, v q p r s= -v p q r s
  b : ∀ p q r s, v p r q s= -v p q r s
section
variable {v f g : T4} {n : ℕ}
lemma As.c (h : As v) (p q r s) : v q r p s=v p q r s := by rw [h.b,h.a,neg_neg]
lemma As.z1 (h : As v) (p r s) : v p p r s=0 := by linarith [h.a p p r s]
lemma As.z2 (h : As v) (p r s) : v r p p s=0 := by rw [← h.c,h.z1]
lemma As.z3 (h : As v) (p r s) : v p r p s=0 := by rw [h.c,h.z1]
lemma S4a (f : T4) : S4 n (fun p q r s => f q p r s)=S4 n f := sum_comm
lemma S4b (f : T4) : S4 n (fun p q r s => f p r q s)=S4 n f := sum_congr rfl fun _ _ => sum_comm
lemma S4c (f : T4) : S4 n (fun p q r s => f q r p s)=S4 n f := (S4a _).trans (S4b f)
lemma S4e (h : ∀ p q r s, f p q r s=g p q r s) : S4 n f=S4 n g := by simp only [S4,h]
lemma S4m (h : ∀ p q r s, f p q r s ≤ g p q r s) : S4 n f ≤ S4 n g := by unfold S4; gcongr; /-> p : ℕ;  a✝³ : p ∈ range n;  q : ℕ;  a✝² : q ∈ range n;  r : ℕ;  a✝¹ : r ∈ range n;  s : ℕ;  a✝ : s ∈ range n  ⊢ f p q r s ≤ g p q r s -/ apply h
lemma S4add : S4 n (fun p q r s => f p q r s+g p q r s)=S4 n f+S4 n g := by simp only [S4,sum_add_distrib]
lemma S4cm (c) : S4 n (fun p q r s => c*f p q r s)=c*S4 n f := by simp only [S4,mul_sum]
lemma S4sum (t : Finset ℕ) (f : ℕ → T4) : S4 n (fun p q r s => ∑ j ∈ t, f j p q r s)=∑ j ∈ t, S4 n (f j) := by simp only [S4,sum_comm (t:=t)]
lemma S4cy (f : T4) : S4 n (fun p q r s => f p q r s+f q r p s+f r p q s)=3*S4 n f := by
  rw [S4add,S4add,S4c f,← S4c fun p q r s => f r p q s]; /-> ⊢ (S4 n f + S4 n f + S4 n fun p q r s => f p q r s) = 3 * S4 n f -/ ring
def An (f : T4) : T4 := fun p q r s => (f p q r s+f q r p s+f r p q s)-(f q p r s+f r q p s+f p r q s)
def dt (n) (f g : T4) := S4 n fun p q r s => f p q r s*g p q r s
lemma dtA (h : As v) (f) : dt n (An f) v=6*dt n f v := by
  trans 3*S4 n fun p q r s => f p q r s*v p q r s+f q p r s*v q p r s
  --> ⊢ dt n (An f) v = 3 * S4 n fun p q r s => f p q r s * v p q r s + f q p r s * v q p r s
  · rw [← S4cy]; /-> ⊢ dt n (An f) v = S4 n fun p q r s => … + (f q r p s * v q r p s + f r q p s * v r q p s) + (f r p q s * v r p q s + f p r q s * v p r q s) -/ exact S4e fun p q r s => by rw [An,h.a p q,h.a q r,h.b p q r,h.c q r p,h.c p q r]; /-> p q r s : ℕ  ⊢ (f p q r s + f q r p s + f r p q s - (f q p r s + f r q p s + f p r q s)) * v p q r s = f p q r s * v p q r s + f q p r s * -v p q r s + (f q r p s * v p q r s + f r q p s * -v p q r s) + (f r p q s * v p q r s + f p r q s * -v p q r s) -/ ring
  --> ⊢ (3 * S4 n fun p q r s => f p q r s * v p q r s + f q p r s * v q p r s) = 6 * dt n f v
  rw [S4add,S4a fun p q r s => f p q r s*v p q r s,dt]; /-> ⊢ 3 * ((S4 n fun p q r s => f p q r s * v p q r s) + S4 n fun p q r s => f p q r s * v p q r s) = 6 * S4 n fun p q r s => f p q r s * v p q r s -/ ring
lemma dve (x r p q s t) : dv x r p q s t=x/max (en p+en q+en s+en t-be r) 3 := by unfold dv; /-> ⊢ (if x = 0 then 0 else …) = x / max (en p + en q + en s + en t - be r) 3 -/ split_ifs with h <;> simp [h]
lemma fte (k p q) : ft k p q=ff 1 k p q-ff 1 k q p := by unfold ft; /-> ⊢ (if p = q then 0 else ff 1 k p q - ff 1 k q p) = ff 1 k p q - ff 1 k q p -/ split_ifs with h <;> simp [h]
def dd (r : ℕ) : T4 := fun p q s t => en p+en q+en s+en t-be r
def RA (r : ℕ) (f : T4) : T4 := fun p q s t => dv (An f p q s t) r p q s t
lemma RAs (r f) : As (RA r f) := by constructor <;> intros <;> simp only [RA,dve,An] <;> ring_nf
lemma RAsym (r f g) : dt n f (RA r g)=dt n g (RA r f) := by
  have : dt n (An f) (RA r g)=dt n (An g) (RA r f) := S4e fun _ _ _ _ => by simp only [RA,dve]; /-> ⊢ An f x✝³ x✝² x✝¹ x✝ * (An g x✝³ x✝² x✝¹ x✝ / max (en x✝³ + en x✝² + en x✝¹ + en x✝ - be r) 3) = An g x✝³ x✝² x✝¹ x✝ * (An f x✝³ x✝² x✝¹ x✝ / max (en x✝³ + en x✝² + en x✝¹ + en x✝ - be r) 3) -/ ring
  rw [dtA (RAs _ _),dtA (RAs _ _)] at this; /-> this : 6 * dt n f (RA r g) = 6 * dt n g (RA r f) -/ linarith
lemma ell (h : As v) (r) (J : Finset ℕ) (T : ℕ → T4) (z : ℕ → ℝ) : 2*∑ j ∈ J, z j*dt n (T j) v ≤
    S4 n (fun p q s t => max (dd r p q s t) 3*v p q s t^2)/6+∑ i ∈ J, z i*∑ j ∈ J, z j*dt n (T i) (RA r (T j)) := by
  let G : T4 := fun p q s t => ∑ j ∈ J, z j*T j p q s t
  have e w : ∑ j ∈ J, z j*dt n (T j) w=dt n G w := by simp only [dt,G,sum_mul,S4sum,mul_assoc,S4cm]
  have e2 i : ∑ j ∈ J, z j*dt n (T i) (RA r (T j))=dt n (T i) (RA r G) := by simp only [RAsym r (T i),e]
  simp only [e2,e]
  --> ⊢ 2 * dt n G v ≤ (S4 n fun p q s t => max (dd r p q s t) 3 * v p q s t ^ 2) / 6 + dt n G (RA r G)
  have : 2*dt n (An G) v ≤ S4 n (fun p q s t => max (dd r p q s t) 3*v p q s t^2)+dt n (An G) (RA r G) := by
    simp only [dt,← S4cm,← S4add]; refine S4m fun p q s t => ?_
    --> p q s t : ℕ
    --> ⊢ 2 * (An G p q s t * v p q s t) ≤ max (dd r p q s t) 3 * v p q s t ^ 2 + An G p q s t * RA r G p q s t
    have : 0< max (dd r p q s t) 3 := by positivity
    simp only [RA,dve,dd] at *; generalize max _ (3:ℝ)=d at *
    --> d : ℝ;  this : 0 < d
    --> ⊢ 2 * (An G p q s t * v p q s t) ≤ d * v p q s t ^ 2 + An G p q s t * (An G p q s t / d)
    field_simp; /-> ⊢ 2 * An G p q s t * v p q s t * d ≤ v p q s t ^ 2 * d ^ 2 + An G p q s t ^ 2 -/ nlinarith [sq_nonneg (An G p q s t-d*v p q s t)]
  rw [dtA h,dtA (RAs _ _)] at this; /-> this : 2 * (6 * dt n G v) ≤ (S4 n fun p q s t => max (dd r p q s t) 3 * v p q s t ^ 2) + 6 * dt n G (RA r G) -/ linarith
def TO (k a b : ℕ) : T4 := fun p q r s => if p=a then if q=b then ff 0 k r s else 0 else 0
def TS (k a b : ℕ) : T4 := fun p q r s => if r=a then if s=b then ff 1 k p q else 0 else 0
def tO (n) (v : T4) (k a b) := S2 n fun p q => ff 0 k p q*v a b p q
def tS (n) (v : T4) (k a b) := S2 n fun p q => ff 1 k p q*v p q a b
lemma dO {k a b} (x : a< n) (y : b< n) : dt n (TO k a b) v=tO n v k a b := by simp [dt,S4,TO,tO,S2,x,y]
lemma dS {k a b} (x : a< n) (y : b< n) : dt n (TS k a b) v=tS n v k a b := by simp [dt,S4,TS,tS,S2,x,y]
lemma eGs {r k a b l c d} (x : c< nz r) (y : d< nz r) :
    tO (nz r) (RA r (TO l c d)) k a b=hO r k a b l c d-hO r k a b l d c ∧
    tO (nz r) (RA r (TS l c d)) k a b=gOS r k a b l c d ∧ tS (nz r) (RA r (TS l c d)) k a b=gSS r k a b l c d := by
  simp only [tO,tS,S2,RA,An,TO,TS,hO,gOS,gSS,fte,dve,div_eq_mul_inv,add_mul,sub_mul,mul_add,mul_sub,ite_zero_mul,mul_ite,mul_zero,sum_add_distrib,sum_sub_distrib,sum_ite_irrel,sum_const_zero,sum_ite_eq',mem_range,x,y,if_true,mul_assoc,ite_and]
  refine ⟨?_,?_,?_⟩ <;> split_ifs <;> ring
def TJ (r j : ℕ) := if ty r j=0 then TO (tk r j) (ta r j) (tb r j) else TS (tk r j) (ta r j) (tb r j)
lemma eGam (F : Facts) {r i j} (hr : r<3) (hi : i< nT r) (hj : j< nT r) : dt (nz r) (TJ r i) (RA r (TJ r j))=gam r i j := by
  obtain ⟨a,b,_⟩ := (F.2.2.2.2.2.2.2.2.2.2.2.2.2.2.1 r hr).2.1 i hi
  --> a : ta r i < nz r;  b : tb r i < nz r
  --> right✝ : (ty r i = 1 ∨ ty r i = 0 ∧ ta r i < tb r i) ∧ (if i < mE r then ty r i = 0 ∧ tk r i = KF else tk r i < KF) ∧ ∀ i_1 < i, ty r i_1 ≠ ty r i ∨ tk r i_1 ≠ tk r i ∨ ta r i_1 ≠ ta r i ∨ tb r i_1 ≠ tb r i
  obtain ⟨c,d,_⟩ := (F.2.2.2.2.2.2.2.2.2.2.2.2.2.2.1 r hr).2.1 j hj
  --> c : ta r j < nz r;  d : tb r j < nz r
  --> right✝ : (ty r j = 1 ∨ ty r j = 0 ∧ ta r j < tb r j) ∧ (if j < mE r then ty r j = 0 ∧ tk r j = KF else tk r j < KF) ∧ ∀ i < j, ty r i ≠ ty r j ∨ tk r i ≠ tk r j ∨ ta r i ≠ ta r j ∨ tb r i ≠ tb r j
  simp only [TJ,gam]; split_ifs
  --> h✝¹ : ty r i = 0;  h✝ : ty r j = 0
  --> ⊢ dt (nz r) (TO (tk r i) (ta r i) (tb r i)) (RA r (TO (tk r j) (ta r j) (tb r j))) = hO r (tk r i) (ta r i) (tb r i) (tk r j) (ta r j) (tb r j) - hO r (tk r i) (ta r i) (tb r i) (tk r j) (tb r j) (ta r j)
  · rw [dO a b,(eGs c d).1]
  --> h✝¹ : ty r i = 0;  h✝ : ¬ty r j = 0
  --> ⊢ dt (nz r) (TO (tk r i) (ta r i) (tb r i)) (RA r (TS (tk r j) (ta r j) (tb r j))) = gOS r (tk r i) (ta r i) (tb r i) (tk r j) (ta r j) (tb r j)
  · rw [dO a b,(eGs c d).2.1]
  --> h✝¹ : ¬ty r i = 0;  h✝ : ty r j = 0
  --> ⊢ dt (nz r) (TS (tk r i) (ta r i) (tb r i)) (RA r (TO (tk r j) (ta r j) (tb r j))) = gOS r (tk r j) (ta r j) (tb r j) (tk r i) (ta r i) (tb r i)
  · rw [RAsym,dO c d,(eGs a b).2.1]
  --> h✝¹ : ¬ty r i = 0;  h✝ : ¬ty r j = 0
  --> ⊢ dt (nz r) (TS (tk r i) (ta r i) (tb r i)) (RA r (TS (tk r j) (ta r j) (tb r j))) = gSS r (tk r i) (ta r i) (tb r i) (tk r j) (ta r j) (tb r j)
  · rw [dS a b,(eGs c d).2.2]
lemma M0 : 0< M := by decide
lemma nzM (r) : M ≤ nz r := by unfold nz; /-> ⊢ M ≤ if r = 2 then M + 1 else M -/ split_ifs <;> omega
lemma S2M {k} (h : k< KF) (r t) (g : ℕ → ℕ → ℝ) : S2 (nz r) (fun p q => ff t k p q*g p q)=S2 M fun p q => ff t k p q*g p q := by
  unfold nz; split_ifs; swap; /-> h✝ : ¬r = 2  ⊢ (S2 M fun p q => ff t k p q * g p q) = S2 M fun p q => ff t k p q * g p q -/ rfl
  --> h✝ : r = 2  ⊢ (S2 (M + 1) fun p q => ff t k p q * g p q) = S2 M fun p q => ff t k p q * g p q
  have a p : ff t k M p=0 := by simp [ff,h.ne]
  have b p : ff t k p M=0 := by simp [ff,h.ne]
  simp [S2,sum_range_succ,a,b]
lemma half (g : ℕ → ℕ → ℝ) (s : ∀ a b, g a b=g b a) (z : ∀ a, g a a=0) : S2 n g=2*S2 n fun a b => if a< b then g a b else 0 := by
  unfold S2; rw [two_mul]; nth_rw 2 [sum_comm]; simp only [← sum_add_distrib]
  --> ⊢ ∑ p ∈ range n, ∑ q ∈ range n, g p q = ∑ x ∈ range n, ∑ x_1 ∈ range n, ((if x_1 < x then g x_1 x else 0) + if x < x_1 then g x x_1 else 0)
  exact sum_congr rfl fun a _ => sum_congr rfl fun b _ => by grind
def WN (n) (v : T4) := ∑ k ∈ range KF, S2 n fun a b => tO M v k a b^2+tS M v k a b^2
def DN (n r) (v : T4) := S4 n fun p q s t => dd r p q s t*v p q s t^2
lemma tOa (h : As v) (k a b) : tO n v k b a= -tO n v k a b := by simp [tO,S2,h.a a b]
lemma tOz (h : As v) (k a) : tO n v k a a=0 := by linarith [tOa (n:=n) h k a a]
lemma Wle (F : Facts) {r} (hr : r<3) (h : As v) : ∑ j ∈ Ico (mE r) (nT r), dt (nz r) (TJ r j) v^2/(1+ty r j) ≤ WN (nz r) v/2 := by
  have K := (F.2.2.2.2.2.2.2.2.2.2.2.2.2.2.1 r hr).2.1
  --> K : ∀ j < nT r, ta r j < nz r ∧ tb r j < nz r ∧ (ty r j = 1 ∨ ty r j = 0 ∧ ta r j < tb r j) ∧ (if j < mE r then ty r j = 0 ∧ tk r j = KF else tk r j < KF) ∧ ∀ i < j, ty r i ≠ ty r j ∨ tk r i ≠ tk r j ∨ ta r i ≠ ta r j ∨ tb r i ≠ tb r j
  let g (x : ℕ×ℕ×ℕ×ℕ) := if x.2.1=0 then (if x.2.2.1< x.2.2.2 then tO M v x.1 x.2.2.1 x.2.2.2^2 else 0) else tS M v x.1 x.2.2.1 x.2.2.2^2/2
  calc _=∑ x ∈ (Ico (mE r) (nT r)).image fun j => (tk r j,ty r j,ta r j,tb r j), g x := by
        rw [sum_image]
        --> ⊢ … = ∑ x ∈ Ico (mE r) (nT r), g (tk r x, ty r x, ta r x, tb r x)
        · refine sum_congr rfl fun j hj => ?_
          --> j : ℕ;  hj : j ∈ Ico (mE r) (nT r)
          --> ⊢ dt (nz r) (TJ r j) v ^ 2 / (1 + ↑(ty r j)) = g (tk r j, ty r j, ta r j, tb r j)
          rw [mem_Ico] at hj
          --> hj : mE r ≤ j ∧ j < nT r
          obtain ⟨a,b,c,d,_⟩ := K j hj.2
          --> a : ta r j < nz r;  b : tb r j < nz r;  c : ty r j = 1 ∨ ty r j = 0 ∧ ta r j < tb r j
          --> d : if j < mE r then ty r j = 0 ∧ tk r j = KF else tk r j < KF
          --> right✝ : ∀ i < j, ty r i ≠ ty r j ∨ tk r i ≠ tk r j ∨ ta r i ≠ ta r j ∨ tb r i ≠ tb r j
          rw [if_neg (by omega)] at d
          --> d : tk r j < KF
          rcases c with c|c <;> norm_num [g,TJ,c,dO a b,dS a b,tO,tS,S2M d]
        --> ⊢ Set.InjOn (fun j => (tk r j, ty r j, ta r j, tb r j)) ↑(Ico (mE r) (nT r))
        · intro i hi j hj e
          --> i : ℕ;  hi : i ∈ ↑(Ico (mE r) (nT r));  j : ℕ;  hj : j ∈ ↑(Ico (mE r) (nT r))
          --> e : (fun j => (tk r j, ty r j, ta r j, tb r j)) i = (fun j => (tk r j, ty r j, ta r j, tb r j)) j
          --> ⊢ i = j
          simp at hi hj e
          --> hi : mE r ≤ i ∧ i < nT r;  hj : mE r ≤ j ∧ j < nT r
          --> e : tk r i = tk r j ∧ ty r i = ty r j ∧ ta r i = ta r j ∧ tb r i = tb r j
          have := (K i hi.2).2.2.2.2 j; have := (K j hj.2).2.2.2.2 i; /-> this✝ : j < i → ty r j ≠ ty r i ∨ tk r j ≠ tk r i ∨ ta r j ≠ ta r i ∨ tb r j ≠ tb r i;  this : i < j → ty r i ≠ ty r j ∨ tk r i ≠ tk r j ∨ ta r i ≠ ta r j ∨ tb r i ≠ tb r j -/ omega
    _ ≤ ∑ x ∈ range KF ×ˢ range 2 ×ˢ range (nz r) ×ˢ range (nz r), g x := by
        refine sum_le_sum_of_subset_of_nonneg (image_subset_iff.2 fun j hj => ?_) fun x _ _ => by simp only [g]; /-> x : ℕ × ℕ × ℕ × ℕ;  x✝¹ : x ∈ range KF ×ˢ range 2 ×ˢ range (nz r) ×ˢ range (nz r);  x✝ : x ∉ image (fun j => (tk r j, ty r j, ta r j, tb r j)) (Ico (mE r) (nT r))  ⊢ 0 ≤ if x.2.1 = 0 then if x.2.2.1 < x.2.2.2 then tO M v x.1 x.2.2.1 x.2.2.2 ^ 2 else 0 else tS M v x.1 x.2.2.1 x.2.2.2 ^ 2 / 2 -/ positivity
        --> j : ℕ;  hj : j ∈ Ico (mE r) (nT r)
        --> ⊢ (tk r j, ty r j, ta r j, tb r j) ∈ range KF ×ˢ range 2 ×ˢ range (nz r) ×ˢ range (nz r)
        rw [mem_Ico] at hj
        --> hj : mE r ≤ j ∧ j < nT r
        obtain ⟨a,b,c,d,_⟩ := K j hj.2
        --> a : ta r j < nz r;  b : tb r j < nz r;  c : ty r j = 1 ∨ ty r j = 0 ∧ ta r j < tb r j
        --> d : if j < mE r then ty r j = 0 ∧ tk r j = KF else tk r j < KF
        --> right✝ : ∀ i < j, ty r i ≠ ty r j ∨ tk r i ≠ tk r j ∨ ta r i ≠ ta r j ∨ tb r i ≠ tb r j
        rw [if_neg (by omega)] at d
        --> d : tk r j < KF
        simp only [mem_product,mem_range]; /-> ⊢ tk r j < KF ∧ ty r j < 2 ∧ ta r j < nz r ∧ tb r j < nz r -/ omega
    _=_ := by
        simp only [sum_product,WN]; rw [sum_div]; refine sum_congr rfl fun k _ => ?_
        --> k : ℕ;  x✝ : k ∈ range KF
        --> ⊢ ∑ x ∈ range 2, ∑ x_1 ∈ range (nz r), ∑ y ∈ range (nz r), g (k, x, x_1, y) = (S2 (nz r) fun a b => tO M v k a b ^ 2 + tS M v k a b ^ 2) / 2
        have := half (n:=nz r) (fun a b => tO M v k a b^2) (fun a b => by rw [tOa h,neg_sq]) (by simp [tOz h])
        --> this : (S2 (nz r) fun a b => tO M v k a b ^ 2) = 2 * S2 (nz r) fun a b => if a < b then tO M v k a b ^ 2 else 0
        simp only [S2,sum_add_distrib,sum_range_succ,sum_range_zero,g,if_true,one_ne_zero,if_false,← sum_div] at this ⊢; linarith
lemma enb (F : Facts) (p) : (p=0 ∧ -62.82 ≤ en p) ∨ (p ≠ 0 ∧ -18.1 ≤ en p) := by
  by_cases h : p=0
  --> h : p = 0
  · exact .inl ⟨h,by simpa [en,h,M0] using F.2.2.2.2.2.2.2.2.2.2.2.2.2.1.1⟩
  --> h : ¬p = 0
  refine .inr ⟨h,?_⟩; unfold en; split_ifs with k
  --> k : p < M  ⊢ -18.1 ≤ ep p
  exacts [(F.2.2.2.2.2.2.2.2.2.2.2.2.2.1.2 p k).resolve_left h,by norm_num]
lemma beb (r) : be r ≤ -139.7 := by unfold be be0; /-> ⊢ (if r = 0 then -142.8 else -139.7) ≤ -139.7 -/ split_ifs <;> norm_num
lemma core2 (F : Facts) (h : As v) (r) {p q s t} (z : v p q s t ≠ 0) : 3 ≤ dd r p q s t ∨ (t=0 ∧ ((p=0 ∧ q ≠ 0 ∧ s ≠ 0) ∨ (p ≠ 0 ∧ q=0 ∧ s ≠ 0) ∨ (p ≠ 0 ∧ q ≠ 0 ∧ s=0))) := by
  have : p ≠ q := fun e => z (e ▸ h.z1 ..)
  have : q ≠ s := fun e => z (e ▸ h.z2 ..)
  have : p ≠ s := fun e => z (e ▸ h.z3 ..)
  rcases enb F p with ⟨_,_⟩|⟨_,_⟩ <;> rcases enb F q with ⟨_,_⟩|⟨_,_⟩ <;> rcases enb F s with ⟨_,_⟩|⟨_,_⟩ <;> rcases enb F t with ⟨_,_⟩|⟨_,_⟩ <;>
    first | (right; omega) | (left; unfold dd; linarith [beb r])
def Ok (r) (v : T4) := ∀ a b, a< b → b< nz r → ok r a b=0 → v a b 0 0=0
lemma Dle (F : Facts) {r} (hr : r<3) (h : As v) (o : Ok r v) : S4 (nz r) (fun p q s t => max (dd r p q s t) 3*v p q s t^2) ≤ DN (nz r) r v+6*∑ j ∈ range (mE r), slk r (ta r j) (tb r j)*v (ta r j) (tb r j) 0 0^2 := by
  let g a b := slk r a b*v a b 0 0^2
  have g0 a b : 0 ≤ g a b := by simp only [g,slk]; /-> ⊢ 0 ≤ max (3 - (en a + en b + en 0 + en 0 - be r)) 0 * v a b 0 0 ^ 2 -/ positivity
  let G : T4 := fun p q s t => if s=0 then if t=0 then g p q else 0 else 0
  have G0 p q s t : 0 ≤ G p q s t := by simp only [G]; have := g0 p q; /-> this : 0 ≤ g p q  ⊢ 0 ≤ if s = 0 then if t = 0 then g p q else 0 else 0 -/ positivity
  have A : S4 (nz r) (fun p q s t => max (dd r p q s t) 3*v p q s t^2) ≤ DN (nz r) r v+3*S4 (nz r) G := by
    rw [← S4cy,DN,← S4add]; refine S4m fun p q s t => ?_
    --> p q s t : ℕ
    --> ⊢ max (dd r p q s t) 3 * v p q s t ^ 2 ≤ dd r p q s t * v p q s t ^ 2 + (G p q s t + G q s p t + G s p q t)
    have := G0 p q s t; have := G0 q s p t; have := G0 s p q t
    --> this✝¹ : 0 ≤ G p q s t;  this✝ : 0 ≤ G q s p t;  this : 0 ≤ G s p q t
    by_cases z : v p q s t=0
    --> z : v p q s t = 0
    · rw [z]; /-> ⊢ max (dd r p q s t) 3 * 0 ^ 2 ≤ dd r p q s t * 0 ^ 2 + (G p q s t + G q s p t + G s p q t) -/ linarith
    --> z : ¬v p q s t = 0
    rcases le_total 3 (dd r p q s t) with k|k
    --> k : 3 ≤ dd r p q s t
    · rw [max_eq_left k]; /-> ⊢ dd r p q s t * v p q s t ^ 2 ≤ dd r p q s t * v p q s t ^ 2 + (G p q s t + G q s p t + G s p q t) -/ linarith
    --> k : dd r p q s t ≤ 3
    have L a b : (3-dd r a b 0 0)*v a b 0 0^2 ≤ G a b 0 0 := mul_le_mul_of_nonneg_right (le_max_left _ _) (sq_nonneg _)
    rcases core2 F h r z with k|⟨rfl,⟨rfl,_⟩|⟨_,rfl,_⟩|⟨_,_,rfl⟩⟩
    --> k : 3 ≤ dd r p q s t
    · rw [max_eq_left k]; linarith
    --> right✝ : q ≠ 0 ∧ s ≠ 0;  this✝¹ : 0 ≤ G 0 q s 0;  this✝ : 0 ≤ G q s 0 0;  this : 0 ≤ G s 0 q 0
    --> z : ¬v 0 q s 0 = 0;  k : dd r 0 q s 0 ≤ 3
    --> ⊢ max (dd r 0 q s 0) 3 * v 0 q s 0 ^ 2 ≤ dd r 0 q s 0 * v 0 q s 0 ^ 2 + (G 0 q s 0 + G q s 0 0 + G s 0 q 0)
    all_goals rw [max_eq_right k]; unfold dd at *
    --> L : ∀ (a b : ℕ), (3 - (en a + en b + en 0 + en 0 - be r)) * v a b 0 0 ^ 2 ≤ G a b 0 0
    --> k : en 0 + en q + en s + en 0 - be r ≤ 3
    --> ⊢ 3 * v 0 q s 0 ^ 2 ≤ (en 0 + en q + en s + en 0 - be r) * v 0 q s 0 ^ 2 + (G 0 q s 0 + G q s 0 0 + G s 0 q 0)
    · have := L q s; rw [h.c 0 q s] at this; /-> this : (3 - (en q + en s + en 0 + en 0 - be r)) * v 0 q s 0 ^ 2 ≤ G q s 0 0 -/ linarith
    --> L : ∀ (a b : ℕ), (3 - (en a + en b + en 0 + en 0 - be r)) * v a b 0 0 ^ 2 ≤ G a b 0 0;  left✝ : p ≠ 0
    --> right✝ : s ≠ 0;  this✝¹ : 0 ≤ G p 0 s 0;  this✝ : 0 ≤ G 0 s p 0;  this : 0 ≤ G s p 0 0
    --> z : ¬v p 0 s 0 = 0;  k : en p + en 0 + en s + en 0 - be r ≤ 3
    --> ⊢ 3 * v p 0 s 0 ^ 2 ≤ (en p + en 0 + en s + en 0 - be r) * v p 0 s 0 ^ 2 + (G p 0 s 0 + G 0 s p 0 + G s p 0 0)
    · have := L s p; rw [← h.c] at this; /-> this : (3 - (en s + en p + en 0 + en 0 - be r)) * v p 0 s 0 ^ 2 ≤ G s p 0 0 -/ linarith
    --> L : ∀ (a b : ℕ), (3 - (en a + en b + en 0 + en 0 - be r)) * v a b 0 0 ^ 2 ≤ G a b 0 0;  left✝¹ : p ≠ 0
    --> left✝ : q ≠ 0;  this✝¹ : 0 ≤ G p q 0 0;  this✝ : 0 ≤ G q 0 p 0;  this : 0 ≤ G 0 p q 0
    --> z : ¬v p q 0 0 = 0;  k : en p + en q + en 0 + en 0 - be r ≤ 3
    --> ⊢ 3 * v p q 0 0 ^ 2 ≤ (en p + en q + en 0 + en 0 - be r) * v p q 0 0 ^ 2 + (G p q 0 0 + G q 0 p 0 + G 0 p q 0)
    · linarith [L p q]
  have B : S4 (nz r) G=S2 (nz r) g := by simp [S4,S2,G,M0.trans_le (nzM r)]
  rw [B,half g (fun a b => by simp only [g,slk,h.a a b,neg_sq,add_comm (en a)]) (by simp [g,h.z1])] at A
  --> A : … ≤ DN (nz r) r v + 3 * (2 * S2 (nz r) fun a b => if a < b then g a b else 0)
  have C : S2 (nz r) (fun a b => if a< b then g a b else 0) ≤ ∑ j ∈ range (mE r), g (ta r j) (tb r j) := by
    refine le_trans ?_ (sum_image_le_of_nonneg (f := fun x : ℕ×ℕ => g x.1 x.2) (g := fun j => (ta r j,tb r j)) fun _ _ => g0 _ _)
    --> ⊢ … ≤ ∑ u ∈ image (fun j => (ta r j, tb r j)) (range (mE r)), g u.1 u.2
    rw [S2,← sum_product',← sum_filter,← sum_filter_ne_zero]
    --> ⊢ ∑ x ∈ {a ∈ range (nz r) ×ˢ range (nz r) | a.1 < a.2} with g x.1 x.2 ≠ 0, g x.1 x.2 ≤ …
    refine sum_le_sum_of_subset_of_nonneg (fun ⟨a,b⟩ k => ?_) fun _ _ _ => g0 _ _
    --> x✝ : ℕ × ℕ;  a b : ℕ
    --> k : (a, b) ∈ {x ∈ {a ∈ range (nz r) ×ˢ range (nz r) | a.1 < a.2} | g x.1 x.2 ≠ 0}
    --> ⊢ (a, b) ∈ image (fun j => (ta r j, tb r j)) (range (mE r))
    simp only [mem_filter,mem_product,mem_range] at k
    --> k : ((a < nz r ∧ b < nz r) ∧ a < b) ∧ g a b ≠ 0
    obtain ⟨⟨⟨_,hb⟩,l⟩,z⟩ := k
    --> z : g a b ≠ 0;  l : a < b;  left✝ : a < nz r;  hb : b < nz r
    rcases (F.2.2.2.2.2.2.2.2.2.2.2.2.2.2.1 r hr).2.2 b hb a l with k|k|k|k
    --> k : a = 0
    · simp [g,k,h.z3] at z
    --> k : ok r a b = 0
    · simp [g,o a b l hb k] at z
    --> k : slk r a b = 0
    · simp [g,k] at z
    --> k : 0 < ∑ j ∈ range (mE r), if ta r j = a ∧ tb r j = b then 1 else 0
    · obtain ⟨j,a,b⟩ := exists_ne_zero_of_sum_ne_zero k.ne'
      --> z : g a✝ b✝ ≠ 0;  l : a✝ < b✝;  left✝ : a✝ < nz r;  hb : b✝ < nz r
      --> k : 0 < ∑ j ∈ range (mE r), if ta r j = a✝ ∧ tb r j = b✝ then 1 else 0;  j : ℕ;  a : j ∈ range (mE r)
      --> b : (if ta r j = a✝ ∧ tb r j = b✝ then 1 else 0) ≠ 0
      --> ⊢ (a✝, b✝) ∈ image (fun j => (ta r j, tb r j)) (range (mE r))
      exact mem_image.2 ⟨j,a,by simpa using b⟩
  linarith
def yv (r k) (v : T4) := ∑ j ∈ range (mE r), v (ta r j) (tb r j) 0 0*xi r k j
lemma fin0 (F : Facts) {r} (hr : r<3) (h : As v) (o : Ok r v) (Z : ℕ → ℕ → ℝ)
    (P : psd (mE r) fun i j => 2*Z i j-∑ k ∈ range (nT r), Z i k*(∑ l ∈ range (nT r), (if min k l ≤ max k l then gam r (max k l) (min k l) else 0)*Z j l+(if k< mE r then 0 else 1+(ty r k:ℝ))*Z j k)-(if i=j then slk r (ta r i) (tb r i) else 0)+∑ k ∈ range 6, nn r k/6*(xi r k i*xi r k j)) :
    0 ≤ DN (nz r) r v+3*WN (nz r) v+∑ k ∈ range 6, nn r k*yv r k v^2 := by
  let y j := v (ta r j) (tb r j) 0 0
  let z k := ∑ i ∈ range (mE r), y i*Z i k
  have A := ell (n:=nz r) h r (range (nT r)) (TJ r) z
  --> A : 2 * ∑ j ∈ range (nT r), z j * dt (nz r) (TJ r j) v ≤ (S4 (nz r) fun p q s t => max (dd r p q s t) 3 * v p q s t ^ 2) / 6 + ∑ i ∈ range (nT r), z i * ∑ j ∈ range (nT r), z j * dt (nz r) (TJ r i) (RA r (TJ r j))
  have p := psdq P y
  --> p : 0 ≤ qf (mE r) (fun i j => (2 * Z i j - ∑ k ∈ range (nT r), Z i k * (∑ l ∈ range (nT r), (if min k l ≤ max k l then gam r (max k l) (min k l) else 0) * Z j l + (if k < mE r then 0 else 1 + ↑(ty r k)) * Z j k) - if i = j then slk r (ta r i) (tb r i) else 0) + ∑ k ∈ range 6, nn r k / 6 * (xi r k i * xi r k j)) y
  simp only [qadd,qsub,qcm,qsum,qmul,qdiag] at p
  --> p : 0 ≤ 2 * qf (mE r) Z y - ∑ x ∈ range (nT r), (∑ i ∈ range (mE r), y i * Z i x) * ∑ i ∈ range (mE r), y i * (∑ l ∈ range (nT r), (if min x l ≤ max x l then gam r (max x l) (min x l) else 0) * Z i l + (if x < mE r then 0 else 1 + ↑(ty r x)) * Z i x) - ∑ i ∈ range (mE r), slk r (ta r i) (tb r i) * y i ^ 2 + ∑ x ∈ range 6, nn r x / 6 * ((∑ i ∈ range (mE r), y i * xi r x i) * ∑ i ∈ range (mE r), y i * xi r x i)
  have e k (hk : k ∈ range (nT r)) : z k*∑ j ∈ range (mE r), y j*(∑ l ∈ range (nT r), (if min k l ≤ max k l then gam r (max k l) (min k l) else 0)*Z j l+(if k< mE r then 0 else 1+(ty r k:ℝ))*Z j k)=z k*∑ l ∈ range (nT r), z l*dt (nz r) (TJ r k) (RA r (TJ r l))+(if k< mE r then 0 else 1+(ty r k:ℝ))*z k^2 := by
    simp only [mul_add (y _),sum_add_distrib]; rw [sswap,mul_add]
    --> ⊢ z k * ∑ j ∈ range (nT r), (if min k j ≤ max k j then gam r (max k j) (min k j) else 0) * ∑ i ∈ range (mE r), y i * Z i j + z k * ∑ x ∈ range (mE r), y x * (… * Z x k) = …
    refine congrArg₂ _ (congrArg _ (sum_congr rfl fun l hl => ?_)) ?_
    --> l : ℕ;  hl : l ∈ range (nT r)
    --> ⊢ (if min k l ≤ max k l then gam r (max k l) (min k l) else 0) * ∑ i ∈ range (mE r), y i * Z i l = …
    · rw [mem_range] at hk hl
      --> hk : k < nT r;  hl : l < nT r
      rw [if_pos min_le_max,← eGam F hr (by omega) (by omega),mxmn (fun k l => dt (nz r) (TJ r k) (RA r (TJ r l))) fun _ _ => RAsym ..,mul_comm]
    --> ⊢ z k * ∑ x ∈ range (mE r), y x * ((if k < mE r then 0 else 1 + ↑(ty r k)) * Z x k) = (if k < mE r then 0 else 1 + ↑(ty r k)) * z k ^ 2
    · simp only [mul_left_comm (y _),← mul_sum,z]; /-> ⊢ (∑ i ∈ range (mE r), y i * Z i k) * (… * ∑ i ∈ range (mE r), y i * Z i k) = … * (∑ i ∈ range (mE r), y i * Z i k) ^ 2 -/ ring
  rw [sum_congr rfl e,sum_add_distrib,qf,sswap] at p
  --> p : 0 ≤ 2 * ∑ j ∈ range (mE r), y j * ∑ i ∈ range (mE r), y i * Z i j - (∑ x ∈ range (nT r), z x * ∑ l ∈ range (nT r), z l * dt (nz r) (TJ r x) (RA r (TJ r l)) + ∑ x ∈ range (nT r), … * z x ^ 2) - … + …
  have le := (F.2.2.2.2.2.2.2.2.2.2.2.2.2.2.1 r hr).1
  --> le : mE r ≤ nT r
  have B : 2*∑ j ∈ range (mE r), y j*z j ≤ 2*∑ j ∈ range (nT r), z j*dt (nz r) (TJ r j) v+∑ k ∈ range (nT r), (if k< mE r then 0 else 1+(ty r k:ℝ))*z k^2+∑ j ∈ Ico (mE r) (nT r), dt (nz r) (TJ r j) v^2/(1+ty r j) := by
    rw [mul_sum,mul_sum,← sum_add_distrib,← sum_range_add_sum_Ico _ le,add_assoc,← sum_add_distrib]
    --> ⊢ ∑ i ∈ range (mE r), 2 * (y i * z i) ≤ ∑ k ∈ range (mE r), (2 * (z k * dt (nz r) (TJ r k) v) + …) + ∑ x ∈ Ico (mE r) (nT r), (2 * (z x * dt (nz r) (TJ r x) v) + (if x < mE r then 0 else 1 + ↑(ty r x)) * z x ^ 2 + dt (nz r) (TJ r x) v ^ 2 / (1 + ↑(ty r x)))
    refine le_add_of_le_of_nonneg (sum_le_sum fun j hj => ?_) (sum_nonneg fun j hj => ?_)
    --> j : ℕ;  hj : j ∈ range (mE r)
    --> ⊢ 2 * (y j * z j) ≤ 2 * (z j * dt (nz r) (TJ r j) v) + (if j < mE r then 0 else 1 + ↑(ty r j)) * z j ^ 2
    · rw [mem_range] at hj
      --> hj : j < mE r
      obtain ⟨a,b,_,d,_⟩ := (F.2.2.2.2.2.2.2.2.2.2.2.2.2.2.1 r hr).2.1 j (by omega)
      --> a : ta r j < nz r;  b : tb r j < nz r;  left✝ : ty r j = 1 ∨ ty r j = 0 ∧ ta r j < tb r j
      --> d : if j < mE r then ty r j = 0 ∧ tk r j = KF else tk r j < KF
      --> right✝ : ∀ i < j, ty r i ≠ ty r j ∨ tk r i ≠ tk r j ∨ ta r i ≠ ta r j ∨ tb r i ≠ tb r j
      rw [if_pos hj] at d
      --> d : ty r j = 0 ∧ tk r j = KF
      simp [hj,TJ,d,dO a b,tO,S2,ff,ite_and,M0.trans_le (nzM r),y,mul_comm (z j)]
    --> j : ℕ;  hj : j ∈ Ico (mE r) (nT r)
    --> ⊢ 0 ≤ 2 * (z j * dt (nz r) (TJ r j) v) + (if j < mE r then 0 else 1 + ↑(ty r j)) * z j ^ 2 + dt (nz r) (TJ r j) v ^ 2 / (1 + ↑(ty r j))
    · rw [if_neg (mem_Ico.1 hj).1.not_gt]; field_simp; /-> ⊢ 0 * (1 + ↑(ty r j)) ≤ z j * (1 + ↑(ty r j)) * (2 * dt (nz r) (TJ r j) v + z j * (1 + ↑(ty r j))) + dt (nz r) (TJ r j) v ^ 2 -/ nlinarith [sq_nonneg (z j*(1+ty r j)+dt (nz r) (TJ r j) v)]
  simp only [div_mul_eq_mul_div,← sum_div,← sq] at p
  --> p : 0 ≤ … + (∑ i ∈ range 6, nn r i * (∑ i_1 ∈ range (mE r), y i_1 * xi r i i_1) ^ 2) / 6
  unfold yv; /-> ⊢ 0 ≤ DN (nz r) r v + 3 * WN (nz r) v + ∑ k ∈ range 6, nn r k * (∑ j ∈ range (mE r), v (ta r j) (tb r j) 0 0 * xi r k j) ^ 2 -/ linarith [Dle F hr h o,Wle F hr h]
lemma fin1 (F : Facts) {r} (hr : r<3) (h : As v) (o : Ok r v) : 0 ≤ DN (nz r) r v+3*WN (nz r) v+∑ k ∈ range 6, nn r k*yv r k v^2 := by
  have := fin0 F hr h o
  --> this : ∀ (Z : ℕ → ℕ → ℝ), (psd (mE r) fun i j => (2 * Z i j - ∑ k ∈ range (nT r), Z i k * (∑ l ∈ range (nT r), (if min k l ≤ max k l then gam r (max k l) (min k l) else 0) * Z j l + (if k < mE r then 0 else 1 + ↑(ty r k)) * Z j k) - if i = j then slk r (ta r i) (tb r i) else 0) + ∑ k ∈ range 6, nn r k / 6 * (xi r k i * xi r k j)) → 0 ≤ DN (nz r) r v + 3 * WN (nz r) v + ∑ k ∈ range 6, nn r k * yv r k v ^ 2
  interval_cases r
  --> hr : 0 < 3;  o : Ok 0 v
  --> this : ∀ (Z : ℕ → ℕ → ℝ), (psd (mE 0) fun i j => (2 * Z i j - ∑ k ∈ range (nT 0), Z i k * (∑ l ∈ range (nT 0), (if min k l ≤ max k l then gam 0 (max k l) (min k l) else 0) * Z j l + (if k < mE 0 then 0 else 1 + ↑(ty 0 k)) * Z j k) - if i = j then slk 0 (ta 0 i) (tb 0 i) else 0) + ∑ k ∈ range 6, nn 0 k / 6 * (xi 0 k i * xi 0 k j)) → 0 ≤ DN (nz 0) 0 v + 3 * WN (nz 0) v + ∑ k ∈ range 6, nn 0 k * yv 0 k v ^ 2
  --> ⊢ 0 ≤ DN (nz 0) 0 v + 3 * WN (nz 0) v + ∑ k ∈ range 6, nn 0 k * yv 0 k v ^ 2
  exacts [this Z0 F.2.2.2.2.2.2.2.2.2.2.2.2.2.2.2.1,this Z1 F.2.2.2.2.2.2.2.2.2.2.2.2.2.2.2.2.1,this Z2 F.2.2.2.2.2.2.2.2.2.2.2.2.2.2.2.2.2.1]
lemma DNs (h : As v) (r) : DN (n+1) r v=DN n r v+3*∑ p ∈ range n, S2 n (fun q s => dd r n p q s*v n p q s^2)+∑ p ∈ range (n+1), S2 (n+1) fun q s => dd r p q s n*v p q s n^2 := by
  have a p q s : dd r p n q s=dd r n p q s := by unfold dd; /-> ⊢ en p + en n + en q + en s - be r = en n + en p + en q + en s - be r -/ ring
  have b p q s : dd r p q n s=dd r n p q s := by unfold dd; /-> ⊢ en p + en q + en n + en s - be r = en n + en p + en q + en s - be r -/ ring
  have c p q s : v p n q s^2=v n p q s^2 := by rw [h.a,neg_sq]
  trans ∑ p ∈ range (n+1), ∑ q ∈ range (n+1), ∑ s ∈ range (n+1), ∑ t ∈ range n, dd r p q s t*v p q s t^2+∑ p ∈ range (n+1), S2 (n+1) fun q s => dd r p q s n*v p q s n^2
  --> ⊢ DN (n + 1) r v = ∑ p ∈ range (n + 1), ∑ q ∈ range (n + 1), ∑ s ∈ range (n + 1), ∑ t ∈ range n, dd r p q s t * v p q s t ^ 2 + …
  · simp only [DN,S4,S2,← sum_add_distrib]; /-> ⊢ ∑ x ∈ range (n + 1), ∑ x_1 ∈ range (n + 1), ∑ x_2 ∈ range (n + 1), ∑ x_3 ∈ range (n + 1), dd r x x_1 x_2 x_3 * v x x_1 x_2 x_3 ^ 2 = ∑ x ∈ range (n + 1), ∑ x_1 ∈ range (n + 1), ∑ x_2 ∈ range (n + 1), (∑ t ∈ range n, dd r x x_1 x_2 t * v x x_1 x_2 t ^ 2 + dd r x x_1 x_2 n * v x x_1 x_2 n ^ 2) -/ exact sum_congr rfl fun _ _ => sum_congr rfl fun _ _ => sum_congr rfl fun _ _ => sum_range_succ _ _
  --> ⊢ (∑ p ∈ range (n + 1), ∑ q ∈ range (n + 1), ∑ s ∈ range (n + 1), ∑ t ∈ range n, dd r p q s t * v p q s t ^ 2 + …) = (DN n r v + 3 * ∑ p ∈ range n, S2 n fun q s => dd r n p q s * v n p q s ^ 2) + ∑ p ∈ range (n + 1), S2 (n + 1) fun q s => dd r p q s n * v p q s n ^ 2
  congr 1
  --> ⊢ … = DN n r v + …
  simp [sum_range_succ,h.z1,h.z2,h.z3,sum_add_distrib,DN,S4,S2]
  simp only [a,b,c,h.c n]; ring
lemma WNs (h : As v) : WN (n+1) v=WN n v+∑ k ∈ range KF, (∑ a ∈ range n, (2*tO M v k n a^2+tS M v k n a^2)+∑ a ∈ range (n+1), tS M v k a n^2) := by
  rw [WN,WN,← sum_add_distrib]; refine sum_congr rfl fun k _ => ?_
  --> k : ℕ;  x✝ : k ∈ range KF
  --> ⊢ (S2 (n + 1) fun a b => tO M v k a b ^ 2 + tS M v k a b ^ 2) = (S2 n fun a b => tO M v k a b ^ 2 + tS M v k a b ^ 2) + …
  have c a : tO M v k a n^2=tO M v k n a^2 := by rw [tOa h,neg_sq]
  simp only [S2,sum_range_succ,sum_add_distrib,← mul_sum,c,tOz h]; ring
lemma enQ (h : M ≤ n) : en n= -6.53 := if_neg h.not_gt
lemma finQ (F : Facts) (h : As v) (hn : M ≤ n) : 0 ≤ ∑ p ∈ range M, S2 M (fun q s => dd 2 n p q s*v n p q s^2)+∑ k ∈ range KF, ∑ a ∈ range M, (2*tO M v k n a^2+tS M v k n a^2) := by
  let i p := if p=M then n else p
  obtain ⟨w,hw⟩ : ∃ w : T4, ∀ p q r s, w p q r s=if (p=M ∨ q=M ∨ r=M) ∧ s ≠ M then v (i p) (i q) (i r) s else 0 := ⟨_,fun _ _ _ _ => rfl⟩
  have a : As w := ⟨fun p q r s => by rw [hw,hw,h.a (i p)]; split_ifs <;> first | omega | simp,fun p q r s => by rw [hw,hw,h.b _ (i q)]; /-> p q r s : ℕ  ⊢ (if (p = M ∨ r = M ∨ q = M) ∧ s ≠ M then -v (i p) (i q) (i r) s else 0) = -if (p = M ∨ q = M ∨ r = M) ∧ s ≠ M then v (i p) (i q) (i r) s else 0 -/ split_ifs <;> first | omega | simp⟩
  have := fin1 F (r:=2) (by omega) a fun a b l m o => by
    --> a b : ℕ;  l : a < b;  m : b < nz 2;  o : ok 2 a b = 0  ⊢ w a b 0 0 = 0
    simp [ok,nz] at m o; have := M0; /-> m : b ≤ M;  o : ¬b = M;  this : 0 < M -/ rw [hw,if_neg (by omega)]
  --> this : 0 ≤ DN (nz 2) 2 w + 3 * WN (nz 2) w + ∑ k ∈ range 6, nn 2 k * yv 2 k w ^ 2
  rw [sum_eq_zero fun k hk => by rw [(F.2.2.2.2.2.2.2.2.2.2.2.2.2.2.2.2.2.2.1.1 k (mem_range.1 hk)).1,zero_mul],show nz 2=M+1 from rfl,DNs a,WNs a] at this
  --> this : 0 ≤ ((DN M 2 w + 3 * ∑ p ∈ range M, S2 M fun q s => dd 2 M p q s * w M p q s ^ 2) + ∑ p ∈ range (M + 1), S2 (M + 1) fun q s => dd 2 p q s M * w p q s M ^ 2) + 3 * (WN M w + ∑ k ∈ range KF, (∑ a ∈ range M, (2 * tO M w k M a ^ 2 + tS M w k M a ^ 2) + ∑ a ∈ range (M + 1), tS M w k a M ^ 2)) + 0
  have ne (p : Fin M) : (p:ℕ) ≠ M := p.2.ne
  simp only [DN,WN,S4,S2,tO,tS,sum_range,hw,i,ne,ne_eq,or_self,or_true,true_or,not_true_eq_false,not_false_eq_true,and_true,and_false,if_true,if_false,mul_zero,sum_const_zero,zero_pow two_ne_zero,add_zero,zero_add,dd,enQ hn,enQ le_rfl] at this ⊢
  --> this : 0 ≤ 3 * ∑ x, ∑ x_1, ∑ x_2, (-6.53 + en ↑x + en ↑x_1 + en ↑x_2 - be 2) * v n ↑x ↑x_1 ↑x_2 ^ 2 + 3 * ∑ i, ∑ x, (2 * (∑ x_1, ∑ x_2, ff 0 ↑i ↑x_1 ↑x_2 * v n ↑x ↑x_1 ↑x_2) ^ 2 + (∑ x_1, ∑ x_2, ff 1 ↑i ↑x_1 ↑x_2 * v (↑x_1) (↑x_2) n ↑x) ^ 2)
  --> ⊢ 0 ≤ ∑ i, ∑ i_1, ∑ i_2, (-6.53 + en ↑i + en ↑i_1 + en ↑i_2 - be 2) * v n ↑i ↑i_1 ↑i_2 ^ 2 + ∑ i, ∑ i_1, (2 * (∑ i_2, ∑ i_3, ff 0 ↑i ↑i_2 ↑i_3 * v n ↑i_1 ↑i_2 ↑i_3) ^ 2 + (∑ i_2, ∑ i_3, ff 1 ↑i ↑i_2 ↑i_3 * v (↑i_2) (↑i_3) n ↑i_1) ^ 2)
  linarith
lemma fin2 (F : Facts) {r} (hr : r<2) (h : As v) (o : Ok r v) (hn : M ≤ n) : 0 ≤ DN n r v+3*WN n v+∑ k ∈ range 6, nn r k*yv r k v^2 := by
  induction n, hn using Nat.le_induction with
  --> ⊢ 0 ≤ DN M r v + 3 * WN M v + ∑ k ∈ range 6, nn r k * yv r k v ^ 2
  | base => simpa only [nz,hr.ne,if_false] using fin1 F (by omega) h o
  | succ n hn ih =>
    --> ih : 0 ≤ DN n r v + 3 * WN n v + ∑ k ∈ range 6, nn r k * yv r k v ^ 2
    --> ⊢ 0 ≤ DN (n + 1) r v + 3 * WN (n + 1) v + ∑ k ∈ range 6, nn r k * yv r k v ^ 2
    have m0 := M0
    --> m0 : 0 < M
    have A : 0 ≤ ∑ p ∈ range (n+1), S2 (n+1) fun q s => dd r p q s n*v p q s n^2 := sum_nonneg fun p _ => sum_nonneg fun q _ => sum_nonneg fun s _ => by
      --> p : ℕ;  x✝² : p ∈ range (n + 1);  q : ℕ;  x✝¹ : q ∈ range (n + 1);  s : ℕ;  x✝ : s ∈ range (n + 1)
      --> ⊢ 0 ≤ (fun q s => dd r p q s n * v p q s n ^ 2) q s
      by_cases z : v p q s n=0
      --> z : v p q s n = 0
      · simp [z]
      --> z : ¬v p q s n = 0
      exact mul_nonneg (by linarith [(core2 F h r z).resolve_right (by omega)]) (sq_nonneg _)
    have B : ∑ p ∈ range M, S2 M (fun q s => dd r n p q s*v n p q s^2) ≤ ∑ p ∈ range n, S2 n (fun q s => dd r n p q s*v n p q s^2) := by
      simp only [S2,← sum_product']
      --> ⊢ ∑ x ∈ range M ×ˢ range M ×ˢ range M, dd r n x.1 x.2.1 x.2.2 * v n x.1 x.2.1 x.2.2 ^ 2 ≤ ∑ x ∈ range n ×ˢ range n ×ˢ range n, dd r n x.1 x.2.1 x.2.2 * v n x.1 x.2.1 x.2.2 ^ 2
      refine sum_le_sum_of_subset_of_nonneg (by gcongr) fun ⟨p,q,s⟩ _ k => ?_
      --> x✝¹ : ℕ × ℕ × ℕ;  p q s : ℕ;  x✝ : (p, q, s) ∈ range n ×ˢ range n ×ˢ range n
      --> k : (p, q, s) ∉ range M ×ˢ range M ×ˢ range M
      --> ⊢ 0 ≤ dd r n (p, q, s).1 (p, q, s).2.1 (p, q, s).2.2 * v n (p, q, s).1 (p, q, s).2.1 (p, q, s).2.2 ^ 2
      simp only [mem_product,mem_range] at k
      --> k : ¬(p < M ∧ q < M ∧ s < M)
      have e : -62.82 ≤ en 0 := ((enb F 0).resolve_right (by simp)).2
      by_cases z : v n p q s=0
      --> z : v n p q s = 0
      · simp [z]
      --> z : ¬v n p q s = 0
      refine mul_nonneg ?_ (sq_nonneg _); dsimp only
      --> ⊢ 0 ≤ dd r n p q s
      rcases core2 F h r z with k|⟨rfl,k|⟨_,rfl,_⟩|⟨_,_,rfl⟩⟩
      --> k : 3 ≤ dd r n p q s
      · linarith
      --> x✝ : (p, q, 0) ∈ range n ×ˢ range n ×ˢ range n;  k✝ : ¬(p < M ∧ q < M ∧ 0 < M);  z : ¬v n p q 0 = 0
      --> k : n = 0 ∧ p ≠ 0 ∧ q ≠ 0  ⊢ 0 ≤ dd r n p q 0
      · omega
      --> left✝ : n ≠ 0;  right✝ : q ≠ 0;  x✝ : (0, q, 0) ∈ range n ×ˢ range n ×ˢ range n
      --> k : ¬(0 < M ∧ q < M ∧ 0 < M);  z : ¬v n 0 q 0 = 0  ⊢ 0 ≤ dd r n 0 q 0
      · unfold dd; /-> ⊢ 0 ≤ en n + en 0 + en q + en 0 - be r -/ linarith [beb r,enQ hn,enQ (n:=q) (by omega)]
      --> left✝¹ : n ≠ 0;  left✝ : p ≠ 0;  x✝ : (p, 0, 0) ∈ range n ×ˢ range n ×ˢ range n
      --> k : ¬(p < M ∧ 0 < M ∧ 0 < M);  z : ¬v n p 0 0 = 0  ⊢ 0 ≤ dd r n p 0 0
      · unfold dd; /-> ⊢ 0 ≤ en n + en p + en 0 + en 0 - be r -/ linarith [beb r,enQ hn,enQ (n:=p) (by omega)]
    have C : ∑ p ∈ range M, S2 M (fun q s => dd 2 n p q s*v n p q s^2) ≤ ∑ p ∈ range M, S2 M (fun q s => dd r n p q s*v n p q s^2) := by
      simp only [S2,dd]; gcongr; /-> a✝² : p✝ ∈ range M;  p : ℕ;  a✝¹ : p ∈ range M;  q : ℕ;  a✝ : q ∈ range M  ⊢ be r ≤ be 2 -/ exact beb r
    have D : ∑ k ∈ range KF, ∑ a ∈ range M, (2*tO M v k n a^2+tS M v k n a^2) ≤ ∑ k ∈ range KF, (∑ a ∈ range n, (2*tO M v k n a^2+tS M v k n a^2)+∑ a ∈ range (n+1), tS M v k a n^2) :=
      sum_le_sum fun k _ => le_add_of_le_of_nonneg (sum_le_sum_of_subset_of_nonneg (range_mono hn) fun _ _ _ => by positivity) (by positivity)
    rw [DNs h,WNs h]; /-> ⊢ 0 ≤ ((DN n r v + 3 * ∑ p ∈ range n, S2 n fun q s => dd r n p q s * v n p q s ^ 2) + ∑ p ∈ range (n + 1), S2 (n + 1) fun q s => dd r p q s n * v p q s n ^ 2) + 3 * (WN n v + ∑ k ∈ range KF, (∑ a ∈ range n, (2 * tO M v k n a ^ 2 + tS M v k n a ^ 2) + ∑ a ∈ range (n + 1), tS M v k a n ^ 2)) + … -/ linarith [finQ F h hn]
end
end
section
open Numerics
abbrev Cf (n : ℕ) := Fin n → Space
instance (n) : (volume : Measure (Cf n)).IsAddHaarMeasure := inferInstanceAs (Measure.pi _).IsAddHaarMeasure
section
variable {n : ℕ}
def Cc (u : Cf n → ℝ) := Continuous u ∧ HasCompactSupport u
lemma Cc.g {u : Cf n → ℝ} (h : Cc u) : Good u := goodc h.1 h.2
def ce (n) : Space×Cf n ≃ᵐ Cf (n+1) := (MeasurableEquiv.piFinSuccAbove (fun _ => Space) 0).symm
lemma cee (z : Space×Cf n) : ce n z=Fin.cons z.1 z.2 := by simp [ce,Fin.consEquiv]
lemma slice {G : Cf (n+1) → ℝ} (h : Integrable G) : Integrable (fun y : Cf n => ∫ x, G (Fin.cons x y)) ∧ ∫ y : Cf n, ∫ x, G (Fin.cons x y)=∫ z, G z := by
  have m : MeasurePreserving (ce n) (volume.prod volume) volume := (volume_preserving_piFinSuccAbove (fun _ => Space) 0).symm
  have i := m.integrable_comp_of_integrable h
  --> i : Integrable (G ∘ ⇑(ce n)) (volume.prod volume)
  rw [← m.integral_comp']
  --> ⊢ … ∧ … = ∫ (x : Space × Cf n), G ((ce n) x) ∂volume.prod volume
  simp only [Function.comp_def,cee] at i ⊢
  --> i : Integrable (fun x => G (Fin.cons x.1 x.2)) (volume.prod volume)
  --> ⊢ … ∧ … = ∫ (x : Space × Cf n), G (Fin.cons x.1 x.2) ∂volume.prod volume
  exact ⟨i.integral_prod_right,(integral_prod_symm _ i).symm⟩
lemma csl {X Y : Type} [TopologicalSpace X] [TopologicalSpace Y] [T2Space Y] {u : X → ℝ} (h : HasCompactSupport u) (p : X → Y) (c : Continuous p) (s : Y → X) (e : ∀ y, p (s y)=y) : HasCompactSupport fun y => u (s y) :=
  .intro (h.image c) fun y k => by_contra fun z => k ⟨s y,subset_closure z,e y⟩
lemma Cc.sl {u : Cf (n+1) → ℝ} (h : Cc u) (y : Cf n) : Good fun x => u (Fin.cons x y) :=
  goodc (h.1.comp (by fun_prop)) (csl h.2 (· 0) (by fun_prop) _ (by simp))
def ctr (e : Space → ℝ) (u : Cf (n+1) → ℝ) (y : Cf n) := ip e fun x => u (Fin.cons x y)
lemma Cc.ct {u : Cf (n+1) → ℝ} (h : Cc u) {e} (m : MemLp e 2) : Cc (ctr e u) := by
  constructor
  --> ⊢ Continuous (ctr e u)
  · have k := h.2.image (continuous_apply 0)
    --> k : IsCompact ((fun p => p 0) '' tsupport u)
    exact continuousOn_univ.1 (continuousOn_integral_bilinear_of_locally_integrable_of_compact_support (ContinuousLinearMap.mul ℝ ℝ) (f := fun (y : Cf n) x => u (Fin.cons x y)) k (h.1.comp (by fun_prop)).continuousOn (fun y x _ k => by_contra fun z => k ⟨_,subset_closure z,by simp⟩) ((m.locallyIntegrable one_le_two).integrableOn_isCompact k))
  --> ⊢ HasCompactSupport (ctr e u)
  · refine .intro (h.2.image (f := Fin.tail) (by fun_prop)) fun y k => ?_
    --> y : Cf n;  k : y ∉ Fin.tail '' tsupport u  ⊢ ctr e u y = 0
    have this x : u (Fin.cons x y)=0 := by_contra fun z => k ⟨_,subset_closure z,by simp⟩
    simp [ctr,ip,this]
structure Frame (e : ℕ → Space → ℝ) : Prop where
  l : ∀ p, MemLp (e p) 2
  p : ∀ p< M, e p=ph p
  s : ∀ f, Good f → HasSum (fun p => ip (e p) f^2) (ip f f)
lemma exframe {H : Type} [NormedAddCommGroup H] [InnerProductSpace ℝ H] [CompleteSpace H] [SecondCountableTopology H] : ∃ b : ℕ → H, ∀ x, HasSum (fun p => ⟪b p,x⟫^2) ⟪x,x⟫ := …  -- left out, as it's proved elsewhere
lemma exF (F : Facts) : ∃ e, Frame e := by
  have : Fact ((2:ENNReal) ≠ ⊤) := ⟨by simp⟩
  obtain ⟨b,hb⟩ := exframe (H := Lp ℝ 2 (volume : Measure Space))
  --> b : ℕ → ↥(Lp ℝ 2 volume);  hb : ∀ (x : ↥(Lp ℝ 2 volume)), HasSum (fun p => ⟪b p, x⟫ ^ 2) ⟪x, x⟫
  obtain ⟨v,hv⟩ : ∃ v : ℕ → Lp ℝ 2 (volume : Measure Space), ∀ p, v p=(phG p).l2.toLp _ := ⟨_,fun _ => rfl⟩
  --> v : ℕ → ↥(Lp ℝ 2 volume);  hv : ∀ (p : ℕ), v p = MemLp.toLp (ph p) ⋯
  let Q x := x-∑ p ∈ range M, ⟪v p,x⟫•v p
  have q x y : ⟪Q x,y⟫=⟪x,y⟫-∑ p ∈ range M, ⟪v p,x⟫*⟪v p,y⟫ := by simp only [Q,inner_sub_left,sum_inner,real_inner_smul_left]
  have s x y : ⟪Q x,y⟫=⟪x,Q y⟫ := by rw [← real_inner_comm x,q,q,real_inner_comm x]; /-> ⊢ ⟪x, y⟫ - ∑ p ∈ range M, ⟪v p, x⟫ * ⟪v p, y⟫ = ⟪x, y⟫ - ∑ p ∈ range M, ⟪v p, y⟫ * ⟪v p, x⟫ -/ simp only [mul_comm]
  have z x p (h : p ∈ range M) : ⟪v p,Q x⟫=0 := by
    rw [real_inner_comm,q,sum_congr rfl (g := fun j => ⟪v j,x⟫*if j=p then 1 else 0) fun j k => by rw [← phON F j (mem_range.1 k) p (mem_range.1 h),hv,hv,ip_toLp]]
    --> ⊢ (⟪x, v p⟫ - ∑ j ∈ range M, ⟪v j, x⟫ * if j = p then 1 else 0) = 0
    simp [h,real_inner_comm x]
  refine ⟨fun p => if p< M then ph p else Q (b (p-M)),fun p => by split_ifs; exacts [(phG p).l2,Lp.memLp _],fun p h => if_pos h,fun f g => ?_⟩
  --> f : Space → ℝ;  g : Good f
  --> ⊢ HasSum (fun p => ip (if p < M then ph p else ↑↑(Q (b (p - M)))) f ^ 2) (ip f f)
  rw [← hasSum_nat_add_iff' M]
  --> ⊢ HasSum (fun n => ip (if n + M < M then ph (n + M) else ↑↑(Q (b (n + M - M)))) f ^ 2) (ip f f - ∑ i ∈ range M, ip (if i < M then ph i else ↑↑(Q (b (i - M)))) f ^ 2)
  have := hb (Q (g.l2.toLp f))
  --> this : HasSum (fun p => ⟪b p, Q (MemLp.toLp f ⋯)⟫ ^ 2) ⟪Q (MemLp.toLp f ⋯), Q (MemLp.toLp f ⋯)⟫
  rw [q,sum_eq_zero fun p h => by rw [z _ p h,mul_zero],sub_zero,← s,q] at this
  --> this : HasSum … (⟪MemLp.toLp f ⋯, MemLp.toLp f ⋯⟫ - ∑ p ∈ range M, ⟪v p, MemLp.toLp f ⋯⟫ * ⟪v p, MemLp.toLp f ⋯⟫)
  simp only [← s,hv,ip_toLp,← sq] at this
  --> this : HasSum (fun p => ⟪Q (b p), MemLp.toLp f ⋯⟫ ^ 2) (ip f f - ∑ x ∈ range M, ip (ph x) f ^ 2)
  rw [sum_congr rfl fun p h => by rw [if_pos (mem_range.1 h)]]
  --> ⊢ HasSum … (ip f f - ∑ p ∈ range M, ip (ph p) f ^ 2)
  refine this.congr_fun fun p => ?_
  --> p : ℕ
  --> ⊢ ip (if p + M < M then ph (p + M) else ↑↑(Q (b (p + M - M)))) f ^ 2 = ⟪Q (b p), MemLp.toLp f ⋯⟫ ^ 2
  rw [if_neg (by omega),Nat.add_sub_cancel,← ip_toLp (Lp.memLp _) g.l2,Lp.toLp_coeFn]
def pr (f : Fin n → Space → ℝ) (x : Cf n) := ∏ i, f i (x i)
lemma prL {f : Fin n → Space → ℝ} (h : ∀ i, MemLp (f i) 2) : MemLp (pr f) 2 := by
  refine (memLp_two_iff_integrable_sq (aestronglyMeasurable_fun_prod _ fun i _ => (h i).1.comp_quasiMeasurePreserving (Measure.quasiMeasurePreserving_eval _ i))).2 ?_
  --> ⊢ Integrable (fun x => (∏ i, (f i ∘ Function.eval i) x) ^ 2) (Measure.pi fun i => volume)
  simp only [← prod_pow]; /-> ⊢ Integrable (fun x => ∏ x_1, (f x_1 ∘ Function.eval x_1) x ^ 2) (Measure.pi fun i => volume) -/ exact Integrable.fintype_prod fun i => (h i).integrable_sq
def co (e : ℕ → Space → ℝ) (u : Cf n → ℝ) (a : Fin n → ℕ) := ip (pr fun i => e (a i)) u
variable {e : ℕ → Space → ℝ}
lemma coI (E : Frame e) {u : Cf n → ℝ} (h : Good u) (a : Fin n → ℕ) : Integrable fun x => pr (fun i => e (a i)) x*u x := (prL fun _ => E.l _).integrable_mul h.l2
lemma co_cons (E : Frame e) {u : Cf (n+1) → ℝ} (h : Cc u) (p a) : co e (ctr (e p) u) a=co e u (Matrix.vecCons p a) := by
  refine Eq.trans ?_ (slice (coI E h.g _)).2
  --> ⊢ co e (ctr (e p) u) a = ∫ (y : Cf n) (x : Space), pr (fun i => e (Matrix.vecCons p a i)) (Fin.cons x y) * u (Fin.cons x y)
  simp only [co,ip,ctr,← integral_const_mul]; congr 1; ext y; congr 1; ext x; simp [pr,Fin.prod_univ_succ]; /-> y : Cf n;  x : Space  ⊢ (∏ x, e (a x) (y x)) * (e p x * u (Fin.cons x y)) = (e p x * ∏ x, e (a x) (y x)) * u (Fin.cons x y) -/ ring
def BS (N : ℕ) : ∀ n, ((Fin n → ℕ) → ℝ) → ℝ
  | 0,f => (f ![])^2
  | n+1,f => ∑ p ∈ range N, BS N n fun a => f (Matrix.vecCons p a)
lemma parse (E : Frame e) {u : Cf n → ℝ} (h : Cc u) : (∀ N, 0 ≤ BS N n (co e u) ∧ BS N n (co e u) ≤ ip u u) ∧ Tendsto (fun N => BS N n (co e u)) atTop (𝓝 (ip u u)) := by
  induction n with
  --> u : Cf 0 → ℝ
  --> ⊢ (∀ (N : ℕ), 0 ≤ BS N 0 (co e u) ∧ BS N 0 (co e u) ≤ ip u u) ∧ Tendsto (fun N => BS N 0 (co e u)) atTop (𝓝 (ip u u))
  | zero => simp [BS,co,ip,pr,integral_unique,volume_pi,sq,mul_self_nonneg,Measure.real]
  | succ n ih =>
    --> ih : ∀ {u : Cf n → ℝ}, Cc u → (∀ (N : ℕ), 0 ≤ BS N n (co e u) ∧ BS N n (co e u) ≤ ip u u) ∧ Tendsto (fun N => BS N n (co e u)) atTop (𝓝 (ip u u))
    --> u : Cf (n + 1) → ℝ
    --> ⊢ (∀ (N : ℕ), 0 ≤ BS N (n + 1) (co e u) ∧ BS N (n + 1) (co e u) ≤ ip u u) ∧ Tendsto (fun N => BS N (n + 1) (co e u)) atTop (𝓝 (ip u u))
    have c p := h.ct (E.l p)
    --> c : ∀ (p : ℕ), Cc (ctr (e p) u)
    have S := slice (h.g.mul h.g).i
    --> S : Integrable (fun y => ∫ (x : Space), u (Fin.cons x y) * u (Fin.cons x y)) volume ∧ ∫ (y : Cf n) (x : Space), u (Fin.cons x y) * u (Fin.cons x y) = ∫ (z : Cf (n + 1)), u z * u z
    have s y := E.s _ (h.sl y); simp only [sq] at s
    --> s : ∀ (y : Cf n), HasSum (fun p => (ip (e p) fun x => u (Fin.cons x y)) * ip (e p) fun x => u (Fin.cons x y)) (ip (fun x => u (Fin.cons x y)) fun x => u (Fin.cons x y))
    have H : HasSum (fun p => ip (ctr (e p) u) (ctr (e p) u)) (ip u u) := by
      rw [ip,← S.2]
      --> ⊢ HasSum … (∫ (y : Cf n) (x : Space), u (Fin.cons x y) * u (Fin.cons x y))
      exact hasSum_integral_of_dominated_convergence (fun p y => ctr (e p) u y*ctr (e p) u y) (fun p => ((c p).g.mul (c p).g).i.1) (by simp) (.of_forall fun y => (s y).summable) (S.1.congr (.of_forall fun y => (s y).tsum_eq.symm)) (.of_forall s)
    simp only [BS,← co_cons E h]
    --> ⊢ (∀ (N : ℕ), (0 ≤ ∑ x ∈ range N, BS N n fun a => co e (ctr (e x) u) a) ∧ (∑ x ∈ range N, BS N n fun a => co e (ctr (e x) u) a) ≤ ip u u) ∧ Tendsto (fun N => ∑ x ∈ range N, BS N n fun a => co e (ctr (e x) u) a) atTop (𝓝 (ip u u))
    refine ⟨fun N => ⟨sum_nonneg fun p _ => ((ih (c p)).1 N).1,(sum_le_sum fun p _ => ((ih (c p)).1 N).2).trans (sum_le_hasSum _ (fun _ _ => ip0 _) H)⟩,?_⟩
    --> ⊢ Tendsto (fun N => ∑ x ∈ range N, BS N n fun a => co e (ctr (e x) u) a) atTop (𝓝 (ip u u))
    rw [← H.tsum_eq]; refine Tendsto.congr (fun N => (sum_eq_tsum_indicator _ (range N)).symm) ?_
    --> ⊢ Tendsto (fun N => ∑' (x : ℕ), (↑(range N)).indicator (fun x => …) x) atTop (𝓝 (∑' (b : ℕ), ip (ctr (e b) u) (ctr (e b) u)))
    refine tendsto_tsum_of_dominated_convergence H.summable (fun p => (ih (c p)).2.congr' ?_) (.of_forall fun N p => (norm_indicator_le_norm_self _ _).trans ((abs_of_nonneg ((ih (c p)).1 N).1).trans_le ((ih (c p)).1 N).2))
    --> p : ℕ
    --> ⊢ (fun N => BS N n (co e (ctr (e p) u))) =ᶠ[atTop] fun x => (↑(range x)).indicator (fun x_1 => BS x n fun a => co e (ctr (e x_1) u) a) p
    filter_upwards [eventually_gt_atTop p] with N k; /-> N : ℕ;  k : p < N  ⊢ BS N n (co e (ctr (e p) u)) = (↑(range N)).indicator (fun x => BS N n fun a => co e (ctr (e x) u) a) p -/ simp [k]
abbrev X4 := Cf 4
def Sm (u : X4 → ℝ) := ContDiff ℝ (⊤:ℕ∞) u ∧ HasCompactSupport u
variable {u f g : X4 → ℝ}
lemma Sm.nc (h : Sm u) : Nice u := nicec h.1 h.2
lemma Sm.c (h : Sm u) : Cc u := ⟨h.1.continuous,h.2⟩
def dir (i : Fin 4) (k : Fin 3) : X4 := Pi.single i (ee k)
lemma axN (i : Fin 4) (a : Space) : Ax (fun x : X4 => x i-a) (dir i) := ⟨by fun_prop,fun _ _ _ => by simp [dir]; /-> ⊢ x✝² i + x✝¹ • ee x✝ - a = x✝² i - a + x✝¹ • ee x✝ -/ abel⟩
lemma axE {i j : Fin 4} (h : i ≠ j) : Ax (fun x : X4 => x i-x j) (dir i) := ⟨by fun_prop,fun _ _ _ => by simp [dir,h.symm]; /-> ⊢ x✝² i + x✝¹ • ee x✝ - x✝² j = x✝² i - x✝² j + x✝¹ • ee x✝ -/ abel⟩
def VN (i : Fin 4) (a : Space) := pot fun x : X4 => 1/‖x i-a‖
def VE (i j : Fin 4) := pot fun x : X4 => 1/‖x i-x j‖
def h1 (i : Fin 4) (f g : X4 → ℝ) := kin (dir i) f g/2-11*VN i cA f g-3*VN i cB f g
def v4 (e : ℕ → Space → ℝ) (u : X4 → ℝ) : T4 := fun p q r s => co e u ![p,q,r,s]
lemma lift1 (F : Facts) (h : Sm u) : ∑ p ∈ range M, (ep p+6.53)*ip (ctr (ph p) u) (ctr (ph p) u) ≤ h1 0 u u+6.53*ip u u := by
  have a := h.nc
  --> a : Nice u
  have N (y : Cf 3) : Nice fun x => u (Fin.cons x y) := nicec (h.1.comp (contDiff_pi.2 (Fin.cases contDiff_id fun _ => contDiff_const))) (csl h.2 (· 0) (by fun_prop) _ (by simp))
  have d (y : Cf 3) k x : D (ee k) (fun x => u (Fin.cons x y)) x=D (dir 0 k) u (Fin.cons x y) := by
    refine HD.eq (HasDerivAt.congr_of_eventuallyEq (hd (dir 0 k) (a.d (Fin.cons x y))) (.of_forall fun t => congrArg u (funext (Fin.cases ?_ ?_)))) ((N y).d x) <;> simp [dir]
  have K k := slice ((a.p (dir 0 k)).mul (a.p (dir 0 k))).i
  --> K : ∀ (k : Fin 3), Integrable (fun y => ∫ (x : Space), D (dir 0 k) u (Fin.cons x y) * D (dir 0 k) u (Fin.cons x y)) volume ∧ ∫ (y : Cf 3) (x : Space), D (dir 0 k) u (Fin.cons x y) * D (dir 0 k) u (Fin.cons x y) = ∫ (z : Cf (3 + 1)), D (dir 0 k) u z * D (dir 0 k) u z
  have V c := slice ((axN 0 c).wt u u a a)
  --> V : ∀ (c : Space), Integrable (fun y => ∫ (x : Space), (fun x => 1 / ‖x 0 - c‖) (Fin.cons x y) * (u (Fin.cons x y) * u (Fin.cons x y))) volume ∧ ∫ (y : Cf 3) (x : Space), (fun x => 1 / ‖x 0 - c‖) (Fin.cons x y) * (u (Fin.cons x y) * u (Fin.cons x y)) = ∫ (z : Cf (3 + 1)), (fun x => 1 / ‖x 0 - c‖) z * (u z * u z)
  have I := slice (a.g.mul a.g).i
  --> I : Integrable (fun y => ∫ (x : Space), u (Fin.cons x y) * u (Fin.cons x y)) volume ∧ ∫ (y : Cf 3) (x : Space), u (Fin.cons x y) * u (Fin.cons x y) = ∫ (z : Cf (3 + 1)), u z * u z
  have c p := (h.c.ct (phG p).l2).g
  --> c : ∀ (p : ℕ), Good (ctr (ph p) u)
  have i0 p := ((c p).mul (c p)).cm (ep p+6.53)
  --> i0 : ∀ (p : ℕ), Good fun x => (ep p + 6.53) * (ctr (ph p) u x * ctr (ph p) u x)
  have i1 := (integrable_finsetSum univ fun k _ => (K k).1).div_const 2
  --> i1 : Integrable (fun x => (∑ i, ∫ (x_1 : Space), D (dir 0 i) u (Fin.cons x_1 x) * D (dir 0 i) u (Fin.cons x_1 x)) / 2) volume
  have i2 := (V cA).1.const_mul 11; have i3 := (V cB).1.const_mul 3; have i4 := I.1.const_mul 6.53
  --> i2 : Integrable (fun x => 11 * ∫ (x_1 : Space), (fun x => 1 / ‖x 0 - cA‖) (Fin.cons x_1 x) * (u (Fin.cons x_1 x) * u (Fin.cons x_1 x))) volume
  --> i3 : Integrable (fun x => 3 * ∫ (x_1 : Space), (fun x => 1 / ‖x 0 - cB‖) (Fin.cons x_1 x) * (u (Fin.cons x_1 x) * u (Fin.cons x_1 x))) volume
  --> i4 : Integrable (fun x => 6.53 * ∫ (x_1 : Space), u (Fin.cons x_1 x) * u (Fin.cons x_1 x)) volume
  have := integral_mono (Good.sum (range M) i0).i (((i1.sub i2).sub i3).add i4) fun y => by
    --> y : Cf 3  ⊢ (long)
    simpa only [sq,kin,ip,pot,cou,d,ctr,Fin.cons_zero,Pi.add_apply,Pi.sub_apply] using one_body F (N y)
  rw [integral_add' ((i1.sub i2).sub i3) i4,integral_sub' (i1.sub i2) i3,integral_sub' i1 i2,integral_div,integral_finsetSum _ fun k _ => (K k).1,integral_finsetSum _ fun p _ => (i0 p).i] at this
  simp only [integral_const_mul,(K _).2,(V _).2,I.2] at this; /-> this : ∑ x ∈ range M, (ep x + 6.53) * ∫ (a : Cf 3), ctr (ph x) u a * ctr (ph x) u a ≤ (((∑ x, ∫ (z : Cf (3 + 1)), D (dir 0 x) u z * D (dir 0 x) u z) / 2 - 11 * ∫ (z : Cf (3 + 1)), 1 / ‖z 0 - cA‖ * (u z * u z)) - 3 * ∫ (z : Cf (3 + 1)), 1 / ‖z 0 - cB‖ * (u z * u z)) + 6.53 * ∫ (z : Cf (3 + 1)), u z * u z -/ exact this
lemma lim1 (F : Facts) (E : Frame e) (h : Sm u) : ∃ l ≤ h1 0 u u, Tendsto (fun N => S4 N fun p q r s => en p*v4 e u p q r s^2) atTop (𝓝 l) := by
  have T := (tendsto_finsetSum (range M) fun p _ => (parse E (h.c.ct (phG p).l2)).2.const_mul (ep p+6.53)).sub ((parse E h.c).2.const_mul 6.53)
  --> T : Tendsto (fun x => ∑ c ∈ range M, (ep c + 6.53) * BS x 3 (co e (ctr (ph c) u)) - 6.53 * BS x 4 (co e u)) atTop (𝓝 (∑ c ∈ range M, (ep c + 6.53) * ip (ctr (ph c) u) (ctr (ph c) u) - 6.53 * ip u u))
  refine ⟨_,sub_le_iff_le_add.2 (lift1 F h),T.congr' ?_⟩
  --> ⊢ (fun x => ∑ c ∈ range M, (ep c + 6.53) * BS x 3 (co e (ctr (ph c) u)) - 6.53 * BS x 4 (co e u)) =ᶠ[atTop] fun N => …
  filter_upwards [eventually_ge_atTop M] with N hN
  --> N : ℕ;  hN : M ≤ N
  --> ⊢ ∑ c ∈ range M, (ep c + 6.53) * BS N 3 (co e (ctr (ph c) u)) - 6.53 * BS N 4 (co e u) = …
  rw [sum_congr rfl (g := fun p => (en p+6.53)*BS N 3 (co e (ctr (e p) u))) fun p k => by rw [E.p p (mem_range.1 k),en,if_pos (mem_range.1 k)],sum_subset (range_mono hN) fun p _ k => by rw [enQ (by simpa using k)]; /-> p : ℕ;  x✝ : p ∈ range N;  k : p ∉ range M  ⊢ (-6.53 + 6.53) * BS N 3 (co e (ctr (e p) u)) = 0 -/ simp]
  --> ⊢ ∑ x ∈ range N, (en x + 6.53) * BS N 3 (co e (ctr (e x) u)) - 6.53 * BS N 4 (co e u) = …
  simp only [BS,co_cons E h.c,S4,v4,add_mul,sum_add_distrib,← mul_sum]; /-> ⊢ ∑ x ∈ range N, en x * ∑ p ∈ range N, ∑ p_1 ∈ range N, ∑ p_2 ∈ range N, co e u ![x, p, p_1, p_2] ^ 2 + 6.53 * ∑ i ∈ range N, ∑ p ∈ range N, ∑ p_1 ∈ range N, ∑ p_2 ∈ range N, co e u ![i, p, p_1, p_2] ^ 2 - 6.53 * ∑ p ∈ range N, ∑ p_1 ∈ range N, ∑ p_2 ∈ range N, ∑ p_3 ∈ range N, co e u ![p, p_1, p_2, p_3] ^ 2 = ∑ x ∈ range N, en x * ∑ i ∈ range N, ∑ i_1 ∈ range N, ∑ i_2 ∈ range N, co e u ![x, i, i_1, i_2] ^ 2 -/ ring
lemma Cc.lcc {s : Finset ℕ} {c} {f : ℕ → Cf n → ℝ} (h : ∀ i, Cc (f i)) : Cc (lc s c f) := by
  induction s using Finset.induction with
  --> ⊢ Cc (lc ∅ c f)
  | empty => exact ⟨continuous_const,HasCompactSupport.zero⟩
  --> f : ℕ → Cf n✝ → ℝ;  a : ℕ;  n : a ∉ s;  k : Cc (lc s c f)  ⊢ Cc (lc (insert a s) c f)
  | insert a s n k => rw [lc_ins n]; /-> ⊢ Cc fun x => lc s c f x + c a * f a x -/ exact ⟨k.1.add ((h a).1.const_mul _),k.2.add (h a).2.mul_left⟩
lemma co_lc (E : Frame e) {s : Finset ℕ} {c} {f : ℕ → Cf n → ℝ} (h : ∀ i, Cc (f i)) (a) : co e (lc s c f) a=∑ i ∈ s, c i*co e (f i) a := by
  simp only [co,ip,lc,mul_sum,mul_left_comm (pr _ _),← integral_const_mul]
  --> ⊢ ∫ (x : Cf n), ∑ x_1 ∈ s, c x_1 * (pr (fun i => e (a i)) x * f x_1 x) = ∑ i ∈ s, ∫ (a_1 : Cf n), c i * (pr (fun i => e (a i)) a_1 * f i a_1)
  exact integral_finsetSum _ fun i _ => (coI E (h i).g a).const_mul _
lemma lift2 (F : Facts) (E : Frame e) (h : Sm u) {t} (ht : t<2) (N) : ∑ k ∈ range KF, S2 N (fun a b => (S2 M fun p q => ff t k p q*v4 e u p q a b)^2) ≤ VE 1 0 u u+0.00004*ip u u := by
  have a := h.nc
  --> a : Nice u
  have c p q := (h.c.ct (E.l p)).ct (E.l q)
  --> c : ∀ (p q : ℕ), Cc (ctr (e q) (ctr (e p) u))
  have c1 k p := Cc.lcc (s:=range M) (c:=ff t k p) (c p)
  --> c1 : ∀ (k p : ℕ), Cc (lc (range M) (ff t k p) fun i => ctr (e i) (ctr (e p) u))
  have c2 k := Cc.lcc (s:=range M) (c:=fun _ => 1) (c1 k)
  --> c2 : ∀ (k : ℕ), Cc (lc (range M) (fun x => 1) fun i => lc (range M) (ff t k i) fun i_1 => ctr (e i_1) (ctr (e i) u))
  have B k := ((parse E (c2 k)).1 N).2
  --> B : ∀ (k : ℕ), BS N 2 (co e (lc (range M) (fun x => 1) fun i => lc (range M) (ff t k i) fun i_1 => ctr (e i_1) (ctr (e i) u))) ≤ ip (lc (range M) (fun x => 1) fun i => lc (range M) (ff t k i) fun i_1 => ctr (e i_1) (ctr (e i) u)) (lc (range M) (fun x => 1) fun i => lc (range M) (ff t k i) fun i_1 => ctr (e i_1) (ctr (e i) u))
  simp only [BS,co_lc E (c1 _),co_lc E (c _),co_cons E (h.c.ct (E.l _)),co_cons E h.c,one_mul] at B
  --> B : ∀ (k : ℕ), ∑ p ∈ range N, ∑ p_1 ∈ range N, (∑ x ∈ range M, ∑ x_1 ∈ range M, ff t k x x_1 * co e u ![x, x_1, p, p_1]) ^ 2 ≤ …
  refine (sum_le_sum fun k _ => B k).trans ?_
  --> ⊢ ∑ i ∈ range KF, ip (lc (range M) (fun x => 1) fun i_1 => lc (range M) (ff t i i_1) fun i => ctr (e i) (ctr (e i_1) u)) (lc (range M) (fun x => 1) fun i_1 => lc (range M) (ff t i i_1) fun i => ctr (e i) (ctr (e i_1) u)) ≤ VE 1 0 u u + 4e-5 * ip u u
  have w : Wt fun x : X4 => iU (x 0-x 1) := wtb ((iUc F).comp (by fun_prop)) ⟨_,fun _ => iUb F _⟩
  trans pot (fun x : X4 => iU (x 0-x 1)) u u
  --> ⊢ … ≤ pot (fun x => iU (x 0 - x 1)) u u
  · have s1 := slice (w u u a a); have s2 := slice s1.1
    --> s1 : Integrable (fun y => ∫ (x : Space), (fun x => iU (x 0 - x 1)) (Fin.cons x y) * (u (Fin.cons x y) * u (Fin.cons x y))) volume ∧ ∫ (y : Cf 3) (x : Space), (fun x => iU (x 0 - x 1)) (Fin.cons x y) * (u (Fin.cons x y) * u (Fin.cons x y)) = ∫ (z : Cf (3 + 1)), (fun x => iU (x 0 - x 1)) z * (u z * u z)
    have i k := (c2 k).g.mul (c2 k).g
    --> i : ∀ (k : ℕ), Good fun x => lc (range M) (fun x => 1) (fun i => lc (range M) (ff t k i) fun i_1 => ctr (e i_1) (ctr (e i) u)) x * lc (range M) (fun x => 1) (fun i => lc (range M) (ff t k i) fun i_1 => ctr (e i_1) (ctr (e i) u)) x
    rw [pot,← s1.2,← s2.2]; unfold ip; rw [← integral_finsetSum _ fun k _ => (i k).i]
    --> ⊢ ∫ (a : Cf 2), ∑ i ∈ range KF, lc (range M) (fun x => 1) (fun i_1 => …) a * lc (range M) (fun x => 1) (fun i_1 => …) a ≤ ∫ (y : Cf 2) (x : Space) (x_1 : Space), (fun x => iU (x 0 - x 1)) (Fin.cons x_1 (Fin.cons x y)) * (u (Fin.cons x_1 (Fin.cons x y)) * u (Fin.cons x_1 (Fin.cons x y)))
    refine integral_mono (Good.sum _ i).i s2.1 fun y => ?_
    --> y : Cf 2
    --> ⊢ ∑ i ∈ range KF, lc (range M) (fun x => 1) … y * lc (range M) (fun x => 1) … y ≤ ∫ (x : Space) (x_1 : Space), …
    have g : Good fun z : Space×Space => u (Fin.cons z.1 (Fin.cons z.2 y)) := goodc (h.c.1.comp (by fun_prop)) (csl h.2 (fun x => (x 0,x 1)) (by fun_prop) _ fun _ => rfl)
    have j := ((g.mul g).bm (f := fun z => iU (z.1-z.2)) ((iUc F).comp (by fun_prop)) ⟨_,fun _ => iUb F _⟩).i
    --> j : Integrable (fun x => iU (x.1 - x.2) * (u (Fin.cons x.1 (Fin.cons x.2 y)) * u (Fin.cons x.1 (Fin.cons x.2 y)))) volume
    have tb := two_body F ht g
    --> tb : ∑ k ∈ range KF, (∑ p ∈ range M, ∑ q ∈ range M, ff t k p q * ip (tp (ph p) (ph q)) fun z => u (Fin.cons z.1 (Fin.cons z.2 y))) ^ 2 ≤ ∫ (z : Space × Space), iU (z.1 - z.2) * (u (Fin.cons z.1 (Fin.cons z.2 y)) * u (Fin.cons z.1 (Fin.cons z.2 y)))
    rw [Measure.volume_eq_prod,integral_prod_symm _ j] at tb
    --> tb : … ≤ ∫ (y_1 : Space) (x : Space), iU ((x, y_1).1 - (x, y_1).2) * (u (Fin.cons (x, y_1).1 (Fin.cons (x, y_1).2 y)) * u (Fin.cons (x, y_1).1 (Fin.cons (x, y_1).2 y)))
    simp only [Fin.cons_zero,Fin.cons_one]
    --> ⊢ … ≤ ∫ (x : Space) (x_1 : Space), iU (x_1 - x) * …
    refine le_trans (le_of_eq (sum_congr rfl fun k _ => ?_)) tb
    --> k : ℕ;  x✝ : k ∈ range KF
    --> ⊢ lc (range M) (fun x => 1) (fun i => lc (range M) (ff t k i) fun i_1 => ctr (e i_1) (ctr (e i) u)) y * lc (range M) (fun x => 1) (fun i => lc (range M) (ff t k i) fun i_1 => ctr (e i_1) (ctr (e i) u)) y = (∑ p ∈ range M, ∑ q ∈ range M, ff t k p q * ip (tp (ph p) (ph q)) fun z => u (Fin.cons z.1 (Fin.cons z.2 y))) ^ 2
    simp only [← sq,lc,one_mul]
    --> ⊢ (∑ x ∈ range M, ∑ x_1 ∈ range M, ff t k x x_1 * ctr (e x_1) (ctr (e x) u) y) ^ 2 = …
    refine congrArg (fun x : ℝ => x^2) (sum_congr rfl fun p hp => sum_congr rfl fun q hq => ?_)
    --> p : ℕ;  hp : p ∈ range M;  q : ℕ;  hq : q ∈ range M  ⊢ ff t k p q * ctr (e q) (ctr (e p) u) y = …
    refine congrArg (fun x : ℝ => ff t k p q*x) ?_
    --> ⊢ ctr (e q) (ctr (e p) u) y = ip (tp (ph p) (ph q)) fun z => u (Fin.cons z.1 (Fin.cons z.2 y))
    have i := ((tpG (phG p) (phG q)).mul g).i
    --> i : Integrable (fun x => tp (ph p) (ph q) x * u (Fin.cons x.1 (Fin.cons x.2 y))) volume
    rw [ip,Measure.volume_eq_prod,integral_prod_symm _ i]
    --> ⊢ ctr (e q) (ctr (e p) u) y = ∫ (y_1 : Space) (x : Space), tp (ph p) (ph q) (x, y_1) * u (Fin.cons (x, y_1).1 (Fin.cons (x, y_1).2 y))
    simp only [E.p p (mem_range.1 hp),E.p q (mem_range.1 hq),ctr,ip,tp,← integral_const_mul]
    --> ⊢ ∫ (x : Space) (a : Space), ph q x * (ph p a * u (Fin.cons a (Fin.cons x y))) = ∫ (y_1 : Space) (x : Space), ph p x * ph q y_1 * u (Fin.cons x (Fin.cons y_1 y))
    congr 1; ext a; congr 1; ext b; /-> a b : Space  ⊢ ph q a * (ph p b * u (Fin.cons b (Fin.cons a y))) = ph p b * ph q a * u (Fin.cons b (Fin.cons a y)) -/ ring
  --> ⊢ pot (fun x => iU (x 0 - x 1)) u u ≤ VE 1 0 u u + 4e-5 * ip u u
  have v := (axE (i:=1) (j:=0) (by decide)).wt
  --> v : Wt fun x => 1 / ‖x 1 - x 0‖
  refine (pot_mono w (v.lin (wtc 0.00004) 1) a ?_).trans_eq (by rw [pot_lin v (wtc _) a a,potc,one_mul,VE])
  --> ⊢ ∀ᵐ (x : X4), iU (x 0 - x 1) ≤ 1 / ‖x 1 - x 0‖ + 1 * 4e-5
  have := Measure.addHaar_submodule volume (LinearMap.ker (LinearMap.proj (R:=ℝ) (φ:=fun _ : Fin 4 => Space) 0-LinearMap.proj 1)) fun h => by
    --> h : (LinearMap.proj 0 - LinearMap.proj 1).ker = ⊤  ⊢ False
    have := LinearMap.congr_fun (LinearMap.ker_eq_top.1 h) (dir 0 0); /-> this : (LinearMap.proj 0 - LinearMap.proj 1) (dir 0 0) = 0 (dir 0 0) -/ simp [dir,ee] at this
  --> this : volume ↑(LinearMap.proj 0 - LinearMap.proj 1).ker = 0
  filter_upwards [measure_eq_zero_iff_ae_notMem.1 this] with x n
  --> x : X4;  n : x ∉ ↑(LinearMap.proj 0 - LinearMap.proj 1).ker
  rw [norm_sub_rev,iU]; /-> ⊢ 1 / UF ‖x 0 - x 1‖ ≤ 1 / ‖x 0 - x 1‖ + 1 * 4e-5 -/ linarith [UFv F (r:=‖x 0-x 1‖) (norm_pos_iff.2 n)]
-- symmetries
lemma Dcomp (L : X4 ≃L[ℝ] X4) (v x) : D v (fun x => u (L x)) x=D (L v) u (L x) := by
  simp [D,← Function.comp_def u L,L.comp_right_fderiv]
def pL (σ : Equiv.Perm (Fin 4)) : X4 ≃L[ℝ] X4 := (LinearEquiv.funCongrLeft ℝ Space σ).toContinuousLinearEquiv
def pw (σ : Equiv.Perm (Fin 4)) (u : X4 → ℝ) (x : X4) := u (x ∘ σ)
lemma pM (σ) : MeasurePreserving (pL σ) := volume_preserving_arrowCongr' σ.symm (.refl Space) (.id _)
lemma pI (σ : Equiv.Perm (Fin 4)) (G : X4 → ℝ) : ∫ x : X4, G (x ∘ σ)=∫ x, G x := (pM σ).integral_comp (pL σ).toHomeomorph.measurableEmbedding G
lemma Sm.comp (h : Sm u) (L : X4 ≃L[ℝ] X4) : Sm fun x => u (L x) := ⟨h.1.comp L.contDiff,h.2.comp_homeomorph L.toHomeomorph⟩
lemma Sm.pw (h : Sm u) (σ) : Sm (pw σ u) := h.comp (pL σ)
lemma ip_pw (σ) : ip (pw σ f) (pw σ g)=ip f g := pI σ fun x => f x*g x
lemma VE_pw (σ i j) : VE (σ i) (σ j) (pw σ f) (pw σ g)=VE i j f g := pI σ fun x => 1/‖x i-x j‖*(f x*g x)
lemma h1_pw (σ i) : h1 (σ i) (pw σ f) (pw σ g)=h1 i f g := by
  have a c : VN (σ i) c (pw σ f) (pw σ g)=VN i c f g := pI σ fun x => 1/‖x i-c‖*(f x*g x)
  have b u k : D (dir (σ i) k) (pw σ u)=pw σ (D (dir i k) u) := funext fun x => (Dcomp (pL σ) _ x).trans (by
    --> u : X4 → ℝ;  k : Fin 3;  x : X4  ⊢ D ((pL σ) (dir (σ i) k)) u ((pL σ) x) = pw σ (D (dir i k) u) x
    congr 1; funext j; show dir (σ i) k (σ j)=_; /-> j : Fin 4  ⊢ dir (σ i) k (σ j) = dir i k j -/ simp [dir,Pi.single_apply])
  simp only [h1,a,kin,b,ip_pw]
lemma pr_pw (σ) (f : Fin 4 → Space → ℝ) : pw σ (pr (f ∘ σ))=pr f := funext fun x => Equiv.prod_comp σ fun i => f i (x i)
lemma co_pw (σ a) : co e (pw σ u) a=co e u (a ∘ σ) := by rw [co,← pr_pw σ,ip_pw]; /-> ⊢ ip (pr ((fun i => e (a i)) ∘ ⇑σ)) u = co e u (a ∘ ⇑σ) -/ rfl
lemma v4_pw (σ p q r s) : v4 e (pw σ u) p q r s=v4 e u (![p,q,r,s] (σ 0)) (![p,q,r,s] (σ 1)) (![p,q,r,s] (σ 2)) (![p,q,r,s] (σ 3)) := by
  rw [v4,co_pw]; congr 1; ext i; /-> i : Fin 4  ⊢ (![p, q, r, s] ∘ ⇑σ) i = ![![p, q, r, s] (σ 0), ![p, q, r, s] (σ 1), ![p, q, r, s] (σ 2), ![p, q, r, s] (σ 3)] i -/ fin_cases i <;> rfl
lemma Pauli.s (h : Pauli 3 u) (i j : Fin 4) (a : i ≠ j := by decide) (b : i.val<3 ↔ j.val<3 := by decide) : pw (.swap i j) u=fun x => -u x := funext (h i j a b)
lemma VEs (i j) : VE i j=VE j i := by simp only [VE,norm_sub_rev]
def HF (f g : X4 → ℝ) := ∑ i, h1 i f g+(VE 1 0 f g+VE 2 0 f g+VE 2 1 f g+VE 3 0 f g+VE 3 1 f g+VE 3 2 f g)
lemma v4As (P : Pauli 3 u) : As (v4 e u) := by
  constructor <;> intro p q r s
  --> p q r s : ℕ  ⊢ v4 e u q p r s = -v4 e u p q r s
  · refine (v4_pw (.swap 0 1) p q r s).symm.trans ?_; /-> ⊢ v4 e (pw (Equiv.swap 0 1) u) p q r s = -v4 e u p q r s -/ simp [P.s 0 1,v4,co,ip,integral_neg]
  --> p q r s : ℕ  ⊢ v4 e u p r q s = -v4 e u p q r s
  · refine (v4_pw (.swap 1 2) p q r s).symm.trans ?_; /-> ⊢ v4 e (pw (Equiv.swap 1 2) u) p q r s = -v4 e u p q r s -/ simp [P.s 1 2,v4,co,ip,integral_neg]
lemma lower0 (F : Facts) (E : Frame e) (h : Sm u) (P : Pauli 3 u) {r} (hr : r<2) (o : Ok r (v4 e u)) : (be r-0.00024)*ip u u ≤ HF u u+∑ k ∈ range 6, nn r k*yv r k (v4 e u)^2 := by
  have L1 (σ : Equiv.Perm (Fin 4)) i (k : σ i=0) := k ▸ h1_pw (f:=u) (g:=u) σ i
  --> L1 : ∀ (σ : Equiv.Perm (Fin 4)) (i : Fin 4), σ i = 0 → h1 0 (pw σ u) (pw σ u) = h1 i u u
  have L i : ∃ l ≤ h1 i u u, Tendsto (fun N => S4 N fun p q r s => en (![p,q,r,s] i)*v4 e u p q r s^2) atTop (𝓝 l) := by
    have := lim1 F E (h.pw (.swap i 0))
    --> this : ∃ l ≤ h1 0 (pw (Equiv.swap i 0) u) (pw (Equiv.swap i 0) u), Tendsto (fun N => S4 N fun p q r s => en p * v4 e (pw (Equiv.swap i 0) u) p q r s ^ 2) atTop (𝓝 l)
    rw [L1 _ i (by simp)] at this
    --> this : ∃ l ≤ h1 i u u, …
    refine this.imp fun l k => ⟨k.1,k.2.congr fun N => ?_⟩
    --> l : ℝ
    --> k : l ≤ h1 i u u ∧ Tendsto (fun N => S4 N fun p q r s => en p * v4 e (pw (Equiv.swap i 0) u) p q r s ^ 2) atTop (𝓝 l)
    --> N : ℕ  ⊢ (S4 N fun p q r s => en p * v4 e (pw (Equiv.swap i 0) u) p q r s ^ 2) = …
    simp only [v4_pw]
    --> ⊢ (S4 N fun p q r s => en p * v4 e u (![p, q, r, s] ((Equiv.swap i 0) 0)) (![p, q, r, s] ((Equiv.swap i 0) 1)) (![p, q, r, s] ((Equiv.swap i 0) 2)) (![p, q, r, s] ((Equiv.swap i 0) 3)) ^ 2) = …
    have c (f : T4) : S4 N (fun p q r s => f p q s r)=S4 N f := sum_congr rfl fun _ _ => sum_congr rfl fun _ _ => sum_comm
    fin_cases i
    --> this : ∃ l ≤ h1 ((fun i => i) ⟨0, ⋯⟩) u u, Tendsto (fun N => S4 N fun p q r s => en p * v4 e (pw (Equiv.swap ((fun i => i) ⟨0, ⋯⟩) 0) u) p q r s ^ 2) atTop (𝓝 l)
    --> k : l ≤ h1 ((fun i => i) ⟨0, ⋯⟩) u u ∧ Tendsto (fun N => S4 N fun p q r s => en p * v4 e (pw (Equiv.swap ((fun i => i) ⟨0, ⋯⟩) 0) u) p q r s ^ 2) atTop (𝓝 l)
    --> ⊢ (S4 N fun p q r s => en p * v4 e u (![p, q, r, s] ((Equiv.swap ((fun i => i) ⟨0, ⋯⟩) 0) 0)) (![p, q, r, s] ((Equiv.swap ((fun i => i) ⟨0, ⋯⟩) 0) 1)) (![p, q, r, s] ((Equiv.swap ((fun i => i) ⟨0, ⋯⟩) 0) 2)) (![p, q, r, s] ((Equiv.swap ((fun i => i) ⟨0, ⋯⟩) 0) 3)) ^ 2) = S4 N fun p q r s => en (![p, q, r, s] ((fun i => i) ⟨0, ⋯⟩)) * v4 e u p q r s ^ 2
    · rfl
    --> this : ∃ l ≤ h1 ((fun i => i) ⟨1, ⋯⟩) u u, Tendsto (fun N => S4 N fun p q r s => en p * v4 e (pw (Equiv.swap ((fun i => i) ⟨1, ⋯⟩) 0) u) p q r s ^ 2) atTop (𝓝 l)
    --> k : l ≤ h1 ((fun i => i) ⟨1, ⋯⟩) u u ∧ Tendsto (fun N => S4 N fun p q r s => en p * v4 e (pw (Equiv.swap ((fun i => i) ⟨1, ⋯⟩) 0) u) p q r s ^ 2) atTop (𝓝 l)
    --> ⊢ (S4 N fun p q r s => en p * v4 e u (![p, q, r, s] ((Equiv.swap ((fun i => i) ⟨1, ⋯⟩) 0) 0)) (![p, q, r, s] ((Equiv.swap ((fun i => i) ⟨1, ⋯⟩) 0) 1)) (![p, q, r, s] ((Equiv.swap ((fun i => i) ⟨1, ⋯⟩) 0) 2)) (![p, q, r, s] ((Equiv.swap ((fun i => i) ⟨1, ⋯⟩) 0) 3)) ^ 2) = S4 N fun p q r s => en (![p, q, r, s] ((fun i => i) ⟨1, ⋯⟩)) * v4 e u p q r s ^ 2
    · exact (S4a _).symm
    --> this : ∃ l ≤ h1 ((fun i => i) ⟨2, ⋯⟩) u u, Tendsto (fun N => S4 N fun p q r s => en p * v4 e (pw (Equiv.swap ((fun i => i) ⟨2, ⋯⟩) 0) u) p q r s ^ 2) atTop (𝓝 l)
    --> k : l ≤ h1 ((fun i => i) ⟨2, ⋯⟩) u u ∧ Tendsto (fun N => S4 N fun p q r s => en p * v4 e (pw (Equiv.swap ((fun i => i) ⟨2, ⋯⟩) 0) u) p q r s ^ 2) atTop (𝓝 l)
    --> ⊢ (S4 N fun p q r s => en p * v4 e u (![p, q, r, s] ((Equiv.swap ((fun i => i) ⟨2, ⋯⟩) 0) 0)) (![p, q, r, s] ((Equiv.swap ((fun i => i) ⟨2, ⋯⟩) 0) 1)) (![p, q, r, s] ((Equiv.swap ((fun i => i) ⟨2, ⋯⟩) 0) 2)) (![p, q, r, s] ((Equiv.swap ((fun i => i) ⟨2, ⋯⟩) 0) 3)) ^ 2) = S4 N fun p q r s => en (![p, q, r, s] ((fun i => i) ⟨2, ⋯⟩)) * v4 e u p q r s ^ 2
    · rw [← S4a,← S4b,← S4a]; /-> ⊢ (S4 N fun p q r s => en r * v4 e u (![r, q, p, s] …) (![r, q, p, s] …) (![r, q, p, s] …) (![r, q, p, s] …) ^ 2) = … -/ rfl
    --> this : ∃ l ≤ h1 ((fun i => i) ⟨3, ⋯⟩) u u, Tendsto (fun N => S4 N fun p q r s => en p * v4 e (pw (Equiv.swap ((fun i => i) ⟨3, ⋯⟩) 0) u) p q r s ^ 2) atTop (𝓝 l)
    --> k : l ≤ h1 ((fun i => i) ⟨3, ⋯⟩) u u ∧ Tendsto (fun N => S4 N fun p q r s => en p * v4 e (pw (Equiv.swap ((fun i => i) ⟨3, ⋯⟩) 0) u) p q r s ^ 2) atTop (𝓝 l)
    --> ⊢ (S4 N fun p q r s => en p * v4 e u (![p, q, r, s] ((Equiv.swap ((fun i => i) ⟨3, ⋯⟩) 0) 0)) (![p, q, r, s] ((Equiv.swap ((fun i => i) ⟨3, ⋯⟩) 0) 1)) (![p, q, r, s] ((Equiv.swap ((fun i => i) ⟨3, ⋯⟩) 0) 2)) (![p, q, r, s] ((Equiv.swap ((fun i => i) ⟨3, ⋯⟩) 0) 3)) ^ 2) = S4 N fun p q r s => en (![p, q, r, s] ((fun i => i) ⟨3, ⋯⟩)) * v4 e u p q r s ^ 2
    · rw [← S4a,← S4b,← c,← S4b,← S4a]; /-> ⊢ (S4 N fun p q r s => en s * v4 e u (![s, q, r, p] …) (![s, q, r, p] …) (![s, q, r, p] …) (![s, q, r, p] …) ^ 2) = … -/ rfl
  choose l hl T using L
  --> l : Fin 4 → ℝ;  hl : ∀ (i : Fin 4), l i ≤ h1 i u u
  --> T : ∀ (i : Fin 4), Tendsto (fun N => S4 N fun p q r s => en (![p, q, r, s] i) * v4 e u p q r s ^ 2) atTop (𝓝 (l i))
  have A N : WN N (v4 e u) ≤ VE 3 2 u u+VE 1 0 u u+0.00008*ip u u := by
    have a := lift2 F E h one_lt_two N
    --> a : (∑ k ∈ range KF, S2 N fun a b => (S2 M fun p q => ff 1 k p q * v4 e u p q a b) ^ 2) ≤ VE 1 0 u u + 4e-5 * ip u u
    have b := lift2 F E (h.pw (.swap 0 2*.swap 1 3)) two_pos N
    --> b : (∑ k ∈ range KF, S2 N fun a b => (S2 M fun p q => ff 0 k p q * v4 e (pw (Equiv.swap 0 2 * Equiv.swap 1 3) u) p q a b) ^ 2) ≤ VE 1 0 (pw (Equiv.swap 0 2 * Equiv.swap 1 3) u) (pw (Equiv.swap 0 2 * Equiv.swap 1 3) u) + 4e-5 * ip (pw (Equiv.swap 0 2 * Equiv.swap 1 3) u) (pw (Equiv.swap 0 2 * Equiv.swap 1 3) u)
    have z := VE_pw (f:=u) (g:=u) (.swap 0 2*.swap 1 3) 3 2
    --> z : VE ((Equiv.swap 0 2 * Equiv.swap 1 3) 3) ((Equiv.swap 0 2 * Equiv.swap 1 3) 2) (pw (Equiv.swap 0 2 * Equiv.swap 1 3) u) (pw (Equiv.swap 0 2 * Equiv.swap 1 3) u) = VE 3 2 u u
    rw [show (.swap 0 2*.swap 1 3 : Equiv.Perm (Fin 4)) 3=1 by decide,show (.swap 0 2*.swap 1 3 : Equiv.Perm (Fin 4)) 2=0 by decide] at z
    --> z : VE 1 0 (pw (Equiv.swap 0 2 * Equiv.swap 1 3) u) (pw (Equiv.swap 0 2 * Equiv.swap 1 3) u) = VE 3 2 u u
    rw [ip_pw,z] at b
    --> b : … ≤ VE 3 2 u u + 4e-5 * ip u u
    have k p q a b : v4 e (pw (.swap 0 2*.swap 1 3) u) p q a b=v4 e u a b p q := v4_pw ..
    simp only [k,WN,tO,tS,S2,sum_add_distrib] at a b ⊢; linarith
  have B := ge_of_tendsto (b := -(3*(VE 3 2 u u+VE 1 0 u u+0.00008*ip u u)+∑ k ∈ range 6, nn r k*yv r k (v4 e u)^2)) (((((T 0).add (T 1)).add (T 2)).add (T 3)).add ((parse E h.c).2.const_mul (-be r))) (by
    --> ⊢ ∀ᶠ (c : ℕ) in atTop, -(3 * (VE 3 2 u u + VE 1 0 u u + 8e-5 * ip u u) + …) ≤ ((((S4 c fun p q r s => en (![p, q, r, s] 0) * v4 e u p q r s ^ 2) + S4 c fun p q r s => en (![p, q, r, s] 1) * v4 e u p q r s ^ 2) + S4 c fun p q r s => en (![p, q, r, s] 2) * v4 e u p q r s ^ 2) + S4 c fun p q r s => en (![p, q, r, s] 3) * v4 e u p q r s ^ 2) + -be r * BS c 4 (co e u)
    filter_upwards [eventually_ge_atTop M] with N hN
    --> N : ℕ;  hN : M ≤ N  ⊢ … ≤ ((((S4 N …) + S4 N …) + S4 N …) + S4 N …) + -be r * BS N 4 (co e u)
    have := fin2 F hr (v4As P) o hN
    --> this : 0 ≤ DN N r (v4 e u) + 3 * WN N (v4 e u) + ∑ k ∈ range 6, nn r k * yv r k (v4 e u) ^ 2
    simp only [DN,dd,sub_eq_add_neg,add_mul,S4add,S4cm] at this
    --> this : 0 ≤ (((((S4 N fun p q r s => en p * v4 e u p q r s ^ 2) + S4 N fun p q r s => en q * v4 e u p q r s ^ 2) + S4 N fun p q r s => en r * v4 e u p q r s ^ 2) + S4 N fun p q r s => en s * v4 e u p q r s ^ 2) + -be r * S4 N fun p q r s => v4 e u p q r s ^ 2) + 3 * WN N (v4 e u) + …
    rw [show BS N 4 (co e u)=S4 N fun p q r s => v4 e u p q r s^2 from rfl]
    --> ⊢ … ≤ … + -be r * S4 N fun p q r s => v4 e u p q r s ^ 2
    simp only [Matrix.cons_val]; /-> ⊢ … ≤ ((((S4 N fun p q r s => en p * v4 e u p q r s ^ 2) + S4 N fun p q r s => en q * v4 e u p q r s ^ 2) + S4 N fun p q r s => en r * v4 e u p q r s ^ 2) + S4 N fun p q r s => en s * v4 e u p q r s ^ 2) + … -/ linarith [A N])
  --> B : -(3 * (VE 3 2 u u + VE 1 0 u u + 8e-5 * ip u u) + ∑ k ∈ range 6, nn r k * yv r k (v4 e u) ^ 2) ≤ l 0 + l 1 + l 2 + l 3 + -be r * ip u u
  have V {σ} (k : pw σ u=fun x => -u x) i j : VE (σ i) (σ j) u u=VE i j u u := by rw [← VE_pw σ i j,k]; /-> ⊢ VE (σ i) (σ j) u u = VE (σ i) (σ j) (fun x => -u x) fun x => -u x -/ simp [VE,pot]
  have e1 : VE 2 0 u u=_ := V (P.s 1 2) 1 0
  --> e1 : VE 2 0 u u = VE 1 0 u u
  have e2 : VE 2 1 u u=_ := V (P.s 0 1) 2 0
  --> e2 : VE 2 1 u u = VE 2 0 u u
  have e3 : VE 3 1 u u=_ := V (P.s 1 2) 3 2
  --> e3 : VE 3 1 u u = VE 3 2 u u
  have e4 : VE 3 0 u u=_ := V (P.s 0 1) 3 1
  --> e4 : VE 3 0 u u = VE 3 1 u u
  rw [HF,Fin.sum_univ_four]; /-> ⊢ (be r - 24e-5) * ip u u ≤ h1 0 u u + h1 1 u u + h1 2 u u + h1 3 u u + (VE 1 0 u u + VE 2 0 u u + VE 2 1 u u + VE 3 0 u u + VE 3 1 u u + VE 3 2 u u) + … -/ linarith [hl 0,hl 1,hl 2,hl 3]
def gL (g : Space ≃ₗᵢ[ℝ] Space) : X4 ≃L[ℝ] X4 := .piCongrRight fun _ => g.toContinuousLinearEquiv
def gw' (g : Space → Space) (u : X4 → ℝ) (x : X4) := u (g ∘ x)
def O2 (a b s : ℝ) (r : Space) : Space := !₂[a*r 0-s*b*r 1,b*r 0+s*a*r 1,r 2]
lemma exO {a b s : ℝ} (h : a^2+b^2=1) (k : s^2=1) : ∃ g : Space ≃ₗᵢ[ℝ] Space, ⇑g=O2 a b s :=
  ⟨LinearIsometry.toLinearIsometryEquiv ⟨⟨⟨O2 a b s,fun x y => by ext i; fin_cases i <;> simp [O2] <;> ring⟩,fun x y => by ext i; fin_cases i <;> simp [O2] <;> ring⟩,fun x => by
    --> ⊢ ‖{ toFun := O2 a b s, map_add' := ⋯, map_smul' := ⋯ } x‖ = ‖x‖
    show ‖O2 a b s x‖=_
    --> ⊢ ‖O2 a b s x‖ = ‖x‖
    rw [← sq_eq_sq₀ (norm_nonneg _) (norm_nonneg _),nsq,nsq]; simp [O2]; grind⟩ rfl,rfl⟩
lemma gI (g : Space ≃ₗᵢ[ℝ] Space) (G : X4 → ℝ) : ∫ x : X4, G (g ∘ x)=∫ x, G x :=
  MeasurePreserving.integral_comp (f := gL g) (volume_preserving_pi fun _ => g.measurePreserving) (gL g).toHomeomorph.measurableEmbedding G
structure Sy (R : Space → Space) : Prop where
  sm : ∀ {u}, Sm u → Sm (gw' R u)
  i : ∀ f g, ip (gw' R f) (gw' R g)=ip f g
  h : ∀ {f g}, Nice f → Nice g → HF (gw' R f) (gw' R g)=HF f g
lemma syO {a b s : ℝ} (h : a^2+b^2=1) (k : s^2=1) : Sy (O2 a b s) := by
  obtain ⟨R,e⟩ := exO h k
  --> R : Space ≃ₗᵢ[ℝ] Space;  e : ⇑R = O2 a b s
  rw [← e]
  --> ⊢ Sy ⇑R
  have I f g : ip (gw' R f) (gw' R g)=ip f g := gI R fun x => f x*g x
  refine ⟨fun h => h.comp (gL R),I,fun {f g} nf ng => ?_⟩
  --> f g : X4 → ℝ;  nf : Nice f;  ng : Nice g  ⊢ HF (gw' (⇑R) f) (gw' (⇑R) g) = HF f g
  have A i j : VE i j (gw' R f) (gw' R g)=VE i j f g := Eq.trans (by simp [VE,pot,gw',← map_sub]) (gI R _)
  have B i c (z : R c=c) : VN i c (gw' R f) (gw' R g)=VN i c f g := Eq.trans (by
    --> i : Fin 4;  c : Space;  z : R c = c
    --> ⊢ VN i c (gw' (⇑R) f) (gw' (⇑R) g) = ∫ (x : X4), (fun x => 1 / ‖x i - c‖) (⇑R ∘ x) * (f (⇑R ∘ x) * g (⇑R ∘ x))
    have this x : ‖R x-c‖=‖x-c‖ := by rw [← R.norm_map (x-c),map_sub,z]
    simp [VN,pot,gw',this]) (gI R _)
  have d u i k : D (dir i k) (gw' R u)=gw' R (lc univ (fun j => R (ee k) j) fun j => D (dir i j) u) := funext fun x => (Dcomp (gL R) _ x).trans (by
    --> u : X4 → ℝ;  i : Fin 4;  k : Fin 3;  x : X4
    --> ⊢ D ((gL R) (dir i k)) u ((gL R) x) = gw' (⇑R) (lc univ (fun j => (R (ee k)).ofLp j) fun j => D (dir i j) u) x
    have : gL R (dir i k)=∑ j, R (ee k) j•dir i j := by
      ext l m; show R (dir i k l) m=_
      --> l : Fin 4;  m : Fin 3  ⊢ (R (dir i k l)).ofLp m = ((∑ j, (R (ee k)).ofLp j • dir i j) l).ofLp m
      by_cases h : l=i <;> simp [dir,h,ee_ap]
    simp only [this,D,map_sum,map_smul]; /-> ⊢ ∑ x_1, (R (ee k)).ofLp x_1 • (fderiv ℝ u ((gL R) x)) (dir i x_1) = … -/ rfl)
  have C i : kin (dir i) (gw' R f) (gw' R g)=kin (dir i) f g := by
    simp only [kin,d,I,ip_lc (fun _ => nf.p _) (glc fun _ => ng.p _),ip_lc' (fun _ => ng.p _) (nf.p _)]
    --> ⊢ ∑ x, ∑ x_1, (R (ee x)).ofLp x_1 * ∑ i_1, (R (ee x)).ofLp i_1 * ip (D (dir i x_1) f) (D (dir i i_1) g) = ∑ k, ip (D (dir i k) f) (D (dir i k) g)
    simp [Fin.sum_univ_three,e,O2,ee_ap]; grind
  simp only [HF,h1,A,C,B _ cA (by simp [e,O2,cA]),B _ cB (by simp [e,O2,cB])]
lemma ipz {R} (S : Sy R) {s t : ℝ} (a : HasSign R s f) (b : HasSign R t g) (h : s*t ≠ 1) : ip f g=0 := by
  have := S.i f g
  --> this : ip (gw' R f) (gw' R g) = ip f g
  simp only [ip,gw',a _,b _,mul_mul_mul_comm s _ t,integral_const_mul] at this
  --> this : s * t * ∫ (a : X4), f a * g a = ∫ (x : X4), f x * g x
  exact eq_zero_of_mul_eq_self_left h this
lemma phS (F : Facts) {p} (h : p< M) (x) : ph p (O2 (-1) 0 (-1) x)=(-1)^op p*ph p x ∧ ph p (O2 1 0 (-1) x)=(-1)^(op p/2)*ph p x := by
  simp only [ph,lc,mul_sum]
  --> ⊢ ∑ i ∈ range M, CC p i * ch i (O2 (-1) 0 (-1) x) = ∑ i ∈ range M, (-1) ^ op p * (CC p i * ch i x) ∧ ∑ i ∈ range M, CC p i * ch i (O2 1 0 (-1) x) = ∑ i ∈ range M, (-1) ^ (op p / 2) * (CC p i * ch i x)
  constructor <;> refine sum_congr rfl fun u hu => ?_ <;> obtain ⟨a,b,⟨c,d⟩|c⟩ := F.2.2.2.2.2.2.2.2.2.1 p h u (mem_range.1 hu) <;> try (rw [c]; ring1)
  --> u : ℕ;  hu : u ∈ range M;  a : fz (fi u 0) = 0;  b : fz (fi u 1) = 0;  c : fn (fi u 0) % 2 = op p % 2
  --> d : fn (fi u 1) % 2 = op p / 2 % 2
  --> ⊢ CC p u * ch u (O2 (-1) 0 (-1) x) = (-1) ^ op p * (CC p u * ch u x)
  · rw [neg_one_pow_eq_pow_mod_two,← c,← neg_one_pow_eq_pow_mod_two]; simp [ch,sep,O2,F0,fb,a,b,ggn]; ring
  --> u : ℕ;  hu : u ∈ range M;  a : fz (fi u 0) = 0;  b : fz (fi u 1) = 0;  c : fn (fi u 0) % 2 = op p % 2
  --> d : fn (fi u 1) % 2 = op p / 2 % 2
  --> ⊢ CC p u * ch u (O2 1 0 (-1) x) = (-1) ^ (op p / 2) * (CC p u * ch u x)
  · rw [neg_one_pow_eq_pow_mod_two,← d,← neg_one_pow_eq_pow_mod_two]; simp [ch,sep,O2,F0,fb,a,b,ggn]; ring
lemma syX : Sy (O2 (-1) 0 (-1)) := syO (by simp) (by simp)
lemma syY : Sy (O2 1 0 (-1)) := syO (by simp) (by simp)
lemma lower (F : Facts) (h : Sm u) (P : Pauli 3 u) {r} (hr : r<2) (sx : HasSign (O2 (-1) 0 (-1)) ((-1)^r) u) (sy : HasSign (O2 1 0 (-1)) 1 u) : (be r-0.00024)*ip u u ≤ HF u u+∑ k ∈ range 6, nn r k*yv r k (v4 ph u)^2 := by
  obtain ⟨e,E⟩ := exF F
  --> e : ℕ → Space → ℝ;  E : Frame e
  have nm : nz r=M := if_neg hr.ne
  have k a b (x : a< nz r) (y : b< nz r) : v4 e u a b 0 0=v4 ph u a b 0 0 := by
    rw [nm] at x y; unfold v4 co; congr 2; funext i; fin_cases i; /-> x : a < M;  y : b < M  ⊢ e (![a, b, 0, 0] ((fun i => i) ⟨0, ⋯⟩)) = ph (![a, b, 0, 0] ((fun i => i) ⟨0, ⋯⟩)) -/ exacts [E.p a x,E.p b y,E.p 0 M0,E.p 0 M0]
  have K := F.2.2.2.2.2.2.2.2.2.2.2.2.2.2.1 r (by omega)
  --> K : mE r ≤ nT r ∧ (∀ j < nT r, ta r j < nz r ∧ tb r j < nz r ∧ (ty r j = 1 ∨ ty r j = 0 ∧ ta r j < tb r j) ∧ (if j < mE r then ty r j = 0 ∧ tk r j = KF else tk r j < KF) ∧ ∀ i < j, ty r i ≠ ty r j ∨ tk r i ≠ tk r j ∨ ta r i ≠ ta r j ∨ tb r i ≠ tb r j) ∧ ∀ b < nz r, ∀ a < b, a = 0 ∨ ok r a b = 0 ∨ slk r a b = 0 ∨ 0 < ∑ j ∈ range (mE r), if ta r j = a ∧ tb r j = b then 1 else 0
  have y l : yv r l (v4 e u)=yv r l (v4 ph u) := sum_congr rfl fun j hj => by
    --> l j : ℕ;  hj : j ∈ range (mE r)
    --> ⊢ v4 e u (ta r j) (tb r j) 0 0 * xi r l j = v4 ph u (ta r j) (tb r j) 0 0 * xi r l j
    obtain ⟨a,b,_⟩ := K.2.1 j ((mem_range.1 hj).trans_le K.1); /-> a : ta r j < nz r;  b : tb r j < nz r;  right✝ : (ty r j = 1 ∨ ty r j = 0 ∧ ta r j < tb r j) ∧ (if j < mE r then ty r j = 0 ∧ tk r j = KF else tk r j < KF) ∧ ∀ i < j, ty r i ≠ ty r j ∨ tk r i ≠ tk r j ∨ ta r i ≠ ta r j ∨ tb r i ≠ tb r j -/ rw [k _ _ a b]
  simp only [← y]
  --> ⊢ (be r - 24e-5) * ip u u ≤ HF u u + ∑ x ∈ range 6, nn r x * yv r x (v4 e u) ^ 2
  refine lower0 F E h P hr fun a b l m o => ?_
  --> a b : ℕ;  l : a < b;  m : b < nz r;  o : ok r a b = 0  ⊢ v4 e u a b 0 0 = 0
  rw [k a b (l.trans m) m]; rw [nm] at m
  --> m : b < M  ⊢ v4 ph u a b 0 0 = 0
  by_cases c : (op a+op b)%2=r
  --> c : (op a + op b) % 2 = r
  · refine ipz syY (s := (-1)^(op a/2+op b/2+op 0/2+op 0/2)) (fun x => ?_) sy ?_
    --> x : Fin 4 → Space
    --> ⊢ pr (fun i => ph (![a, b, 0, 0] i)) (O2 1 0 (-1) ∘ x) = (-1) ^ (op a / 2 + op b / 2 + op 0 / 2 + op 0 / 2) * pr (fun i => ph (![a, b, 0, 0] i)) x
    · simp [pr,Fin.prod_univ_four,phS F m,phS F (l.trans m),phS F M0]; simp only [pow_add]; /-> ⊢ (-1) ^ (op a / 2) * ph a (x 0) * ((-1) ^ (op b / 2) * ph b (x 1)) * ((-1) ^ (op 0 / 2) * ph 0 (x 2)) * ((-1) ^ (op 0 / 2) * ph 0 (x 3)) = (-1) ^ (op a / 2) * (-1) ^ (op b / 2) * (-1) ^ (op 0 / 2) * (-1) ^ (op 0 / 2) * (ph a (x 0) * ph b (x 1) * ph 0 (x 2) * ph 0 (x 3)) -/ ac_rfl
    --> ⊢ (-1) ^ (op a / 2 + op b / 2 + op 0 / 2 + op 0 / 2) * 1 ≠ 1
    · simp [ok,hr.ne,c] at o; rw [Odd.neg_one_pow (Nat.odd_iff.2 (by omega))]; /-> o : (op a / 2 + op b / 2) % 2 = 1  ⊢ -1 * 1 ≠ 1 -/ norm_num
  --> c : ¬(op a + op b) % 2 = r
  · refine ipz syX (s := (-1)^(op a+op b+op 0+op 0)) (fun x => ?_) sx ?_
    --> x : Fin 4 → Space
    --> ⊢ pr (fun i => ph (![a, b, 0, 0] i)) (O2 (-1) 0 (-1) ∘ x) = (-1) ^ (op a + op b + op 0 + op 0) * pr (fun i => ph (![a, b, 0, 0] i)) x
    · simp [pr,Fin.prod_univ_four,phS F m,phS F (l.trans m),phS F M0]; simp only [pow_add]; /-> ⊢ (-1) ^ op a * ph a (x 0) * ((-1) ^ op b * ph b (x 1)) * ((-1) ^ op 0 * ph 0 (x 2)) * ((-1) ^ op 0 * ph 0 (x 3)) = (-1) ^ op a * (-1) ^ op b * (-1) ^ op 0 * (-1) ^ op 0 * (ph a (x 0) * ph b (x 1) * ph 0 (x 2) * ph 0 (x 3)) -/ ac_rfl
    --> ⊢ (-1) ^ (op a + op b + op 0 + op 0) * (-1) ^ r ≠ 1
    · rw [← pow_add,Odd.neg_one_pow (Nat.odd_iff.2 (by omega))]; /-> ⊢ -1 ≠ 1 -/ norm_num
end
end
section
open Numerics
section
variable {u f g : X4 → ℝ}
def KT (f g : X4 → ℝ) := ∑ i, kin (dir i) f g
lemma bilH : Bil HF := by
  have K i := bilK (dir i)
  --> K : ∀ (i : Fin 4), Bil (kin (dir i))
  have N i a : Bil (VN i a) := bilP (axN i a).wt
  have E i j (h : i ≠ j) : Bil (VE i j) := bilP (axE h).wt
  refine ⟨fun f g => by simp only [HF,h1,(K _).s f,VN,VE,pot,mul_comm (f _)],fun a b k c => ?_⟩
  --> f✝ g✝ h✝ : X4 → ℝ;  a : Nice f✝;  b : Nice g✝;  k : Nice h✝;  c : ℝ
  --> ⊢ HF (fun x => f✝ x + c * g✝ x) h✝ = HF f✝ h✝ + c * HF g✝ h✝
  have e i j h := (E i j h).l a b k c
  --> e : ∀ (i j : Fin 4), i ≠ j → VE i j (fun x => f✝ x + c * g✝ x) h✝ = VE i j f✝ h✝ + c * VE i j g✝ h✝
  simp (disch := decide) only [HF,h1,(K _).l a b k,(N _ _).l a b k,e,Fin.sum_univ_four]; ring
def VC : X4 → ℝ := coulomb nuclei
lemma HFe (a : Nice f) (b : Nice g) : Integrable (fun x => VC x*(f x*g x)) ∧ HF f g=KT f g/2+pot VC f g := by
  let P (W : X4 → ℝ) (r : ℝ) := Wt W ∧ pot W f g=r
  have L {V W r s} (x : P V r) (y : P W s) (c : ℝ) : P (fun x => V x+c*W x) (r+c*s) := ⟨x.1.lin y.1 c,by rw [pot_lin x.1 y.1 a b,x.2,y.2]⟩
  have N i c : P _ (VN i c f g) := ⟨(axN i c).wt,rfl⟩
  --> N : ∀ (i : Fin 4) (c : Space), P (fun x => 1 / ‖x i - c‖) (VN i c f g)
  have E i j (h : i ≠ j) : P _ (VE i j f g) := ⟨(axE h).wt,rfl⟩
  --> E : ∀ (i j : Fin 4), i ≠ j → P (fun x => 1 / ‖x i - x j‖) (VE i j f g)
  have O {V r} (x : P V r) i := L (L x (N i cA) (-11)) (N i cB) (-3)
  --> O : ∀ {V : X4 → ℝ} {r : ℝ}, P V r → ∀ (i : Fin 4), P (fun x => V x + -11 * (1 / ‖x i - cA‖) + -3 * (1 / ‖x i - cB‖)) (r + -11 * VN i cA f g + -3 * VN i cB f g)
  have k := O (O (O (O (L (L (L (L (L (E 1 0 (by decide)) (E 2 0 (by decide)) 1) (E 2 1 (by decide)) 1) (E 3 0 (by decide)) 1) (E 3 1 (by decide)) 1) (E 3 2 (by decide)) 1) 0) 1) 2) 3
  have T {V r} (x : P V r) (e : ∀ x, VC x=V x) : P VC r := funext e ▸ x
  have k := T k fun x => by
    --> x : X4
    --> ⊢ VC x = 1 / ‖x 1 - x 0‖ + 1 * (1 / ‖x 2 - x 0‖) + 1 * (1 / ‖x 2 - x 1‖) + 1 * (1 / ‖x 3 - x 0‖) + 1 * (1 / ‖x 3 - x 1‖) + 1 * (1 / ‖x 3 - x 2‖) + -11 * (1 / ‖x 0 - cA‖) + -3 * (1 / ‖x 0 - cB‖) + -11 * (1 / ‖x 1 - cA‖) + -3 * (1 / ‖x 1 - cB‖) + -11 * (1 / ‖x 2 - cA‖) + -3 * (1 / ‖x 2 - cB‖) + -11 * (1 / ‖x 3 - cA‖) + -3 * (1 / ‖x 3 - cB‖)
    simp only [VC,coulomb,← filter_gt_eq_Iio,sum_filter,Fin.sum_univ_four]; simp [nuclei,cA,cB]; ring
  --> k : P VC (VE 1 0 f g + 1 * VE 2 0 f g + 1 * VE 2 1 f g + 1 * VE 3 0 f g + 1 * VE 3 1 f g + 1 * VE 3 2 f g + -11 * VN 0 cA f g + -3 * VN 0 cB f g + -11 * VN 1 cA f g + -3 * VN 1 cB f g + -11 * VN 2 cA f g + -3 * VN 2 cB f g + -11 * VN 3 cA f g + -3 * VN 3 cB f g)
  refine ⟨k.1 f g a b,?_⟩
  --> ⊢ HF f g = KT f g / 2 + pot VC f g
  simp only [k.2,HF,KT,h1,Fin.sum_univ_four]; ring
lemma KT0 (u) : 0 ≤ KT u u := sum_nonneg fun _ _ => kin0 _ _
def nm (f g : X4 → ℝ) := 1*HF f g+20000*ip f g
lemma bilN : Bil nm := bilH.comb bilI _ _
lemma HFb (a : Nice u) : KT u u/4+ip u u ≤ nm u u ∧ nm u u ≤ KT u u+40000*ip u u := by
  have B {l : X4 → Space} {v} (h : Ax l v) : pot (fun x => 1/‖l x‖) u u ≤ 250*ip u u+4*0.001*kin v u u :=
    potc (f:=u) (g:=u) 250 ▸ h.le a (wtc 250) (by norm_num) fun x => by rw [← one_div_pow]; /-> l : X4 → Space;  v : Fin 3 → X4;  h : Ax l v;  x : X4  ⊢ 1 / ‖l x‖ ≤ 250 + 1e-3 * (1 / ‖l x‖) ^ 2 -/ nlinarith [sq_nonneg (1/‖l x‖-500)]
  have Z (l : X4 → Space) : 0 ≤ pot (fun x => 1/‖l x‖) u u := integral_nonneg fun x => mul_nonneg (by positivity) (mul_self_nonneg _)
  have N i : kin (dir i) u u/4-3500*ip u u ≤ h1 i u u ∧ h1 i u u ≤ kin (dir i) u u/2 := by
    unfold h1 VN; /-> ⊢ kin (dir i) u u / 4 - 3500 * ip u u ≤ kin (dir i) u u / 2 - 11 * pot (fun x => 1 / ‖x i - cA‖) u u - 3 * pot (fun x => 1 / ‖x i - cB‖) u u ∧ kin (dir i) u u / 2 - 11 * pot (fun x => 1 / ‖x i - cA‖) u u - 3 * pot (fun x => 1 / ‖x i - cB‖) u u ≤ kin (dir i) u u / 2 -/ constructor <;> linarith [B (axN i cA),B (axN i cB),Z (· i-cA),Z (· i-cB),kin0 (dir i) u]
  have E i j (h : i ≠ j) : 0 ≤ VE i j u u ∧ VE i j u u ≤ _ := ⟨Z _,B (axE h)⟩
  --> E : ∀ (i j : Fin 4), i ≠ j → 0 ≤ VE i j u u ∧ VE i j u u ≤ 250 * ip u u + 4 * 1e-3 * kin (dir i) u u
  simp only [nm,HF,KT,Fin.sum_univ_four]
  have k i := kin0 (dir i) u
  --> k : ∀ (i : Fin 4), 0 ≤ kin (dir i) u u  ⊢ (long)
  constructor <;> linarith [ip0 u,N 0,N 1,N 2,N 3,k 0,k 1,k 2,k 3,E 1 0 (by decide),E 2 0 (by decide),E 2 1 (by decide),E 3 0 (by decide),E 3 1 (by decide),E 3 2 (by decide)]
def QQ (U : ℝ) (f g : X4 → ℝ) := 1*HF f g+(-U)*ip f g
lemma bilQ (U) : Bil (QQ U) := bilH.comb bilI _ _
def Sp (u : X4 → ℝ) := Pauli 3 u ∧ PureSpin 3 u
structure Al (r : ℕ) (u : X4 → ℝ) : Prop where
  s : Sp u
  a : HasAxialMomentum r u
  y : HasSign (O2 1 0 (-1)) 1 u
lemma rotO (θ) : rotateAboutZ θ=O2 (Real.cos θ) (Real.sin θ) 1 := by funext r; /-> r : Space  ⊢ rotateAboutZ θ r = O2 (Real.cos θ) (Real.sin θ) 1 r -/ simp [rotateAboutZ,O2]
lemma Sp.mul (h : Sp u) (k : ∀ (σ : Equiv.Perm (Fin 4)) x, f (x ∘ σ)=f x) : Sp fun x => f x*u x :=
  ⟨fun i j a b x => by simp [k,h.1 i j a b],fun j a x => by simp only [k,← mul_sum,← h.2 j a x]⟩
lemma Sp.lin (h : Sp u) (k : Sp f) (c : ℝ) : Sp fun x => u x+c*f x :=
  ⟨fun i j a b x => by simp only [k.1 i j a b,h.1 i j a b]; ring,fun j a x => by simp only [sum_add_distrib,← mul_sum,← h.2 j a x,← k.2 j a x]⟩
lemma axl {r} (h : HasAxialMomentum r u) (k : HasAxialMomentum r f) (c : ℝ) : HasAxialMomentum r fun x => u x+c*f x := fun θ x => by linear_combination h θ x+c*k θ x
lemma Al.lin {r} (h : Al r u) (k : Al r f) (c : ℝ) : Al r fun x => u x+c*f x := ⟨h.s.lin k.s c,axl h.a k.a c,fun x => by simp [h.y x,k.y x]⟩
def rad (x : X4) := ∑ i, ‖x i‖^2
lemma radO {a b s : ℝ} (h : a^2+b^2=1) (k : s^2=1) (x) : rad (O2 a b s ∘ x)=rad x := by obtain ⟨R,e⟩ := exO h k; /-> R : Space ≃ₗᵢ[ℝ] Space;  e : ⇑R = O2 a b s -/ simp [← e,rad]
lemma Al.mul {r} (h : Al r u) (c : ℝ → ℝ) : Al r fun x => c (rad x)*u x := by
  have k θ x : rad (rotateAboutZ θ ∘ x)=rad x := by rw [rotO,radO] <;> simp
  exact ⟨h.s.mul fun σ x => congrArg c (Equiv.sum_comp σ fun i => ‖x i‖^2),fun θ x => by simp only [k]; linear_combination c (rad x)*h.a θ x,fun x => by simp [h.y x,radO]⟩
lemma rad0 (x) : 0 ≤ rad x := by unfold rad; /-> ⊢ 0 ≤ ∑ i, ‖x i‖ ^ 2 -/ positivity
lemma radi (x : X4) (i) : ‖x i‖^2 ≤ rad x := single_le_sum (f := fun i => ‖x i‖^2) (fun _ _ => sq_nonneg _) (mem_univ i)
lemma radn (x : X4) : ‖x‖^2 ≤ rad x := (Real.le_sqrt (norm_nonneg _) (rad0 x)).1 ((pi_norm_le_iff_of_nonneg (by positivity)).2 fun i => Real.le_sqrt_of_sq_le (radi x i))
lemma radk (x : X4) (i k) : |x i k| * 2 ≤ rad x+1 := by nlinarith [radi x i,cle (x i) k,sq_nonneg (‖x i‖-1)]
@[fun_prop] lemma radc : ContDiff ℝ (⊤:ℕ∞) rad := ContDiff.sum fun i _ => (contDiff_apply ℝ Space i).norm_sq ℝ
lemma cutoff {r U} (a : Nice u) (s : ContDiff ℝ (⊤:ℕ∞) u) (l : Al r u) (h : QQ U u u<0) : ∃ v, Sm v ∧ Al r v ∧ QQ U v v<0 := by
  let c : ContDiffBump (0:ℝ) := ⟨1,2,one_pos,one_lt_two⟩
  have cc : ContDiff ℝ (⊤:ℕ∞) c := c.contDiff
  have c1 := c.continuous; have c2 := cc.continuous_deriv (by simp); have rc := radc.continuous
  --> c1 : Continuous ↑c;  c2 : Continuous (deriv ↑c);  rc : Continuous rad
  have c0 : c 0=1 := c.one_of_mem_closedBall (by simp [c])
  let v (t : ℝ) x := c (t*rad x)*u x
  have S t (ht : 0< t) : Sm (v t) := ⟨(cc.comp (contDiff_const.mul radc)).mul s,.intro (isCompact_closedBall 0 √(2/t)) fun x k => mul_eq_zero_of_left (c.zero_of_le_dist (by
    --> t : ℝ;  ht : 0 < t;  x : X4;  k : x ∉ Metric.closedBall 0 √(2 / t)  ⊢ c.rOut ≤ dist (t * rad x) 0
    have := (Real.lt_sq_of_sqrt_lt (show √(2/t)<‖x‖ by simpa using k)).le.trans (radn x)
    --> this : 2 / t ≤ rad x
    rw [div_le_iff₀' ht] at this; rw [dist_zero_right]; exact this.trans (le_abs_self _))) _⟩
  obtain ⟨C,hC⟩ := (c2.mul (continuous_id.add_const 1)).bounded_above_of_compact_support c.hasCompactSupport.deriv.mul_right
  --> C : ℝ;  hC : ∀ (x : ℝ), ‖(deriv ↑c * fun x => id x + 1) x‖ ≤ C
  have d t i k x : D (dir i k) (v t) x=deriv c (t*rad x)*(t*(2*x i k))*u x+c (t*rad x)*D (dir i k) u x :=
    ((((hd_quad (f:=rad) (a:=2*x i k) 1 fun t => by
      --> i : Fin 4;  k : Fin 3;  x : X4;  t : ℝ
      --> ⊢ rad (x + t • dir i k) = rad x + t * (2 * (x i).ofLp k) + t ^ 2 * 1
      simp only [rad,Fin.sum_univ_four]; fin_cases i <;> simp [dir,nsq'] <;> ring).cm t).comp (cc.differentiable (by simp) _).hasDerivAt).mul (hd _ (a.d x))).eq (((cc.comp (contDiff_const.mul radc)).mul s).differentiable (by simp) x)
  have T (G : ℝ → X4 → ℝ) (B : X4 → ℝ) (i : Integrable B) (m : ∀ t, AEStronglyMeasurable (G t) volume) (k : ∀ x, Continuous (G · x)) (b : ∀ t ∈ Set.Ioo 0 1, ∀ x, |G t x| ≤ B x) : Tendsto (fun t => ∫ x, G t x) (𝓝[>] 0) (𝓝 (∫ x, G 0 x)) :=
    tendsto_integral_filter_of_dominated_convergence B (.of_forall m) (by filter_upwards [Ioo_mem_nhdsGT one_pos] with t h; exact .of_forall (b t h)) i (.of_forall fun x => (k x).continuousWithinAt)
  have cb y : |c y| ≤ 1 := (abs_of_nonneg c.nonneg).trans_le c.le_one
  have P W (i : Integrable fun x => W x*(u x*u x)) : Tendsto (fun t => pot W (v t) (v t)) (𝓝[>] 0) (𝓝 (pot W u u)) := by
    have := T (fun t x => c (t*rad x)^2*(W x*(u x*u x))) _ i.abs (fun t => (Continuous.aestronglyMeasurable (by fun_prop)).mul i.1) (fun x => by fun_prop) (fun t _ x => by rw [abs_mul,abs_pow]; grw [cb]; /-> t : ℝ;  x✝ : t ∈ Set.Ioo 0 1;  x : X4  ⊢ 1 ^ 2 * |W x * (u x * u x)| ≤ |W x * (u x * u x)| -/ simp)
    --> this : Tendsto (fun t => ∫ (x : X4), ↑c (t * rad x) ^ 2 * (W x * (u x * u x))) (𝓝[>] 0) (𝓝 (∫ (x : X4), ↑c (0 * rad x) ^ 2 * (W x * (u x * u x))))
    simp only [zero_mul,c0,one_pow,one_mul] at this
    --> this : Tendsto … (𝓝[>] 0) (𝓝 (∫ (x : X4), W x * (u x * u x)))
    exact this.congr fun t => by simp only [pot,v]; congr 1; ext; /-> t : ℝ;  x✝ : X4  ⊢ ↑c (t * rad x✝) ^ 2 * (W x✝ * (u x✝ * u x✝)) = W x✝ * (↑c (t * rad x✝) * u x✝ * (↑c (t * rad x✝) * u x✝)) -/ ring
  have K i k : Tendsto (fun t => ip (D (dir i k) (v t)) (D (dir i k) (v t))) (𝓝[>] 0) (𝓝 (ip (D (dir i k) u) (D (dir i k) u))) := by
    have p := a.p (dir i k); have := p.c; have := a.g.c
    --> p : Good (D (dir i k) u);  this✝ : Continuous (D (dir i k) u);  this : Continuous u
    have := T (fun t x => D (dir i k) (v t) x^2) _ (((a.g.l2.abs.const_mul C).add p.l2.abs).integrable_sq) (fun t => Continuous.aestronglyMeasurable (by simp only [d]; fun_prop)) (fun x => by simp only [d]; fun_prop) (fun t ⟨t0,t1⟩ x => by
      --> t : ℝ;  x✝ : t ∈ Set.Ioo 0 1;  x : X4;  t0 : 0 < t;  t1 : t < 1
      --> ⊢ |D (dir i k) (v t) x ^ 2| ≤ ((fun x => C * |u| x) + |D (dir i k) u|) x ^ 2
      have : |deriv c (t*rad x)*(t*(2*x i k))| ≤ C := by
        refine le_trans ?_ (hC (t*rad x)); simp only [Pi.mul_apply,Real.norm_eq_abs,abs_mul,id,abs_two,abs_of_pos t0]; gcongr
        --> ⊢ t * (2 * |(x i).ofLp k|) ≤ |t * rad x + 1|
        nlinarith [radk x i k,le_abs_self (t*rad x+1)]
      rw [abs_pow,d]; gcongr; grw [abs_add_le,abs_mul,this,abs_mul,cb]; /-> ⊢ C * |u x| + 1 * |D (dir i k) u x| ≤ ((fun x => C * |u| x) + |D (dir i k) u|) x -/ simp)
    --> this : Tendsto (fun t => ∫ (x : X4), D (dir i k) (v t) x ^ 2) (𝓝[>] 0) (𝓝 (∫ (x : X4), D (dir i k) (v 0) x ^ 2))
    simpa [ip,sq,show v 0=u by simp [v,c0]] using this
  have L := (((tendsto_finsetSum univ fun i _ => tendsto_finsetSum univ fun k _ => K i k).div_const 2).add (P VC (HFe a a).1)).add (P _ (wtc (-U) u u a a))
  --> L : Tendsto (fun x => (∑ c, ∑ c_1, ip (D (dir c c_1) (v x)) (D (dir c c_1) (v x))) / 2 + pot VC (v x) (v x) + pot (fun x => -U) (v x) (v x)) (𝓝[>] 0) (𝓝 ((∑ c, ∑ c_1, ip (D (dir c c_1) u) (D (dir c c_1) u)) / 2 + pot VC u u + pot (fun x => -U) u u))
  rw [QQ,one_mul,(HFe a a).2,← potc] at h
  --> h : KT u u / 2 + pot VC u u + pot (fun x => -U) u u < 0
  obtain ⟨t,x,y⟩ := ((L.eventually_lt_const h).and self_mem_nhdsWithin).exists
  --> t : ℝ
  --> x : (∑ c, ∑ c_1, ip (D (dir c c_1) (v t)) (D (dir c c_1) (v t))) / 2 + pot VC (v t) (v t) + pot (fun x => -U) (v t) (v t) < 0
  --> y : 0 < t
  exact ⟨v t,S t y,l.mul fun y => c (t*y),by rw [QQ,one_mul,(HFe (S t y).nc (S t y).nc).2,← potc]; /-> ⊢ KT (v t) (v t) / 2 + pot VC (v t) (v t) + pot (fun x => -U) (v t) (v t) < 0 -/ exact x⟩
-- permutations
def p6 (s : ℕ) : Equiv.Perm (Fin 4) := if s=0 then 1 else if s=1 then .swap 0 1 else if s=2 then .swap 0 2 else if s=3 then .swap 1 2 else if s=4 then .swap 0 1*.swap 1 2 else .swap 1 2*.swap 0 1
def p2 (s : ℕ) : Equiv.Perm (Fin 4) := if s=0 then 1 else .swap 2 3
lemma p6e : ∀ s<6, ∀ i : Fin 4, pm s i=(p6 s).symm i := by decide
lemma p2e : ∀ s<2, ∀ i : Fin 4, sw s i=(p2 s).symm i := by decide
lemma pw_mul (σ τ u) : pw (σ*τ) u=pw σ (pw τ u) := rfl
def Ap (u : X4 → ℝ) := lc (range 6) sg fun s => pw (p6 s) u
def Bp (u : X4 → ℝ) := lc (range 2) (fun _ => 1) fun s => pw (p2 s) u
lemma Pauli.p (h : Pauli 3 u) {s} (k : s ∈ range 6) : pw (p6 s) u=fun x => sg s*u x := by
  rw [mem_range] at k
  --> k : s < 6
  have n σ : pw σ (fun x => -u x)=fun x => -pw σ u x := rfl
  interval_cases s <;> simp [p6,sg,pw_mul,h.s 0 1,h.s 0 2,h.s 1 2,n]; /-> k : 0 < 6  ⊢ pw 1 u = fun x => u x -/ rfl
lemma sg2 (s) : sg s*sg s=1 := by unfold sg; /-> ⊢ ((if s = 0 ∨ 3 < s then 1 else -1) * if s = 0 ∨ 3 < s then 1 else -1) = 1 -/ split_ifs <;> simp
lemma ex4 (u : X4 → ℝ) : ∃ f : Space → Space → Space → Space → ℝ, u=fun x => f (x 0) (x 1) (x 2) (x 3) :=
  ⟨fun a b c d => u ![a,b,c,d],funext fun x => congrArg u (funext fun i => by fin_cases i <;> rfl)⟩
lemma ApP (u) : Pauli 3 (Ap u) := by
  obtain ⟨f,rfl⟩ := ex4 u
  --> f : Space → Space → Space → Space → ℝ  ⊢ Pauli 3 (Ap fun x => f (x 0) (x 1) (x 2) (x 3))
  intro i j a b x
  --> i j : Fin 4;  a : i ≠ j;  b : ↑i < 3 ↔ ↑j < 3;  x : Fin 4 → Space
  --> ⊢ Ap (fun x => f (x 0) (x 1) (x 2) (x 3)) (x ∘ ⇑(Equiv.swap i j)) = -Ap (fun x => f (x 0) (x 1) (x 2) (x 3)) x
  fin_cases i <;> fin_cases j <;> simp at a b <;> simp [Ap,lc,sum_range_succ,p6,sg,pw,Equiv.swap_apply_def] <;> ring
lemma ApS (u) : Sp (Ap (Bp u)) := ⟨ApP _,fun j h x => by
  --> ⊢ Ap (Bp u) x = ∑ i with ↑i < 3, Ap (Bp u) (x ∘ ⇑(Equiv.swap i j))
  obtain ⟨f,rfl⟩ := ex4 u
  --> f : Space → Space → Space → Space → ℝ
  --> ⊢ Ap (Bp fun x => f (x 0) (x 1) (x 2) (x 3)) x = ∑ i with ↑i < 3, Ap (Bp fun x => f (x 0) (x 1) (x 2) (x 3)) (x ∘ ⇑(Equiv.swap i j))
  obtain rfl : j=3 := by omega
  --> ⊢ … = ∑ i with ↑i < 3, Ap … (x ∘ ⇑(Equiv.swap i 3))
  rw [sum_filter,Fin.sum_univ_four]; simp [Ap,Bp,p2,lc,sum_range_succ,p6,sg,pw,Equiv.swap_apply_def]; ring⟩
lemma Good.pw (h : Good u) (σ) : Good (pw σ u) := ⟨h.c.comp (pL σ).continuous,h.b.imp fun _ h _ => h _,(pM σ).integrable_comp_of_integrable h.i⟩
lemma Nice.pw (h : Nice u) (σ) : Nice (pw σ u) := ⟨h.d.comp (pL σ).differentiable,h.g.pw σ,fun v => ((h.p _).pw σ).to (Dcomp (pL σ) v)⟩
lemma HF_pw (σ) : HF (pw σ f) (pw σ g)=HF f g := by
  have e f g : HF f g=∑ i, h1 i f g+(∑ i, ∑ j, VE i j f g)/2 := by
    have z i : VE i i f g=0 := by simp [VE,pot]
    simp only [HF,Fin.sum_univ_four,z,VEs 0,VEs 1 2,VEs _ 3]; /-> ⊢ h1 0 f g + h1 1 f g + h1 2 f g + h1 3 f g + (VE 1 0 f g + VE 2 0 f g + VE 2 1 f g + VE 3 0 f g + VE 3 1 f g + VE 3 2 f g) = h1 0 f g + h1 1 f g + h1 2 f g + h1 3 f g + (0 + VE 1 0 f g + VE 2 0 f g + VE 3 0 f g + (VE 1 0 f g + 0 + VE 2 1 f g + VE 3 1 f g) + (VE 2 0 f g + VE 2 1 f g + 0 + VE 3 2 f g) + (VE 3 0 f g + VE 3 1 f g + VE 3 2 f g + 0)) / 2 -/ ring
  rw [e,e,← Equiv.sum_comp σ,← Equiv.sum_comp σ fun i => ∑ j, VE i j _ _]
  --> ⊢ ∑ i, h1 (σ i) (pw σ f) (pw σ g) + (∑ i, ∑ j, VE (σ i) j (pw σ f) (pw σ g)) / 2 = ∑ i, h1 i f g + (∑ i, ∑ j, VE i j f g) / 2
  have this i : ∑ j, VE (σ i) j (pw σ f) (pw σ g)=∑ j, VE i j f g := by rw [← Equiv.sum_comp σ]; /-> ⊢ ∑ i_1, VE (σ i) (σ i_1) (pw σ f) (pw σ g) = ∑ j, VE i j f g -/ simp only [VE_pw]
  simp only [h1_pw,this]
lemma QAp (U) (a : Nice f) (b : Nice g) (P : Pauli 3 g) : QQ U (Ap f) g=6*QQ U f g := by
  rw [Ap,(bilQ U).sum (fun _ => a.pw _) b,sum_congr rfl (g := fun _ => QQ U f g) fun s h => by rw [(bilQ U).s,← (bilQ U).cm b (a.pw _),← P.p h,(bilQ U).s,QQ,HF_pw,ip_pw,QQ]]; /-> ⊢ ∑ x ∈ range 6, QQ U f g = 6 * QQ U f g -/ simp
lemma ipAp (a : Good f) (b : Good g) (P : Pauli 3 g) : ip (Ap f) g=6*ip f g := by
  rw [Ap,ip_lc (fun _ => a.pw _) b,sum_congr rfl (g := fun _ => ip f g) fun s h => by rw [← ip_pw (f:=f) (p6 s),P.p h]; simp only [ip,mul_left_comm _ (sg s),integral_const_mul]]; /-> ⊢ ∑ x ∈ range 6, ip f g = 6 * ip f g -/ simp
end
end
section
open Numerics
section
open Matrix
abbrev R4 := Fin 4 → ℝ
abbrev M4 := Matrix (Fin 4) (Fin 4) ℝ
abbrev Y4 := Fin 4 → Space
def cl4 (k : Fin 3) (x : Y4) : R4 := fun i => x i k
def gA (C : M4) (b : R4) (x : Y4) := Real.exp (-∑ k, cl4 k x ⬝ᵥ C *ᵥ cl4 k x+2*(b ⬝ᵥ cl4 2 x))
structure PD (C : M4) : Prop where
  s : ∀ i j, C i j=C j i
  p : ∃ a>0, ∀ v : R4, a*(v ⬝ᵥ v) ≤ v ⬝ᵥ C *ᵥ v
variable {C : M4} {b : R4} {S : R4 → R4}
lemma PD.sy (h : PD C) (u v : R4) : u ⬝ᵥ C *ᵥ v=v ⬝ᵥ C *ᵥ u := by
  rw [dotProduct_mulVec,← mulVec_transpose,show Cᵀ=C from Matrix.ext fun i j => h.s j i,dotProduct_comm]
lemma PD.pd (h : PD C) : C.PosDef := .of_dotProduct_mulVec_pos (Matrix.ext fun i j => h.s j i) fun v n => by
  --> ⊢ 0 < star v ⬝ᵥ C *ᵥ v
  obtain ⟨a,p,k⟩ := h.p
  --> a : ℝ;  p : a > 0;  k : ∀ (v : R4), a * v ⬝ᵥ v ≤ v ⬝ᵥ C *ᵥ v
  exact (mul_pos p (dotProduct_star_self_pos_iff.2 n)).trans_le (k v)
lemma PD.add (h : PD C) {A : M4} (s : ∀ i j, A i j=A j i) (p : ∀ v, 0 ≤ v ⬝ᵥ A *ᵥ v) : PD (C+A) :=
  ⟨fun i j => by simp [h.s i,s i],h.p.imp fun a k => ⟨k.1,fun v => by rw [add_mulVec,dotProduct_add]; /-> ⊢ a * v ⬝ᵥ v ≤ v ⬝ᵥ C *ᵥ v + v ⬝ᵥ A *ᵥ v -/ linarith [k.2 v,p v]⟩⟩
lemma PD.ad (h : PD C) {A} (k : PD A) : PD (C+A) := h.add k.s k.pd.posSemidef.dotProduct_mulVec_nonneg
lemma linl (a : R4) (k) : IsLinearMap ℝ fun x => a ⬝ᵥ cl4 k x := ⟨fun x y => dotProduct_add a (cl4 k x) (cl4 k y),fun c x => dotProduct_smul c a (cl4 k x)⟩
lemma gAc (C b) : ContDiff ℝ (⊤:ℕ∞) (gA C b) := by unfold gA cl4 mulVec dotProduct; /-> ⊢ ContDiff ℝ ↑⊤ fun x => Real.exp (-∑ k, ∑ i, (fun i => (x i).ofLp k) i * (fun x_1 => have i := x_1; ∑ i_1, (fun j => C i j) i_1 * (fun i => (x i).ofLp k) i_1) i + 2 * ∑ i, b i * (fun i => (x i).ofLp 2) i) -/ fun_prop
lemma gAR (h : PD C) (b) : Rap (gA C b) := by
  obtain ⟨a,p,k⟩ := h.p
  --> a : ℝ;  p : a > 0;  k : ∀ (v : R4), a * v ⬝ᵥ v ≤ v ⬝ᵥ C *ᵥ v
  refine rap_exp (by unfold cl4 mulVec dotProduct; fun_prop) p (linl ((2:ℝ)•b) 2) 0 fun x => ?_
  --> x : Y4  ⊢ -∑ k, cl4 k x ⬝ᵥ C *ᵥ cl4 k x + 2 * b ⬝ᵥ cl4 2 x ≤ -a * ‖x‖ ^ 2 + 2 • b ⬝ᵥ cl4 2 x + 0
  have : ‖x‖^2 ≤ ∑ i, ‖x i‖^2 := (Real.le_sqrt (norm_nonneg _) (by positivity)).1 ((pi_norm_le_iff_of_nonneg (by positivity)).2 fun i => Real.le_sqrt_of_sq_le (single_le_sum (f := fun i => ‖x i‖^2) (fun _ _ => sq_nonneg _) (mem_univ i)))
  have e : ∑ i, ‖x i‖^2=∑ k, cl4 k x ⬝ᵥ cl4 k x := by simp only [nsq]; /-> ⊢ ∑ x_1, ((x x_1).ofLp 0 ^ 2 + (x x_1).ofLp 1 ^ 2 + (x x_1).ofLp 2 ^ 2) = ∑ k, cl4 k x ⬝ᵥ cl4 k x -/ simp only [Fin.sum_univ_three,dotProduct,cl4,sum_add_distrib,sq]
  simp only [e,Fin.sum_univ_three,smul_dotProduct,smul_eq_mul] at this ⊢
  --> this : ‖x‖ ^ 2 ≤ cl4 0 x ⬝ᵥ cl4 0 x + cl4 1 x ⬝ᵥ cl4 1 x + cl4 2 x ⬝ᵥ cl4 2 x
  --> ⊢ -(cl4 0 x ⬝ᵥ C *ᵥ cl4 0 x + cl4 1 x ⬝ᵥ C *ᵥ cl4 1 x + cl4 2 x ⬝ᵥ C *ᵥ cl4 2 x) + 2 * b ⬝ᵥ cl4 2 x ≤ -a * ‖x‖ ^ 2 + 2 * b ⬝ᵥ cl4 2 x + 0
  nlinarith [k (cl4 0 x),k (cl4 1 x),k (cl4 2 x)]
open scoped MatrixOrder in
lemma gZ1 (h : PD C) {m} (e : C *ᵥ m=b) : ∫ v : R4, Real.exp (-(v ⬝ᵥ C *ᵥ v)+2*(b ⬝ᵥ v))=Real.pi^2/√C.det*Real.exp (b ⬝ᵥ m) := by
  obtain ⟨B,hB⟩ := CStarAlgebra.nonneg_iff_eq_star_mul_self.1 h.pd.posSemidef.nonneg
  --> B : Matrix (Fin 4) (Fin 4) ℝ;  hB : C = star B * B
  change C=Bᵀ*B at hB
  have d : C.det=B.det^2 := by simp [hB,sq]
  have n : B.det ≠ 0 := fun z => by simpa [d,z] using h.pd.det_pos
  have := integral_map (μ:=volume) (φ := toLin' B) (f := fun v : R4 => ∏ i, Real.exp (-1*v i^2)) (LinearMap.continuous_on_pi _).aemeasurable (Continuous.aestronglyMeasurable (by fun_prop))
  --> this : ∫ (y : Fin 4 → ℝ), ∏ i, Real.exp (-1 * y i ^ 2) ∂Measure.map (⇑(toLin' B)) volume = ∫ (x : Fin 4 → ℝ), ∏ i, Real.exp (-1 * (toLin' B) x i ^ 2)
  rw [Real.map_matrix_volume_pi_eq_smul_volume_pi n,integral_smul_measure,integral_fintype_prod_volume_eq_pow fun x : ℝ => Real.exp (-1*x^2),integral_gaussian] at this
  --> this : (ENNReal.ofReal |B.det⁻¹|).toReal • √(Real.pi / 1) ^ Fintype.card (Fin 4) = …
  rw [← integral_add_right_eq_self _ m,show Real.pi^2/√C.det=_ from Eq.trans (by simp [d,Real.sqrt_sq_eq_abs,pow_mul _ 2 2,Real.pi_pos.le,div_eq_inv_mul]) this,← integral_mul_const]
  --> ⊢ ∫ (x : Fin 4 → ℝ), Real.exp (-((x + m) ⬝ᵥ C *ᵥ (x + m)) + 2 * b ⬝ᵥ (x + m)) ∂volume = ∫ (a : Fin 4 → ℝ), (∏ i, Real.exp (-1 * (toLin' B) a i ^ 2)) * Real.exp (b ⬝ᵥ m)
  congr 1; ext v; rw [← Real.exp_sum,← Real.exp_add]; congr 1
  --> v : Fin 4 → ℝ
  --> ⊢ -((v + m) ⬝ᵥ C *ᵥ (v + m)) + 2 * b ⬝ᵥ (v + m) = ∑ x, -1 * (toLin' B) v x ^ 2 + b ⬝ᵥ m
  have k : v ⬝ᵥ C *ᵥ v=∑ i, (B *ᵥ v) i^2 := by rw [hB,← mulVec_mulVec,dotProduct_mulVec,vecMul_transpose]; /-> ⊢ B *ᵥ v ⬝ᵥ B *ᵥ v = ∑ i, (B *ᵥ v) i ^ 2 -/ simp only [dotProduct,sq]
  simp only [mulVec_add,dotProduct_add,add_dotProduct,h.sy m v,e,dotProduct_comm _ b,k,← mul_sum,toLin'_apply]; /-> ⊢ -(∑ i, (B *ᵥ v) i ^ 2 + b ⬝ᵥ v + (b ⬝ᵥ v + b ⬝ᵥ m)) + 2 * (b ⬝ᵥ v + b ⬝ᵥ m) = -1 * ∑ i, (B *ᵥ v) i ^ 2 + b ⬝ᵥ m -/ ring
lemma cl4I (f : Fin 3 → R4 → ℝ) : ∫ x : Y4, ∏ k, f k (cl4 k x)=∏ k, ∫ v, f k v := …  -- left out, as it's proved elsewhere
def ZZ (C : M4) (b : R4) (S : R4 → R4) := (Real.pi^2/√C.det)^3*Real.exp (b ⬝ᵥ S b)
structure So (C : M4) (S : R4 → R4) : Prop where
  p : PD C
  e : ∀ a, C *ᵥ S a=a
lemma So.sy (h : So C S) (a b) : a ⬝ᵥ S b=b ⬝ᵥ S a := by simpa only [h.e,dotProduct_comm (S _)] using h.p.sy (S b) (S a)
lemma gZ (h : So C S) (b) : ∫ x, gA C b x=ZZ C b S := by
  have := cl4I fun k v => Real.exp (-(v ⬝ᵥ C *ᵥ v)+2*((if k=2 then b else 0) ⬝ᵥ v))
  --> this : ∫ (x : Y4), ∏ k, Real.exp (-(cl4 k x ⬝ᵥ C *ᵥ cl4 k x) + 2 * (if k = 2 then b else 0) ⬝ᵥ cl4 k x) = ∏ k, ∫ (v : R4), Real.exp (-(v ⬝ᵥ C *ᵥ v) + 2 * (if k = 2 then b else 0) ⬝ᵥ v)
  simp only [gZ1 h.p (h.e _)] at this
  --> this : … = ∏ x, Real.pi ^ 2 / √(det C) * Real.exp ((if x = 2 then b else 0) ⬝ᵥ S (if x = 2 then b else 0))
  refine Eq.trans ?_ (this.trans (by simp [Fin.prod_univ_three,ZZ]; /-> ⊢ Real.pi ^ 2 / √(det C) * (Real.pi ^ 2 / √(det C)) * (Real.pi ^ 2 / √(det C) * Real.exp (b ⬝ᵥ S b)) = (Real.pi ^ 2 / √(det C)) ^ 3 * Real.exp (b ⬝ᵥ S b) -/ ring))
  --> ⊢ ∫ (x : Y4), gA C b x = ∫ (x : Y4), ∏ k, Real.exp (-(cl4 k x ⬝ᵥ C *ᵥ cl4 k x) + 2 * (if k = 2 then b else 0) ⬝ᵥ cl4 k x)
  congr 1; ext x; simp [gA,← Real.exp_sum,Fin.sum_univ_three]; /-> x : Y4  ⊢ -(cl4 2 x ⬝ᵥ C *ᵥ cl4 2 x) + (-(cl4 1 x ⬝ᵥ C *ᵥ cl4 1 x) + -(cl4 0 x ⬝ᵥ C *ᵥ cl4 0 x)) + 2 * b ⬝ᵥ cl4 2 x = -(cl4 0 x ⬝ᵥ C *ᵥ cl4 0 x) + -(cl4 1 x ⬝ᵥ C *ᵥ cl4 1 x) + (-(cl4 2 x ⬝ᵥ C *ᵥ cl4 2 x) + 2 * b ⬝ᵥ cl4 2 x) -/ ring
structure Af where
  k : Fin 3
  z : ℝ
  a : R4
def Af.f (l : Af) (x : Y4) := l.z+l.a ⬝ᵥ cl4 l.k x
def dr (k : Fin 3) (u : R4) : Y4 := fun i => u i•ee k
lemma cl4d (j k u x) (t : ℝ) : cl4 j (x+t•dr k u)=cl4 j x+t•(if j=k then u else 0) := by ext i; /-> i : Fin 4  ⊢ cl4 j (x + t • dr k u) i = (cl4 j x + t • if j = k then u else 0) i -/ split_ifs with h <;> simp [cl4,dr,ee_ap,h]
lemma Af.d (l : Af) (k u x) : HD (dr k u) l.f x (if l.k=k then l.a ⬝ᵥ u else 0) := hd_quad 0 fun t => by
  --> ⊢ l.f (x + t • dr k u) = (l.f x + t * if l.k = k then l.a ⬝ᵥ u else 0) + t ^ 2 * 0
  simp only [Af.f,cl4d]; /-> ⊢ l.z + l.a ⬝ᵥ (cl4 l.k x + t • if l.k = k then u else 0) = (l.z + l.a ⬝ᵥ cl4 l.k x + t * if l.k = k then l.a ⬝ᵥ u else 0) + t ^ 2 * 0 -/ split_ifs <;> simp [add_assoc]
lemma gAd (h : PD C) (b k u x) : HD (dr k u) (gA C b) x (gA C b x*(2*((if k=2 then b ⬝ᵥ u else 0)-C *ᵥ u ⬝ᵥ cl4 k x))) :=
  HD.comp (hd_quad (-(u ⬝ᵥ C *ᵥ u)) fun t => by
    --> ⊢ -∑ k_1, cl4 k_1 (x + t • dr k u) ⬝ᵥ C *ᵥ cl4 k_1 (x + t • dr k u) + 2 * b ⬝ᵥ cl4 2 (x + t • dr k u) = -∑ k, cl4 k x ⬝ᵥ C *ᵥ cl4 k x + 2 * b ⬝ᵥ cl4 2 x + t * (2 * ((if k = 2 then b ⬝ᵥ u else 0) - C *ᵥ u ⬝ᵥ cl4 k x)) + t ^ 2 * -(u ⬝ᵥ C *ᵥ u)
    simp only [cl4d,Fin.sum_univ_three,dotProduct_comm (C *ᵥ u)]
    fin_cases k <;> simp [mulVec_add,mulVec_smul,h.sy u (cl4 _ x)] <;> ring) (Real.hasDerivAt_exp _)
def Pg (C : M4) (b : R4) : List Af → Y4 → ℝ
  | [] => gA C b
  | l::L => fun x => l.f x*Pg C b L x
lemma PgR (h : PD C) (b L) : Rap (Pg C b L) := by
  induction L with
  --> ⊢ Rap (Pg C b [])
  | nil => exact gAR h b
  --> l : Af;  k : Rap (Pg C b L)  ⊢ Rap (Pg C b (l :: L))
  | cons l L k => exact k.lm _ (linl _ _)
instance haarY : (volume : Measure Y4).IsAddHaarMeasure := inferInstanceAs (Measure.pi _).IsAddHaarMeasure
lemma PgG (h : PD C) (b L) : Good (Pg C b L) := (PgR h b L).good
def mn (S : R4 → R4) (b : R4) (l : Af) := l.z+if l.k=2 then l.a ⬝ᵥ S b else 0
def cv (S : R4 → R4) (l m : Af) := if m.k=l.k then m.a ⬝ᵥ S l.a else 0
lemma wick (h : So C S) (b l L) : ∫ x, Pg C b (l::L) x=mn S b l*(∫ x, Pg C b L x)+1/2*∑ i ∈ range L.length, cv S l (L.getD i l)*∫ x, Pg C b (L.eraseIdx i) x := by
  have G := PgG h.p b
  --> G : ∀ (L : List Af), Good (Pg C b L)
  have d x : HD (dr l.k (S l.a)) (Pg C b L) x (∑ i ∈ range L.length, cv S l (L.getD i l)*Pg C b (L.eraseIdx i) x+2*mn S b l*Pg C b L x+(-2)*Pg C b (l::L) x) := by
    induction L with
    --> ⊢ HD (dr l.k (S l.a)) (Pg C b []) x (∑ i ∈ range [].length, cv S l ([].getD i l) * Pg C b ([].eraseIdx i) x + 2 * mn S b l * Pg C b [] x + -2 * Pg C b [l] x)
    | nil => exact (gAd h.p b _ _ x).to (by simp [Pg,mn,Af.f,h.e,h.sy b l.a]; /-> ⊢ gA C b x * (2 * ((if l.k = 2 then l.a ⬝ᵥ S b else 0) - l.a ⬝ᵥ cl4 l.k x)) = 2 * (l.z + if l.k = 2 then l.a ⬝ᵥ S b else 0) * gA C b x + -(2 * ((l.z + l.a ⬝ᵥ cl4 l.k x) * gA C b x)) -/ ring)
    | cons m L k =>
      --> m : Af
      --> k : HD (dr l.k (S l.a)) (Pg C b L) x (∑ i ∈ range L.length, cv S l (L.getD i l) * Pg C b (L.eraseIdx i) x + 2 * mn S b l * Pg C b L x + -2 * Pg C b (l :: L) x)
      --> ⊢ HD (dr l.k (S l.a)) (Pg C b (m :: L)) x (∑ i ∈ range (m :: L).length, cv S l ((m :: L).getD i l) * Pg C b ((m :: L).eraseIdx i) x + 2 * mn S b l * Pg C b (m :: L) x + -2 * Pg C b (l :: m :: L) x)
      refine ((m.d _ _ x).mul k).to ?_
      --> ⊢ (if m.k = l.k then m.a ⬝ᵥ S l.a else 0) * Pg C b L x + m.f x * (∑ i ∈ range L.length, cv S l (L.getD i l) * Pg C b (L.eraseIdx i) x + 2 * mn S b l * Pg C b L x + -2 * Pg C b (l :: L) x) = … + -2 * Pg C b (l :: m :: L) x
      simp only [List.length_cons,sum_range_succ',List.getD_cons_succ,List.getD_cons_zero,List.eraseIdx_cons_succ,List.eraseIdx_cons_zero,Pg,mul_left_comm _ (m.f x),← mul_sum,cv]; ring
  have i := Good.sum (range L.length) fun i => (G (L.eraseIdx i)).cm (cv S l (L.getD i l))
  --> i : Good fun x => ∑ i ∈ range L.length, cv S l (L.getD i l) * Pg C b (L.eraseIdx i) x
  have := ibp1 _ (G L).i ((i.add ((G _).cm _)).add ((G _).cm _)).i d
  --> this : ∫ (x : Y4), ∑ i ∈ range L.length, cv S l (L.getD i l) * Pg C b (L.eraseIdx i) x + 2 * mn S b l * Pg C b L x + -2 * Pg C b (l :: L) x = 0
  rw [ilin (i.add ((G _).cm _)).i (G _).i _ fun _ => rfl,ilin i.i (G _).i _ fun _ => rfl,integral_finsetSum _ fun _ _ => ((G _).cm _).i] at this
  --> this : ((∑ i ∈ range L.length, ∫ (a : Y4), cv S l (L.getD i l) * Pg C b (L.eraseIdx i) a) + 2 * mn S b l * ∫ (x : Y4), Pg C b L x) + -2 * ∫ (x : Y4), Pg C b (l :: L) x = 0
  simp only [integral_const_mul] at this; /-> this : ((∑ x ∈ range L.length, cv S l (L.getD x l) * ∫ (a : Y4), Pg C b (L.eraseIdx x) a) + …) + -2 * ∫ (x : Y4), Pg C b (l :: L) x = 0 -/ linarith
lemma wick0 (h : So C S) (b) : ∫ x, Pg C b [] x=ZZ C b S := gZ h b
lemma wick2 (h : So C S) (b z c e) : ∫ x, Pg C b [⟨0,z,c⟩,⟨0,z,e⟩] x=ZZ C b S*(z*z+e ⬝ᵥ S c/2) := by
  simp [wick h,wick0 h,mn,cv]; /-> ⊢ z * (z * ZZ C b S) + 2⁻¹ * (e ⬝ᵥ S c * ZZ C b S) = ZZ C b S * (z * z + e ⬝ᵥ S c / 2) -/ ring
lemma CLe (s n m u) : CL s n m u=2/√Real.pi/√s*(m*boys 0 (n*n/s)-u/(2*s)*boys 1 (n*n/s)) := by
  simp only [CL]; generalize n*n/s=x
  --> x : ℝ
  --> ⊢ (if x < 1e-9 then m * boys 0 x - u / (2 * s) * boys 1 x else BY x m (u / (2 * s))) / (hpi * √s) = 2 / √Real.pi / √s * (m * boys 0 x - u / (2 * s) * boys 1 x)
  have K (p : 0< x) u : BY x m u=m*boys 0 x-u*boys 1 x := by
    have q := Real.sqrt_pos.2 p
    --> q : 0 < √x
    have a : hpi*Numerics.erf √x/√x=boys 0 x := by
      have := intervalIntegral.integral_comp_mul_left (a:=0) (b:=1) (fun t => Real.exp (-t^2)) q.ne'
      --> this : ∫ (x_1 : ℝ) in 0..1, Real.exp (-(√x * x_1) ^ 2) = (√x)⁻¹ • ∫ (x : ℝ) in √x * 0..√x * 1, Real.exp (-x ^ 2)
      simp only [mul_pow,Real.sq_sqrt p.le,mul_zero,mul_one,smul_eq_mul] at this
      --> this : ∫ (x_1 : ℝ) in 0..1, Real.exp (-(x * x_1 ^ 2)) = (√x)⁻¹ * ∫ (x : ℝ) in 0..√x, Real.exp (-x ^ 2)
      simp only [boys,mul_zero,pow_zero,one_mul,neg_mul,this,hpi,Numerics.erf]; field_simp
    have b : boys 0 x-2*x*boys 1 x=Real.exp (-x) := by
      rw [boys,boys,← intervalIntegral.integral_const_mul,← intervalIntegral.integral_sub (Continuous.intervalIntegrable (by fun_prop) _ _) (Continuous.intervalIntegrable (by fun_prop) _ _),
        intervalIntegral.integral_eq_sub_of_hasDerivAt (f := fun t => t*Real.exp (-x*t^2)) (fun t _ => ((hasDerivAt_id' t).fun_mul ((hasDerivAt_pow 2 t).const_mul (-x)).exp).congr_deriv (by simp; ring)) (Continuous.intervalIntegrable (by fun_prop) _ _)]
      --> ⊢ 1 * Real.exp (-x * 1 ^ 2) - 0 * Real.exp (-x * 0 ^ 2) = Real.exp (-x)
      simp
    simp only [BY,a,← b]; field_simp; /-> ⊢ m * boys 0 x * 2 * x - u * (boys 0 x - (boys 0 x - 2 * x * boys 1 x)) = 2 * x * (m * boys 0 x - u * boys 1 x) -/ ring
  split_ifs with h
  --> h : x < 1e-9  ⊢ … / (hpi * √s) = 2 / √Real.pi / √s * (m * boys 0 x - u / (2 * s) * boys 1 x)
  · rw [hpi]; /-> ⊢ … / (√Real.pi / 2 * √s) = … -/ ring
  --> h : ¬x < 1e-9
  --> ⊢ BY x m (u / (2 * s)) / (hpi * √s) = 2 / √Real.pi / √s * (m * boys 0 x - u / (2 * s) * boys 1 x)
  · rw [K (by linarith),hpi]; /-> ⊢ … / (√Real.pi / 2 * √s) = 2 / √Real.pi / √s * (m * boys 0 x - u / (2 * s) * boys 1 x) -/ ring
lemma boysI {s : ℝ} (hs : 0< s) (n m u : ℝ) : ∫ t in Set.Ioi 0, 2/√Real.pi*(1/√(1+t^2*s)^3*Real.exp (-(n*n)*(t^2/(1+t^2*s)))*(m-u/2*(t^2/(1+t^2*s))))=CL s n m u := by
  let g (v : ℝ) := m*(v^(2*0)*Real.exp (-(n*n/s)*v^2))-u/(2*s)*(v^(2*1)*Real.exp (-(n*n/s)*v^2))
  have p := Real.sqrt_pos.2 hs; have p2 := Real.sq_sqrt hs.le
  --> p : 0 < √s;  p2 : √s ^ 2 = s
  have q (t : ℝ) : 0<√(1+t^2*s) := by positivity
  have q2 (t : ℝ) := Real.sq_sqrt (show 0 ≤ 1+t^2*s by positivity)
  --> q2 : ∀ (t : ℝ), √(1 + t ^ 2 * s) ^ 2 = 1 + t ^ 2 * s
  let f (t : ℝ) := √s*t/√(1+t^2*s)
  have d t : HasDerivAt f (√s/√(1+t^2*s)^3) t := (((hasDerivAt_id' t).const_mul √s).fun_div ((((hasDerivAt_pow 2 t).mul_const s).const_add 1).sqrt (by positivity)) (q t).ne').congr_deriv (by
    --> t : ℝ
    --> ⊢ (√s * 1 * √(1 + t ^ 2 * s) - √s * t * (↑2 * t ^ (2 - 1) * s / (2 * √(1 + t ^ 2 * s)))) / √(1 + t ^ 2 * s) ^ 2 = √s / √(1 + t ^ 2 * s) ^ 3
    have := q t; have k := q2 t; generalize √(1+t^2*s)=r at *; norm_num; field_simp; /-> r : ℝ;  this : 0 < r;  k : r ^ 2 = 1 + t ^ 2 * s  ⊢ r ^ 2 - t ^ 2 * s = 1 -/ linarith)
  have f2 t : f t^2=s*(t^2/(1+t^2*s)) := by simp only [f,div_pow,mul_pow,p2,q2]; /-> ⊢ s * t ^ 2 / (1 + t ^ 2 * s) = s * (t ^ 2 / (1 + t ^ 2 * s)) -/ ring
  have fp t (h : 0< t) : 0< f t := by simp only [f]; /-> ⊢ 0 < √s * t / √(1 + t ^ 2 * s) -/ positivity
  have im : f '' Set.Ioi 0=Set.Ioo 0 1 := by
    ext v; constructor
    --> v : ℝ  ⊢ v ∈ f '' Set.Ioi 0 → v ∈ Set.Ioo 0 1
    · rintro ⟨t,h,rfl⟩; refine ⟨fp t h,lt_of_pow_lt_pow_left₀ 2 zero_le_one ?_⟩; rw [f2]; field_simp; /-> t : ℝ;  h : t ∈ Set.Ioi 0  ⊢ s * t ^ 2 < 1 + s * t ^ 2 -/ linarith
    --> v : ℝ  ⊢ v ∈ Set.Ioo 0 1 → v ∈ f '' Set.Ioi 0
    · rintro ⟨a,b⟩
      --> a : 0 < v;  b : v < 1
      have k : 0<1-v^2 := by nlinarith
      have t : 0<√(v^2/(1-v^2)/s) := by positivity
      refine ⟨_,t,(sq_eq_sq₀ (fp _ t).le a.le).1 ?_⟩
      --> ⊢ f √(v ^ 2 / (1 - v ^ 2) / s) ^ 2 = v ^ 2
      rw [f2,Real.sq_sqrt (by positivity)]; field_simp; /-> ⊢ 1 = 1 - v ^ 2 + v ^ 2 -/ ring
  have := integral_image_eq_integral_abs_deriv_smul (measurableSet_Ioi (a:=0)) (fun t _ => (d t).hasDerivWithinAt) (strictMono_of_hasDerivAt_pos d fun t => by positivity).injective.injOn g
  --> this : ∫ (x : ℝ) in f '' Set.Ioi 0, g x = ∫ (x : ℝ) in Set.Ioi 0, |√s / √(1 + x ^ 2 * s) ^ 3| • g (f x)
  rw [im,← integral_Ioc_eq_integral_Ioo,← intervalIntegral.integral_of_le zero_le_one,intervalIntegral.integral_sub (Continuous.intervalIntegrable (by fun_prop) _ _) (Continuous.intervalIntegrable (by fun_prop) _ _),intervalIntegral.integral_const_mul,intervalIntegral.integral_const_mul] at this
  rw [CLe,boys,boys,this,← integral_const_mul]; congr 1; ext t
  --> t : ℝ  ⊢ … = 2 / √Real.pi / √s * |√s / √(1 + t ^ 2 * s) ^ 3| • g (f t)
  rw [abs_of_pos (by positivity)]; simp only [g,pow_mul,f2,smul_eq_mul]; /-> ⊢ … = 2 / √Real.pi / √s * (√s / √(1 + t ^ 2 * s) ^ 3 * (m * ((s * (t ^ 2 / (1 + t ^ 2 * s))) ^ 0 * Real.exp (-(n * n / s) * (s * (t ^ 2 / (1 + t ^ 2 * s))))) - u / (2 * s) * ((s * (t ^ 2 / (1 + t ^ 2 * s))) ^ 1 * Real.exp (-(n * n / s) * (s * (t ^ 2 / (1 + t ^ 2 * s))))))) -/ field_simp
lemma gcou (h : So C S) (b z c e) (w : R4) (w0 : w ≠ 0) (Z : ℝ) (l : Y4 → Space) (lc' : Continuous l) (hl : ∀ x k, l x k=w ⬝ᵥ cl4 k x-if k=2 then Z else 0)
    (I : Integrable fun x => 1/‖l x‖*Pg C b [⟨0,z,c⟩,⟨0,z,e⟩] x) :
    ∫ x, 1/‖l x‖*Pg C b [⟨0,z,c⟩,⟨0,z,e⟩] x=ZZ C b S*CL (w ⬝ᵥ S w) (w ⬝ᵥ S b-Z) (z*z+e ⬝ᵥ S c/2) ((w ⬝ᵥ S c)*(w ⬝ᵥ S e)) := by
  have s0 : 0< w ⬝ᵥ S w := by
    simpa [h.e,dotProduct_comm w] using h.p.pd.dotProduct_mulVec_pos (x := S w) fun k => w0 (by rw [← h.e w,k,mulVec_zero])
  have G x : ∫ t in Set.Ioi 0, 2/√Real.pi*Real.exp (-‖l x‖^2*t^2)=1/‖l x‖ := by
    rw [integral_const_mul,integral_gaussian_Ioi,Real.sqrt_div Real.pi_pos.le,Real.sqrt_sq (norm_nonneg _)]; /-> ⊢ 2 / √Real.pi * (√Real.pi / ‖l x‖ / 2) = 1 / ‖l x‖ -/ field_simp
  have ae : ∀ᵐ x, l x ≠ 0 := by
    have := Measure.addHaar_submodule volume (LinearMap.ker (linl w 0).mk') fun h => by
      --> h : (IsLinearMap.mk' (fun x => w ⬝ᵥ cl4 0 x) ⋯).ker = ⊤  ⊢ False
      have := LinearMap.congr_fun (LinearMap.ker_eq_top.1 h) (dr 0 w)
      --> this : (IsLinearMap.mk' (fun x => w ⬝ᵥ cl4 0 x) ⋯) (dr 0 w) = 0 (dr 0 w)
      exact w0 (dotProduct_self_eq_zero.1 (by simpa [dotProduct,cl4,dr,ee_ap] using this))
    --> this : volume ↑(IsLinearMap.mk' (fun x => w ⬝ᵥ cl4 0 x) ⋯).ker = 0
    filter_upwards [measure_eq_zero_iff_ae_notMem.1 this] with x n k
    --> x : Y4;  n : x ∉ ↑(IsLinearMap.mk' (fun x => w ⬝ᵥ cl4 0 x) ⋯).ker;  k : l x = 0  ⊢ False
    exact n (by simpa [k] using (hl x 0).symm)
  have pc := (PgG h.p b [⟨0,z,c⟩,⟨0,z,e⟩]).c
  --> pc : Continuous (Pg C b [{ k := 0, z := z, a := c }, { k := 0, z := z, a := e }])
  simp only [← G,← integral_mul_const]
  --> ⊢ ∫ (x : Y4), ∫ (a : ℝ) in Set.Ioi 0, 2 / √Real.pi * Real.exp (-‖l x‖ ^ 2 * a ^ 2) * … = …
  rw [integral_integral_swap,← boysI s0,← integral_const_mul]
  swap
  --> ⊢ Integrable (Function.uncurry fun x a => …) (volume.prod (volume.restrict (Set.Ioi 0)))
  · refine (integrable_prod_iff (Continuous.aestronglyMeasurable (by fun_prop))).2 ⟨ae.mono fun x n => (((integrable_exp_neg_mul_sq (b:=‖l x‖^2) (by positivity)).const_mul _).mul_const (Pg C b _ x)).restrict,I.norm.congr (.of_forall fun x => ?_)⟩
    --> x : Y4
    --> ⊢ (fun a => ‖1 / ‖l a‖ * Pg C b … a‖) x = (fun x => ∫ (y : ℝ) in Set.Ioi 0, ‖Function.uncurry (fun x a => 2 / √Real.pi * Real.exp (-‖l x‖ ^ 2 * a ^ 2) * Pg C b [{ k := 0, z := z, a := c }, { k := 0, z := z, a := e }] x) (x, y)‖) x
    simp only [Function.uncurry,norm_mul _ (Pg _ _ _ _),integral_mul_const]; congr 1
    --> ⊢ ‖1 / ‖l x‖‖ = ∫ (a : ℝ) in Set.Ioi 0, ‖2 / √Real.pi * Real.exp (-‖l x‖ ^ 2 * a ^ 2)‖
    rw [Real.norm_of_nonneg (by positivity),← G]; congr 1; ext t; /-> t : ℝ  ⊢ 2 / √Real.pi * Real.exp (-‖l x‖ ^ 2 * t ^ 2) = ‖2 / √Real.pi * Real.exp (-‖l x‖ ^ 2 * t ^ 2)‖ -/ rw [Real.norm_of_nonneg (by positivity)]
  --> ⊢ ∫ (y : ℝ) in Set.Ioi 0, ∫ (x : Y4), 2 / √Real.pi * Real.exp (-‖l x‖ ^ 2 * y ^ 2) * … = ∫ (a : ℝ) in Set.Ioi 0, ZZ C b S * (2 / √Real.pi * (1 / √(1 + a ^ 2 * w ⬝ᵥ S w) ^ 3 * Real.exp (-((w ⬝ᵥ S b - Z) * (w ⬝ᵥ S b - Z)) * (a ^ 2 / (1 + a ^ 2 * w ⬝ᵥ S w))) * (z * z + e ⬝ᵥ S c / 2 - w ⬝ᵥ S c * w ⬝ᵥ S e / 2 * (a ^ 2 / (1 + a ^ 2 * w ⬝ᵥ S w)))))
  congr 1; ext t
  --> t : ℝ
  --> ⊢ ∫ (x : Y4), 2 / √Real.pi * Real.exp (-‖l x‖ ^ 2 * t ^ 2) * … = ZZ C b S * (2 / √Real.pi * (1 / √(1 + t ^ 2 * w ⬝ᵥ S w) ^ 3 * Real.exp (-((w ⬝ᵥ S b - Z) * (w ⬝ᵥ S b - Z)) * (t ^ 2 / (1 + t ^ 2 * w ⬝ᵥ S w))) * (z * z + e ⬝ᵥ S c / 2 - w ⬝ᵥ S c * w ⬝ᵥ S e / 2 * (t ^ 2 / (1 + t ^ 2 * w ⬝ᵥ S w)))))
  have q : 0<1+t^2*(w ⬝ᵥ S w) := by positivity
  have mv v : vecMulVec w (t^2•w) *ᵥ v=(t^2*(w ⬝ᵥ v))•w := by ext i; simp [mulVec,dotProduct,vecMulVec_apply,Fin.sum_univ_four]; /-> i : Fin 4  ⊢ w i * (t ^ 2 * w 0) * v 0 + w i * (t ^ 2 * w 1) * v 1 + w i * (t ^ 2 * w 2) * v 2 + w i * (t ^ 2 * w 3) * v 3 = t ^ 2 * (w 0 * v 0 + w 1 * v 1 + w 2 * v 2 + w 3 * v 3) * w i -/ ring
  have k : So (C+vecMulVec w (t^2•w)) fun a => S a-(t^2/(1+t^2*(w ⬝ᵥ S w))*(a ⬝ᵥ S w))•S w :=
    ⟨h.p.add (fun i j => by simp [vecMulVec_apply]; ring1 <;> simp) fun v => by rw [mv,dotProduct_smul,dotProduct_comm v,smul_eq_mul,mul_assoc,← sq]; positivity,fun a => by
      --> a : R4
      --> ⊢ (C + vecMulVec w (t ^ 2 • w)) *ᵥ (S a - (t ^ 2 / (1 + t ^ 2 * w ⬝ᵥ S w) * a ⬝ᵥ S w) • S w) = a
      simp only [add_mulVec,mv,mulVec_sub,mulVec_smul,h.e,h.sy w a]; ext i; simp; field_simp; /-> i : Fin 4  ⊢ a i + t ^ 2 * a ⬝ᵥ S w * w i - t ^ 2 * a ⬝ᵥ S w * w i = a i -/ ring⟩
  have d : (C+vecMulVec w (t^2•w)).det=C.det*(1+t^2*(w ⬝ᵥ S w)) := by
    rw [← smul_eq_mul (t^2),← smul_dotProduct,← det_one_add_replicateCol_mul_replicateRow (ι:=Unit),← det_mul,← vecMulVec_eq,mul_add,mul_one,mul_vecMulVec,h.e]
  have p x : Real.exp (-‖l x‖^2*t^2)*gA C b x=Real.exp (-(t*Z)^2)*gA (C+vecMulVec w (t^2•w)) (b+(t^2*Z)•w) x := by
    simp only [gA,← Real.exp_add,add_mulVec,mv,nsq,hl,Fin.sum_univ_three]; simp [dotProduct_comm _ w]; ring
  trans 2/√Real.pi*Real.exp (-(t*Z)^2)*∫ x, Pg (C+vecMulVec w (t^2•w)) (b+(t^2*Z)•w) [⟨0,z,c⟩,⟨0,z,e⟩] x
  --> ⊢ … = 2 / √Real.pi * Real.exp (-(t * Z) ^ 2) * ∫ (x : Y4), Pg (C + vecMulVec w (t ^ 2 • w)) (b + (t ^ 2 * Z) • w) [{ k := 0, z := z, a := c }, { k := 0, z := z, a := e }] x
  · rw [← integral_const_mul]; congr 1; ext x; simp only [Pg]; /-> x : Y4  ⊢ … * ({ k := 0, z := z, a := c }.f x * ({ k := 0, z := z, a := e }.f x * gA C b x)) = … * ({ k := 0, z := z, a := c }.f x * ({ k := 0, z := z, a := e }.f x * gA (C + vecMulVec w (t ^ 2 • w)) (b + (t ^ 2 * Z) • w) x)) -/ linear_combination 2/√Real.pi*Af.f ⟨0,z,c⟩ x*Af.f ⟨0,z,e⟩ x*p x
  --> ⊢ 2 / √Real.pi * Real.exp (-(t * Z) ^ 2) * ∫ (x : Y4), Pg (C + vecMulVec w (t ^ 2 • w)) (b + (t ^ 2 * Z) • w) … x = …
  rw [wick2 k,ZZ,ZZ,d,Real.sqrt_mul' _ q.le]
  --> ⊢ … * ((Real.pi ^ 2 / (√(det C) * √(1 + t ^ 2 * w ⬝ᵥ S w))) ^ 3 * Real.exp ((b + (t ^ 2 * Z) • w) ⬝ᵥ (S (b + (t ^ 2 * Z) • w) - (t ^ 2 / (1 + t ^ 2 * w ⬝ᵥ S w) * (b + (t ^ 2 * Z) • w) ⬝ᵥ S w) • S w)) * (z * z + e ⬝ᵥ (S c - (t ^ 2 / (1 + t ^ 2 * w ⬝ᵥ S w) * c ⬝ᵥ S w) • S w) / 2)) = (Real.pi ^ 2 / √(det C)) ^ 3 * Real.exp (b ⬝ᵥ S b) * …
  generalize E : (b+(t^2*Z)•w) ⬝ᵥ (_-_)=y
  --> y : ℝ
  --> E : (b + (t ^ 2 * Z) • w) ⬝ᵥ (S (b + (t ^ 2 * Z) • w) - (t ^ 2 / (1 + t ^ 2 * w ⬝ᵥ S w) * (b + (t ^ 2 * Z) • w) ⬝ᵥ S w) • S w) = y
  --> ⊢ … * (… * Real.exp y * …) = …
  have : y=(t*Z)^2+b ⬝ᵥ S b+ -((w ⬝ᵥ S b-Z)*(w ⬝ᵥ S b-Z))*(t^2/(1+t^2*(w ⬝ᵥ S w))) := by
    rw [← E,dotProduct_sub,add_dotProduct,smul_dotProduct,h.sy b,h.sy w (b+_)]; simp [h.sy b w]; field_simp; /-> ⊢ (b ⬝ᵥ S b + t ^ 2 * Z * w ⬝ᵥ S b + t ^ 2 * Z * (w ⬝ᵥ S b + t ^ 2 * Z * w ⬝ᵥ S w)) * (1 + t ^ 2 * w ⬝ᵥ S w) - t ^ 2 * (w ⬝ᵥ S b + t ^ 2 * Z * w ⬝ᵥ S w) ^ 2 = (1 + t ^ 2 * w ⬝ᵥ S w) * (t ^ 2 * Z ^ 2 + b ⬝ᵥ S b) + -(t ^ 2 * (w ⬝ᵥ S b - Z) ^ 2) -/ ring
  simp only [this,Real.exp_add,Real.exp_neg ((t*Z)^2),dotProduct_sub,dotProduct_smul,smul_eq_mul,h.sy c w,h.sy e w]
  --> ⊢ 2 / √Real.pi * (Real.exp ((t * Z) ^ 2))⁻¹ * (… * (Real.exp ((t * Z) ^ 2) * Real.exp (b ⬝ᵥ S b) * …) * (z * z + (e ⬝ᵥ S c - t ^ 2 / (1 + t ^ 2 * w ⬝ᵥ S w) * w ⬝ᵥ S c * w ⬝ᵥ S e) / 2)) = (Real.pi ^ 2 / √(det C)) ^ 3 * Real.exp (b ⬝ᵥ S b) * (2 / √Real.pi * (1 / √(1 + t ^ 2 * w ⬝ᵥ S w) ^ 3 * Real.exp (-((w ⬝ᵥ S b - Z) * (w ⬝ᵥ S b - Z)) * (t ^ 2 / (1 + t ^ 2 * w ⬝ᵥ S w))) * …))
  field_simp; /-> ⊢ (2 * (1 + t ^ 2 * w ⬝ᵥ S w) * z ^ 2 + ((1 + t ^ 2 * w ⬝ᵥ S w) * e ⬝ᵥ S c - t ^ 2 * w ⬝ᵥ S c * w ⬝ᵥ S e)) / √(det C) ^ 3 = ((1 + t ^ 2 * w ⬝ᵥ S w) * (2 * z ^ 2 + e ⬝ᵥ S c) - t ^ 2 * w ⬝ᵥ S c * w ⬝ᵥ S e) / √(det C) ^ 3 -/ ring
def eg (A : M4) (a : R4) (z : ℝ) (c : R4) := Pg A a [⟨0,z,c⟩]
lemma egc (A a z c) : ContDiff ℝ (⊤:ℕ∞) (eg A a z c) := ContDiff.mul (by unfold Af.f dotProduct cl4; fun_prop) (gAc A a)
def pA (A : M4) (a : R4) (i : Fin 4) (k : Fin 3) : Af := ⟨k,if k=2 then -a i else 0,A i⟩
lemma egD (h : PD C) (a z c i k x) : D (Pi.single i (ee k)) (eg C a z c) x=(if k=0 then c i else 0)*Pg C a [] x+(-2)*Pg C a [⟨0,z,c⟩,pA C a i k] x := by
  rw [show (Pi.single i (ee k) : Y4)=dr k (Pi.single i 1) by funext j; /-> j : Fin 4  ⊢ Pi.single i (ee k) j = dr k (Pi.single i 1) j -/ by_cases h : j=i <;> simp [dr,h]]
  --> ⊢ D (dr k (Pi.single i 1)) (eg C a z c) x = …
  refine (((Af.d _ _ _ x).mul (gAd h a _ _ x)).eq ((egc C a z c).differentiable (by simp) x)).trans ?_
  --> ⊢ (if { k := 0, z := z, a := c }.k = k then { k := 0, z := z, a := c }.a ⬝ᵥ Pi.single i 1 else 0) * gA C a x + { k := 0, z := z, a := c }.f x * (gA C a x * (2 * ((if k = 2 then a ⬝ᵥ Pi.single i 1 else 0) - C *ᵥ Pi.single i 1 ⬝ᵥ cl4 k x))) = …
  rw [show C *ᵥ Pi.single i 1=C i by ext j; /-> j : Fin 4  ⊢ (C *ᵥ Pi.single i 1) j = C i j -/ simp [h.s i]]
  --> ⊢ … + { k := 0, z := z, a := c }.f x * (gA C a x * (2 * (… - C i ⬝ᵥ cl4 k x))) = …
  fin_cases k <;> simp [Pg,pA,Af.f] <;> ring
lemma egN (h : PD C) (a z c) : Nice (eg C a z c) := ⟨(egc C a z c).differentiable (by simp),PgG h _ _,fun v => by
  --> ⊢ Good (D v (eg C a z c))
  refine (Good.sum univ fun i => Good.sum univ fun k => ((((PgG h a _).cm _).add ((PgG h a _).cm _)).to (egD h a z c i k)).cm (v i k)).to fun x => ?_
  --> x : Y4  ⊢ D v (eg C a z c) x = ∑ i, ∑ i_1, (v i).ofLp i_1 * D (Pi.single i (ee i_1)) (eg C a z c) x
  have : v=∑ i, ∑ k, v i k•(Pi.single i (ee k) : Y4) := by ext i k; rw [Fin.sum_univ_four]; /-> i : Fin 4;  k : Fin 3  ⊢ (v i).ofLp k = ((∑ k, (v 0).ofLp k • Pi.single 0 (ee k) + ∑ k, (v 1).ofLp k • Pi.single 1 (ee k) + ∑ k, (v 2).ofLp k • Pi.single 2 (ee k) + ∑ k, (v 3).ofLp k • Pi.single 3 (ee k)) i).ofLp k -/ fin_cases i <;> simp [ee_ap]
  conv_lhs => rw [this]
  --> ⊢ D (∑ i, ∑ k, (v i).ofLp k • Pi.single i (ee k)) (eg C a z c) x = …
  simp only [D,map_sum,map_smul,smul_eq_mul]⟩
lemma gAm (A P a p x) : gA (A+P) (a+p) x=gA A a x*gA P p x := by simp [gA,← Real.exp_add,add_mulVec,sum_add_distrib]; /-> ⊢ -∑ x_1, cl4 x_1 x ⬝ᵥ P *ᵥ cl4 x_1 x + -∑ x_1, cl4 x_1 x ⬝ᵥ A *ᵥ cl4 x_1 x + 2 * (a ⬝ᵥ cl4 2 x + p ⬝ᵥ cl4 2 x) = -∑ k, cl4 k x ⬝ᵥ A *ᵥ cl4 k x + 2 * a ⬝ᵥ cl4 2 x + (-∑ k, cl4 k x ⬝ᵥ P *ᵥ cl4 k x + 2 * p ⬝ᵥ cl4 2 x) -/ ring
lemma egm (A P a p z c e x) : eg A a z c x*eg P p z e x=Pg (A+P) (a+p) [⟨0,z,c⟩,⟨0,z,e⟩] x := by simp only [eg,Pg,gAm]; /-> ⊢ { k := 0, z := z, a := c }.f x * gA A a x * ({ k := 0, z := z, a := e }.f x * gA P p x) = { k := 0, z := z, a := c }.f x * ({ k := 0, z := z, a := e }.f x * (gA A a x * gA P p x)) -/ ring
lemma egK {A P} (hA : PD A) (hP : PD P) (h : So (A+P) S) (a p z c e i) : kin (fun k => Pi.single i (ee k)) (eg A a z c) (eg P p z e)=ZZ (A+P) (a+p) S*((c i-A i ⬝ᵥ S c)*(e i-P i ⬝ᵥ S e)+(P i ⬝ᵥ S c)*(A i ⬝ᵥ S e)+(z*z+e ⬝ᵥ S c/2)*(6*(P i ⬝ᵥ S (A i))+4*(a i-A i ⬝ᵥ S (a+p))*(p i-P i ⬝ᵥ S (a+p)))) := by
  have G := PgG h.p (a+p)
  --> G : ∀ (L : List Af), Good (Pg (A + P) (a + p) L)
  have K k : ip (D (Pi.single i (ee k)) (eg A a z c)) (D (Pi.single i (ee k)) (eg P p z e))=_ :=
    ilin ((((G []).cm ((if k=0 then c i else 0)*(if k=0 then e i else 0))).add ((G [⟨0,z,e⟩,pA P p i k]).cm (-2*if k=0 then c i else 0))).add ((G [⟨0,z,c⟩,pA A a i k]).cm (-2*if k=0 then e i else 0))).i (G [⟨0,z,c⟩,⟨0,z,e⟩,pA A a i k,pA P p i k]).i 4 fun x => by simp only [egD hA,egD hP,Pg,gAm]; /-> k : Fin 3;  x : Y4  ⊢ (long) -/ ring
  simp only [kin,K,integral_add (((G _).cm _).add ((G _).cm _)).i ((G _).cm _).i,integral_add ((G _).cm _).i ((G _).cm _).i,integral_const_mul]
  simp [Fin.sum_univ_three,wick h,wick0 h,sum_range_succ,mn,cv,pA]; ring
end
end
section
open Numerics
section
open Matrix
def tM (A : ℕ → ℕ → ℝ) : M4 := of fun i j => A i j
def tV (a : ℕ → ℝ) : R4 := fun i => a i
lemma eQQ {A P S} (hA : PD A) (hP : PD P) (h : So (A+P) S) (U a p z c e) :
    let m := S (a+p); let x := S c; let y := S e; let w := z*z+e ⬝ᵥ x/2
    let N (i : Fin 4) (Z : ℝ) := CL (S (Pi.single i 1) i) (m i-Z) w (x i*y i)
    let E (i j : Fin 4) := CL (S (Pi.single i 1-Pi.single j 1) i-S (Pi.single i 1-Pi.single j 1) j) (m i-m j) w ((x i-x j)*(y i-y j))
    QQ U (eg A a z c) (eg P p z e)=ZZ (A+P) (a+p) S*((∑ i, ((c i-A i ⬝ᵥ x)*(e i-P i ⬝ᵥ y)+(P i ⬝ᵥ x)*(A i ⬝ᵥ y)+w*(6*(P i ⬝ᵥ S (A i))+4*(a i-A i ⬝ᵥ m)*(p i-P i ⬝ᵥ m))))/2+(E 1 0+E 2 0+E 2 1+E 3 0+E 3 1+E 3 2-∑ i, (11*N i (-0.279)+3*N i 1.021))-U*w) := by
  intro m x y w N E
  --> m x y : R4;  w : ℝ;  N : Fin 4 → ℝ → ℝ;  E : Fin 4 → Fin 4 → ℝ
  --> ⊢ QQ U (eg A a z c) (eg P p z e) = ZZ (A + P) (a + p) S * ((∑ i, ((c i - A i ⬝ᵥ x) * (e i - P i ⬝ᵥ y) + P i ⬝ᵥ x * A i ⬝ᵥ y + w * (6 * P i ⬝ᵥ S (A i) + 4 * (a i - A i ⬝ᵥ m) * (p i - P i ⬝ᵥ m)))) / 2 + (E 1 0 + E 2 0 + E 2 1 + E 3 0 + E 3 1 + E 3 2 - ∑ i, (11 * N i (-0.279) + 3 * N i 1.021)) - U * w)
  have G {l : X4 → Space} {v} (k : Ax l v) w w0 Z hl := gcou h (a+p) z c e w w0 Z l k.c hl (by simpa only [egm] using k.wt _ _ (egN hA a z c) (egN hP p z e))
  --> G : ∀ {l : X4 → Space} {v : Fin 3 → X4}, Ax l v → ∀ (w : R4), w ≠ 0 → ∀ (Z : ℝ), (∀ (x : Y4) (k : Fin 3), (l x).ofLp k = w ⬝ᵥ cl4 k x - if k = 2 then Z else 0) → ∫ (x : Y4), 1 / ‖l x‖ * Pg (A + P) (a + p) [{ k := 0, z := z, a := c }, { k := 0, z := z, a := e }] x = ZZ (A + P) (a + p) S * CL (w ⬝ᵥ S w) (w ⬝ᵥ S (a + p) - Z) (z * z + e ⬝ᵥ S c / 2) (w ⬝ᵥ S c * w ⬝ᵥ S e)
  have n i Z : VN i !₂[0,0,Z] (eg A a z c) (eg P p z e)=ZZ (A+P) (a+p) S*N i Z := by
    simpa only [VN,pot,egm,single_dotProduct,one_mul] using G (axN i !₂[0,0,Z]) (Pi.single i 1) (by simp) Z fun x k => by fin_cases k <;> simp [cl4]
  have v i j (k : i ≠ j) : VE i j (eg A a z c) (eg P p z e)=ZZ (A+P) (a+p) S*E i j := by
    have := G (axE k) (Pi.single i 1-Pi.single j 1) (fun q => by simpa [k] using congrFun q i) 0 (by simp [cl4])
    --> this : ∫ (x : Y4), 1 / ‖x i - x j‖ * Pg (A + P) (a + p) [{ k := 0, z := z, a := c }, { k := 0, z := z, a := e }] x = ZZ (A + P) (a + p) S * CL ((Pi.single i 1 - Pi.single j 1) ⬝ᵥ S (Pi.single i 1 - Pi.single j 1)) ((Pi.single i 1 - Pi.single j 1) ⬝ᵥ S (a + p) - 0) (z * z + e ⬝ᵥ S c / 2) ((Pi.single i 1 - Pi.single j 1) ⬝ᵥ S c * (Pi.single i 1 - Pi.single j 1) ⬝ᵥ S e)
    simpa only [VE,pot,egm,sub_dotProduct,single_dotProduct,one_mul,sub_zero,E,m,x,y,w] using this
  have K i : kin (dir i) _ _=_ := egK hA hP h a p z c e i
  --> K : ∀ (i : Fin 4), kin (dir i) (eg A a z c) (eg P p z e) = ZZ (A + P) (a + p) S * ((c i - A i ⬝ᵥ S c) * (e i - P i ⬝ᵥ S e) + P i ⬝ᵥ S c * A i ⬝ᵥ S e + (z * z + e ⬝ᵥ S c / 2) * (6 * P i ⬝ᵥ S (A i) + 4 * (a i - A i ⬝ᵥ S (a + p)) * (p i - P i ⬝ᵥ S (a + p))))
  simp (disch := decide) only [QQ,HF,h1,K,cA,cB,n,v,ip,egm,wick2 h,Fin.sum_univ_four,m,x,y,w]; ring
lemma eAP (r k) (π : Equiv.Perm (Fin 4)) : PD ((tM (eA r k)).submatrix π π) := by
  refine ⟨fun i j => by simp [tM,eA,mul_comm,eq_comm],0.0000000001,by norm_num,fun v => ?_⟩
  --> v : R4  ⊢ 1e-10 * v ⬝ᵥ v ≤ v ⬝ᵥ submatrix (tM (eA r k)) ⇑π ⇑π *ᵥ v
  have : 0 ≤ ∑ l ∈ range 4, (∑ i, v i*eL r k (π i) l)^2 := by positivity
  simp only [mulVec,dotProduct,submatrix_apply,tM,of_apply,eA,Fin.val_inj,π.injective.eq_iff,Fin.sum_univ_four,sum_range_succ,sum_range_zero,Fin.reduceEq,if_true,if_false] at this ⊢; linarith
lemma eg_pw (σ : Equiv.Perm (Fin 4)) (A : M4) (a z c) : pw σ (eg A a z c)=eg (A.submatrix σ.symm σ.symm) (a ∘ σ.symm) z (c ∘ σ.symm) := by
  ext x
  --> x : X4  ⊢ pw σ (eg A a z c) x = eg … (a ∘ ⇑(Equiv.symm σ)) z (c ∘ ⇑(Equiv.symm σ)) x
  have k j : cl4 j (x ∘ σ)=cl4 j x ∘ σ := rfl
  simp only [pw,eg,Pg,Af.f,gA,k,comp_equiv_symm_dotProduct,submatrix_mulVec_equiv,dotProduct_comp_equiv_symm,Equiv.symm_symm]
def zr (r : ℕ) : ℝ := if r=0 then 1 else 0
def Ur (r : ℕ) := if r=0 then U0 else U1
def ef (r k : ℕ) := eg (tM (eA r k)) (tV (eb r k)) (zr r) (tV fun i => if r=0 then 0 else ec r k i)
lemma efN (r k) : Nice (ef r k) := egN (eAP r k 1) ..
lemma eEL (r k l) {t u s} (ht : t<2) (hu : u<2) (hs : s<6) : EL r k l t u s=QQ (Ur r) (pw (p2 t) (ef r k)) (pw (p6 s) (pw (p2 u) (ef r l))) := by
  unfold EL
  extract_lets A P a p c e z C F d B m x y w K V
  --> A P : ℕ → ℕ → ℝ;  a p c e : ℕ → ℝ;  z : ℝ;  C F : ℕ → ℕ → ℝ;  d : ℝ;  B : ℕ → ℕ → ℝ;  m x y : ℕ → ℝ
  --> w : ℝ;  K V : ℕ → ℝ
  --> ⊢ (Real.pi ^ 2 / √d) ^ 3 * Real.exp (∑ j ∈ range 4, (a j + p j) * m j) * ((∑ i ∈ range 4, K i) / 2 + ∑ i ∈ range 4, V i - (if r = 0 then U0 else U1) * w) = …
  have a1 := p2e t ht; have a2 := p2e u hu; have a3 := p6e s hs
  --> a1 : ∀ (i : Fin 4), sw t ↑i = ↑((Equiv.symm (p2 t)) i)
  --> a2 : ∀ (i : Fin 4), sw u ↑i = ↑((Equiv.symm (p2 u)) i)
  --> a3 : ∀ (i : Fin 4), pm s ↑i = ↑((Equiv.symm (p6 s)) i)
  have hA : (tM (eA r k)).submatrix (p2 t).symm (p2 t).symm=tM A := by ext i j; /-> i j : Fin 4  ⊢ submatrix (tM (eA r k)) (⇑(Equiv.symm (p2 t))) (⇑(Equiv.symm (p2 t))) i j = tM A i j -/ simp only [tM,submatrix_apply,of_apply,A,a1]
  have hP : (tM (eA r l)).submatrix (p6 s*p2 u).symm (p6 s*p2 u).symm=tM P := by ext i j; simp only [tM,submatrix_apply,of_apply,P,a2,a3]; /-> i j : Fin 4  ⊢ eA r l ↑((Equiv.symm (p6 s * p2 u)) i) ↑((Equiv.symm (p6 s * p2 u)) j) = eA r l ↑((Equiv.symm (p2 u)) ((Equiv.symm (p6 s)) i)) ↑((Equiv.symm (p2 u)) ((Equiv.symm (p6 s)) j)) -/ rfl
  have e1 : pw (p2 t) (ef r k)=eg (tM A) (tV a) z (tV c) := by
    rw [ef,eg_pw,hA]; unfold tV; simp only [a,c,a1]; /-> ⊢ eg (tM A) ((fun i => eb r k ↑i) ∘ ⇑(Equiv.symm (p2 t))) (zr r) ((fun i => if r = 0 then 0 else ec r k ↑i) ∘ ⇑(Equiv.symm (p2 t))) = eg (tM A) (fun i => eb r k ↑((Equiv.symm (p2 t)) i)) z fun i => if r = 0 then 0 else ec r k ↑((Equiv.symm (p2 t)) i) -/ rfl
  have e2 : pw (p6 s) (pw (p2 u) (ef r l))=eg (tM P) (tV p) z (tV e) := by
    rw [← pw_mul,ef,eg_pw,hP]; unfold tV; simp only [p,e,a2,a3]; /-> ⊢ eg (tM P) ((fun i => eb r l ↑i) ∘ ⇑(Equiv.symm (p6 s * p2 u))) (zr r) ((fun i => if r = 0 then 0 else ec r l ↑i) ∘ ⇑(Equiv.symm (p6 s * p2 u))) = eg (tM P) (fun i => eb r l ↑((Equiv.symm (p2 u)) ((Equiv.symm (p6 s)) i))) z fun i => if r = 0 then 0 else ec r l ↑((Equiv.symm (p2 u)) ((Equiv.symm (p6 s)) i)) -/ rfl
  replace hA : PD (tM A) := hA ▸ eAP ..
  replace hP : PD (tM P) := hP ▸ eAP ..
  rw [e1,e2]; clear e1 e2
  --> ⊢ … = QQ (Ur r) (eg (tM A) (tV a) z (tV c)) (eg (tM P) (tV p) z (tV e))
  clear_value A P a p c e z
  have hC : tM A+tM P=tM C := rfl
  clear_value C
  have hd : (tM C).det=d := by
    rw [det_succ_row_zero,Fin.sum_univ_four]; simp [det_fin_three,tM,d,F,sk,sum_range_succ,Fin.succAbove]; ring
  have d0 : d ≠ 0 := by rw [← hd,← hC]; /-> ⊢ det (tM A + tM P) ≠ 0 -/ exact (hA.ad hP).pd.det_pos.ne'
  have inv : tM C*tM B=1 := by
    ext i j; simp only [mul_apply,tM,of_apply,B,← mul_div_assoc,← sum_div,div_eq_iff d0]
    --> i j : Fin 4  ⊢ ∑ i_1, C ↑i ↑i_1 * F ↑j ↑i_1 = 1 i j * d
    fin_cases i <;> fin_cases j <;> simp [Fin.sum_univ_four,d,F,sk,sum_range_succ] <;> ring
  clear_value B; clear_value d
  have so : So (tM A+tM P) (tM B *ᵥ ·) := ⟨hA.ad hP,fun a => by rw [hC,mulVec_mulVec,inv,one_mulVec]⟩
  rw [eQQ hA hP so,ZZ,hC,hd]
  have hm : tM B *ᵥ (tV a+tV p)=tV m := by ext i; simp only [tV,m,sum_range]; /-> i : Fin 4  ⊢ (tM B *ᵥ (tV a + tV p)) i = ∑ i_1, B ↑i ↑i_1 * (a ↑i_1 + p ↑i_1) -/ rfl
  have hx : tM B *ᵥ tV c=tV x := by ext i; simp only [tV,x,sum_range]; /-> i : Fin 4  ⊢ (tM B *ᵥ tV c) i = ∑ i_1, B ↑i ↑i_1 * c ↑i_1 -/ rfl
  have hy : tM B *ᵥ tV e=tV y := by ext i; simp only [tV,y,sum_range]; /-> i : Fin 4  ⊢ (tM B *ᵥ tV e) i = ∑ i_1, B ↑i ↑i_1 * e ↑i_1 -/ rfl
  have hw : z*z+tV e ⬝ᵥ tV x/2=w := by simp only [w,sum_range]; /-> ⊢ z * z + tV e ⬝ᵥ tV x / 2 = z * z + (∑ i, e ↑i * x ↑i) / 2 -/ rfl
  simp only [hm,hx,hy,hw]
  refine congrArg₂ (fun a b : ℝ => a*b) (by rw [sum_range]; rfl) (congrArg₂ (fun a b : ℝ => a/2+b-Ur r*w) ?_ ?_)
  --> ⊢ ∑ i ∈ range 4, K i = ∑ x_1, ((tV c x_1 - tM A x_1 ⬝ᵥ tV x) * (tV e x_1 - tM P x_1 ⬝ᵥ tV y) + tM P x_1 ⬝ᵥ tV x * tM A x_1 ⬝ᵥ tV y + w * (6 * tM P x_1 ⬝ᵥ tM B *ᵥ tM A x_1 + 4 * (tV a x_1 - tM A x_1 ⬝ᵥ tV m) * (tV p x_1 - tM P x_1 ⬝ᵥ tV m)))
  · simp only [K,sum_range]; /-> ⊢ ∑ i, ((c ↑i - ∑ i_1, A ↑i ↑i_1 * x ↑i_1) * (e ↑i - ∑ i_1, P ↑i ↑i_1 * y ↑i_1) + (∑ i_1, P ↑i ↑i_1 * x ↑i_1) * ∑ i_1, A ↑i ↑i_1 * y ↑i_1 + w * (6 * ∑ i_1, P ↑i ↑i_1 * ∑ i_2, B ↑i_1 ↑i_2 * A ↑i ↑i_2 + 4 * (a ↑i - ∑ i_1, A ↑i ↑i_1 * m ↑i_1) * (p ↑i - ∑ i_1, P ↑i ↑i_1 * m ↑i_1))) = … -/ rfl
  · simp only [V,sum_range_succ,sum_range_zero,Fin.sum_univ_four,mulVec_sub,mulVec_single_one,Pi.sub_apply,col_apply,tM,tV,of_apply,Fin.coe_ofNat_eq_mod,Nat.reduceMod,sub_neg_eq_add]; ring
end
lemma lcA {r s c} {f : ℕ → X4 → ℝ} (h : ∀ i, Al r (f i)) : Al r (lc s c f) := by
  induction s using Finset.induction with
  --> ⊢ Al r (lc ∅ c f)
  | empty => exact ⟨⟨by simp [Pauli,lc],by simp [PureSpin,lc]⟩,by simp [HasAxialMomentum,lc],by simp [HasSign,lc]⟩
  --> a : ℕ;  n : a ∉ s;  k : Al r (lc s c f)  ⊢ Al r (lc (insert a s) c f)
  | insert a s n k => rw [lc_ins n]; /-> ⊢ Al r fun x => lc s c f x + c a * f a x -/ exact k.lin (h a) _
lemma lcC {s : Finset ℕ} {c} {f : ℕ → X4 → ℝ} (h : ∀ i, ContDiff ℝ (⊤:ℕ∞) (f i)) : ContDiff ℝ (⊤:ℕ∞) (lc s c f) := ContDiff.sum fun i _ => contDiff_const.mul (h i)
lemma gAO {a b s : ℝ} (h : a^2+b^2=1) (k : s^2=1) (C v x) : gA C v (O2 a b s ∘ x)=gA C v x := by
  unfold gA; congr 3
  --> ⊢ ∑ k, cl4 k (O2 a b s ∘ x) ⬝ᵥ Matrix.mulVec C (cl4 k (O2 a b s ∘ x)) = ∑ k, cl4 k x ⬝ᵥ Matrix.mulVec C (cl4 k x)
  simp only [Fin.sum_univ_three,dotProduct,Matrix.mulVec,mul_sum,← sum_add_distrib]
  --> ⊢ ∑ x_1, ∑ x_2, (cl4 0 (O2 a b s ∘ x) x_1 * (C x_1 x_2 * cl4 0 (O2 a b s ∘ x) x_2) + cl4 1 (O2 a b s ∘ x) x_1 * (C x_1 x_2 * cl4 1 (O2 a b s ∘ x) x_2) + cl4 2 (O2 a b s ∘ x) x_1 * (C x_1 x_2 * cl4 2 (O2 a b s ∘ x) x_2)) = ∑ x_1, ∑ x_2, (cl4 0 x x_1 * (C x_1 x_2 * cl4 0 x x_2) + cl4 1 x x_1 * (C x_1 x_2 * cl4 1 x x_2) + cl4 2 x x_1 * (C x_1 x_2 * cl4 2 x x_2))
  refine sum_congr rfl fun i _ => sum_congr rfl fun j _ => ?_
  --> i : Fin 4;  x✝¹ : i ∈ univ;  j : Fin 4;  x✝ : j ∈ univ
  --> ⊢ cl4 0 (O2 a b s ∘ x) i * (C i j * cl4 0 (O2 a b s ∘ x) j) + cl4 1 (O2 a b s ∘ x) i * (C i j * cl4 1 (O2 a b s ∘ x) j) + cl4 2 (O2 a b s ∘ x) i * (C i j * cl4 2 (O2 a b s ∘ x) j) = cl4 0 x i * (C i j * cl4 0 x j) + cl4 1 x i * (C i j * cl4 1 x j) + cl4 2 x i * (C i j * cl4 2 x j)
  simp [cl4,O2]; /-> ⊢ (a * (x i).ofLp 0 - s * b * (x i).ofLp 1) * (C i j * (a * (x j).ofLp 0 - s * b * (x j).ofLp 1)) + (b * (x i).ofLp 0 + s * a * (x i).ofLp 1) * (C i j * (b * (x j).ofLp 0 + s * a * (x j).ofLp 1)) = (x i).ofLp 0 * (C i j * (x j).ofLp 0) + (x i).ofLp 1 * (C i j * (x j).ofLp 1) -/ grind
def Yf (r k : ℕ) := Ap (Bp (ef r k))
lemma YA {r} (hr : r<2) (k) : Al r (Yf r k) := by
  have g θ := gAO (Real.cos_sq_add_sin_sq θ) (one_pow 2)
  --> g : ∀ (θ : ℝ) (C : M4) (v : R4) (x : Fin 4 → Space), gA C v (O2 (Real.cos θ) (Real.sin θ) 1 ∘ x) = gA C v x
  have a : HasAxialMomentum r (ef r k) := fun θ x => by
    --> θ : ℝ;  x : Fin 4 → Space
    --> ⊢ ef r k (rotateAboutZ θ ∘ x) + ef r k (rotateAboutZ (-θ) ∘ x) = 2 * Real.cos (↑r * θ) * ef r k x
    simp only [ef,eg,Pg,rotO,g]
    interval_cases r <;> simp [Af.f,zr,tV,dotProduct,cl4,O2,Fin.sum_univ_four] <;> ring
  have b x : ef r k (O2 1 0 (-1) ∘ x)=ef r k x := by
    simp only [ef,eg,Pg]; rw [gAO (by simp) (by simp)]; /-> ⊢ { k := 0, z := zr r, a := tV fun i => if r = 0 then 0 else ec r k i }.f (O2 1 0 (-1) ∘ x) * gA (tM (eA r k)) (tV (eb r k)) x = { k := 0, z := zr r, a := tV fun i => if r = 0 then 0 else ec r k i }.f x * gA (tM (eA r k)) (tV (eb r k)) x -/ simp [Af.f,dotProduct,cl4,O2]
  refine ⟨ApS _,fun θ x => ?_,fun x => ?_⟩ <;> simp only [Yf,Ap,Bp,lc,pw,Function.comp_assoc,b,one_mul]
  --> θ : ℝ;  x : Fin 4 → Space
  --> ⊢ ∑ x_1 ∈ range 6, sg x_1 * ∑ i ∈ range 2, ef r k (rotateAboutZ θ ∘ x ∘ ⇑(p6 x_1) ∘ ⇑(p2 i)) + ∑ x_1 ∈ range 6, sg x_1 * ∑ i ∈ range 2, ef r k (rotateAboutZ (-θ) ∘ x ∘ ⇑(p6 x_1) ∘ ⇑(p2 i)) = 2 * Real.cos (↑r * θ) * ∑ x_1 ∈ range 6, sg x_1 * ∑ i ∈ range 2, ef r k (x ∘ ⇑(p6 x_1) ∘ ⇑(p2 i))
  simp only [← sum_add_distrib,← mul_add,a θ _,← mul_sum,mul_left_comm (sg _)]
lemma trial (F : Facts) {r} (hr : r<2) : ∃ v, Sm v ∧ Al r v ∧ QQ (Ur r) v v<0 := by
  have B k : Nice (Bp (ef r k)) := nlc fun _ => (efN r k).pw _
  have N k : Nice (Yf r k) := by unfold Yf Ap; /-> ⊢ Nice (lc (range 6) sg fun s => pw (p6 s) (Bp (ef r k))) -/ exact nlc fun s => (B k).pw (p6 s)
  have b := bilQ (Ur r)
  --> b : Bil (QQ (Ur r))
  have e k l : QQ (Ur r) (Yf r k) (Yf r l)=6*EE r k l := by
    rw [Yf,QAp _ (B k) (N l) (ApP _),Bp,b.sum (fun _ => (efN r k).pw _) (N l),EE]
    --> ⊢ 6 * ∑ i ∈ range 2, 1 * QQ (Ur r) (pw (p2 i) (ef r k)) (Yf r l) = 6 * ∑ t ∈ range 2, ∑ s ∈ range 6, ∑ u ∈ range 2, sg s * EL r k l t u s
    refine congrArg _ (sum_congr rfl fun t ht => ?_)
    --> t : ℕ;  ht : t ∈ range 2
    --> ⊢ 1 * QQ (Ur r) (pw (p2 t) (ef r k)) (Yf r l) = ∑ s ∈ range 6, ∑ u ∈ range 2, sg s * EL r k l t u s
    rw [one_mul,Yf,Ap,b.sum' (fun _ => (B l).pw _) ((efN r k).pw _)]
    --> ⊢ ∑ i ∈ range 6, sg i * QQ (Ur r) (pw (p2 t) (ef r k)) (pw (p6 i) (Bp (ef r l))) = …
    refine sum_congr rfl fun s hs => ?_
    --> s : ℕ;  hs : s ∈ range 6
    --> ⊢ sg s * QQ (Ur r) (pw (p2 t) (ef r k)) (pw (p6 s) (Bp (ef r l))) = ∑ u ∈ range 2, sg s * EL r k l t u s
    rw [show pw (p6 s) (Bp (ef r l))=lc (range 2) (fun _ => 1) fun u => pw (p6 s) (pw (p2 u) (ef r l)) from rfl,b.sum' (fun _ => ((efN r l).pw _).pw _) ((efN r k).pw _),mul_sum]
    --> ⊢ ∑ i ∈ range 2, sg s * (1 * QQ (Ur r) (pw (p2 t) (ef r k)) (pw (p6 s) (pw (p2 i) (ef r l)))) = …
    exact sum_congr rfl fun u hu => by rw [one_mul,eEL r k l (mem_range.1 ht) (mem_range.1 hu) (mem_range.1 hs)]
  have P {u : X4 → ℝ} (h : ContDiff ℝ (⊤:ℕ∞) u) σ : ContDiff ℝ (⊤:ℕ∞) (pw σ u) := h.comp (pL σ).contDiff
  refine cutoff (u := lc (range (eK r)) (evv r) (Yf r)) (nlc N) (lcC fun k => by unfold Yf Ap Bp ef; exact lcC fun s => P (lcC fun t => P (egc _ _ _ _) (p2 t)) (p6 s)) (lcA (YA hr)) ?_
  --> ⊢ QQ (Ur r) (lc (range (eK r)) (evv r) (Yf r)) (lc (range (eK r)) (evv r) (Yf r)) < 0
  rw [b.sum N (nlc N)]; simp only [b.sum' N (N _),e,mul_left_comm _ (6:ℝ),← mul_sum]
  --> ⊢ 6 * ∑ i ∈ range (eK r), evv r i * ∑ i_1 ∈ range (eK r), evv r i_1 * EE r i i_1 < 0
  rw [sum_tri' _ _ _ fun i j => by linarith [e i j,e j i,b.s (Yf r i) (Yf r j)]]
  --> ⊢ 6 * ∑ i ∈ range (eK r), evv r i * (2 * ∑ j ∈ range i, evv r j * EE r i j + evv r i * EE r i i) < 0
  linarith [F.2.2.2.2.2.2.2.2.2.2.2.2.2.2.2.2.2.2.2.2.2.2.1 r hr]
end
section
open Numerics
section
variable {u f g : X4 → ℝ}
def XM (u : X4 → ℝ) (x : X4) := (∑ i, x i 0)*u x
lemma Sm.x (h : Sm u) : Sm (XM u) := ⟨ContDiff.mul (by fun_prop) h.1,h.2.mul_left⟩
lemma Sm.lin (h : Sm u) (k : Sm f) (c : ℝ) : Sm fun x => u x+c*f x := ⟨h.1.add (contDiff_const.mul k.1),h.2.add k.2.mul_left⟩
lemma DX (h : Sm u) (v x) : D v (XM u) x=(∑ i, v i 0)*u x+(∑ i, x i 0)*D v u x :=
  ((hd_quad (f := fun x : X4 => ∑ i, x i 0) 0 (by simp [sum_add_distrib,mul_sum])).mul (hd _ (h.nc.d x))).eq (h.x.nc.d x)
lemma dirs (i k) : ∑ j, dir i k j 0=if k=0 then 1 else 0 := by
  rw [sum_eq_single i (fun j _ h => by simp [dir,h]) (by simp)]; /-> ⊢ (dir i k i).ofLp 0 = if k = 0 then 1 else 0 -/ simp [dir,ee_ap,eq_comm]
lemma ipX (f g) : ip (XM f) g=ip f (XM g) := by simp only [ip,XM]; congr 1; ext; /-> x✝ : X4  ⊢ (∑ x, (x✝ x).ofLp 0) * f x✝ * g x✝ = f x✝ * ((∑ x, (x✝ x).ofLp 0) * g x✝) -/ ring
lemma ipD (a : Nice f) (b : Nice g) (v) : ip (D v f) g+ip f (D v g)=0 :=
  (integral_add ((a.p v).mul b.g).i (a.g.mul (b.p v)).i).symm.trans (ibp1 v (a.g.mul b.g).i (((a.p v).mul b.g).add (a.g.mul (b.p v))).i fun x => (hd v (a.d x)).mul (hd v (b.d x)))
def al4 (k : Fin 3) : X4 := fun _ => ee k
lemma comm1 (a : Sm f) (b : Sm g) : HF (XM f) g-HF f (XM g)=ip f (D (al4 0) g) := by
  have P : pot VC (XM f) g=pot VC f (XM g) := by simp only [pot,XM]; congr 1; ext; /-> x✝ : X4  ⊢ VC x✝ * ((∑ x, (x✝ x).ofLp 0) * f x✝ * g x✝) = VC x✝ * (f x✝ * ((∑ x, (x✝ x).ofLp 0) * g x✝)) -/ ring
  have K v : ip (D v (XM f)) (D v g)=ip (D v f) (D v (XM g))+2*(∑ i, v i 0)*ip f (D v g) := by
    have i := (a.nc.g.mul (b.nc.p v)).i; have j := ((a.nc.p v).mul b.nc.g).i
    --> i : Integrable (fun x => f x * D v g x) volume;  j : Integrable (fun x => D v f x * g x) volume
    have := ilin ((a.nc.p v).mul (b.x.nc.p v)).i (i.sub j) (∑ i, v i 0) (h := fun x => D v (XM f) x*D v g x) fun x => by simp only [DX a,DX b,Pi.sub_apply]; /-> x : X4  ⊢ ((∑ x, (v x).ofLp 0) * f x + (∑ x_1, (x x_1).ofLp 0) * D v f x) * D v g x = D v f x * ((∑ x, (v x).ofLp 0) * g x + (∑ x_1, (x x_1).ofLp 0) * D v g x) + (∑ x, (v x).ofLp 0) * (f x * D v g x - D v f x * g x) -/ ring
    --> this : ∫ (x : X4), D v (XM f) x * D v g x = (∫ (x : X4), D v f x * D v (XM g) x) + (∑ i, (v i).ofLp 0) * ∫ (x : X4), ((fun x => f x * D v g x) - fun x => D v f x * g x) x
    rw [integral_sub' i j] at this; have k := ipD a.nc b.nc v; unfold ip at *; /-> this : ∫ (x : X4), D v (XM f) x * D v g x = … + (∑ i, (v i).ofLp 0) * ((∫ (a : X4), f a * D v g a) - ∫ (a : X4), D v f a * g a);  k : (∫ (x : X4), D v f x * g x) + ∫ (x : X4), f x * D v g x = 0  ⊢ ∫ (x : X4), D v (XM f) x * D v g x = (∫ (x : X4), D v f x * D v (XM g) x) + (2 * ∑ i, (v i).ofLp 0) * ∫ (x : X4), f x * D v g x -/ linear_combination this-(∑ i, v i 0)*k
  have e : D (al4 0) g=lc univ (fun _ => 1) fun i => D (dir i 0) g := by
    ext x; simp only [lc,one_mul,D,← map_sum,dir]; rw [univ_sum_single fun _ => ee 0]; /-> x : X4  ⊢ (fderiv ℝ g x) (al4 0) = (fderiv ℝ g x) fun x => ee 0 -/ rfl
  --> e : D (al4 0) g = lc univ (fun x => 1) fun i => D (dir i 0) g
  rw [(HFe a.x.nc b.nc).2,(HFe a.nc b.x.nc).2,P,e,ip_lc' (fun _ => b.nc.p _) a.nc.g]
  --> ⊢ KT (XM f) g / 2 + pot VC f (XM g) - (KT f (XM g) / 2 + pot VC f (XM g)) = ∑ i, 1 * ip f (D (dir i 0) g)
  simp [KT,kin,K,dirs,sum_add_distrib,← mul_sum]; /-> ⊢ (∑ x, ∑ x_1, ip (D (dir x x_1) f) (D (dir x x_1) (XM g)) + 2 * ∑ i, ip f (D (dir i 0) g)) / 2 - (∑ i, ∑ k, ip (D (dir i k) f) (D (dir i k) (XM g))) / 2 = ∑ i, ip f (D (dir i 0) g) -/ ring
lemma comm2 (a : Sm f) : HF (XM f) (XM f)-HF f (XM (XM f))=2*ip f f := by
  have : ip f (D (al4 0) (XM f))=ip (D (al4 0) f) (XM f)+4*ip f f := ilin ((a.nc.p _).mul a.x.nc.g).i (a.nc.g.mul a.nc.g).i 4 fun x => by simp [DX a,XM,al4,ee_ap]; /-> x : X4  ⊢ f x * (4 * f x + (∑ x_1, (x x_1).ofLp 0) * D (al4 0) f x) = D (al4 0) f x * ((∑ x_1, (x x_1).ofLp 0) * f x) + 4 * (f x * f x) -/ ring
  linarith [comm1 a a.x,ipD a.nc a.x.nc (al4 0)]
lemma Ocomp (a b s c d t) (x : X4) : O2 a b s ∘ O2 c d t ∘ x=fun i => !₂[a*(c*x i 0-t*d*x i 1)-s*b*(d*x i 0+t*c*x i 1),b*(c*x i 0-t*d*x i 1)+s*a*(d*x i 0+t*c*x i 1),x i 2] := rfl
lemma Oc (a b s c d t) (h : s^2=1) (x : X4) : O2 a b s ∘ O2 c d t ∘ x=O2 (a*c-s*b*d) (b*c+s*a*d) (s*t) ∘ x := by
  ext i k; /-> i : Fin 4;  k : Fin 3  ⊢ ((O2 a b s ∘ O2 c d t ∘ x) i).ofLp k = ((O2 (a * c - s * b * d) (b * c + s * a * d) (s * t) ∘ x) i).ofLp k -/ fin_cases k <;> simp [O2] <;> grind
lemma O1 (x : X4) : O2 1 0 1 ∘ x=x := by ext i k; /-> i : Fin 4;  k : Fin 3  ⊢ ((O2 1 0 1 ∘ x) i).ofLp k = (x i).ofLp k -/ fin_cases k <;> simp [O2]
lemma rotc (a b) (x : X4) : rotateAboutZ a ∘ rotateAboutZ b ∘ x=rotateAboutZ (a+b) ∘ x := by simp [rotO,Oc,Real.cos_add,Real.sin_add]
lemma rot0 (s : Sm u) (h : HasAxialMomentum 0 u) (θ x) : u (rotateAboutZ θ ∘ x)=u x := by
  let f (n : ℕ) := u (rotateAboutZ (n*θ) ∘ x)
  have z : f 0=u x := by simp [f,rotO,O1]
  have K (n : ℕ) : f n=f 0+n*(f 1-f 0) := by
    induction n using Nat.twoStepInduction with
    --> ⊢ f 0 = f 0 + ↑0 * (f 1 - f 0)
    | zero => simp
    --> ⊢ f 1 = f 0 + ↑1 * (f 1 - f 0)
    | one => simp
    | more n a b =>
      --> a : f n = f 0 + ↑n * (f 1 - f 0);  b : f (n + 1) = f 0 + ↑(n + 1) * (f 1 - f 0)
      --> ⊢ f (n + 2) = f 0 + ↑(n + 2) * (f 1 - f 0)
      have := h θ (rotateAboutZ ((n+1)*θ) ∘ x)
      --> this : u (rotateAboutZ θ ∘ rotateAboutZ ((↑n + 1) * θ) ∘ x) + u (rotateAboutZ (-θ) ∘ rotateAboutZ ((↑n + 1) * θ) ∘ x) = 2 * Real.cos (↑0 * θ) * u (rotateAboutZ ((↑n + 1) * θ) ∘ x)
      rw [rotc,rotc,show θ+(n+1)*θ=(n+2)*θ by ring,show -θ+(n+1)*θ=n*θ by ring] at this
      --> this : u (rotateAboutZ ((↑n + 2) * θ) ∘ x) + u (rotateAboutZ (↑n * θ) ∘ x) = …
      simp only [f,Nat.cast_zero,zero_mul,Real.cos_zero] at a b this ⊢; push_cast at a b ⊢; linarith
  obtain ⟨C,c⟩ := s.nc.g.b
  --> C : ℝ;  c : ∀ (x : X4), |u x| ≤ C
  have : f 1-f 0=0 := by_contra fun k => by
    --> k : ¬f 1 - f 0 = 0  ⊢ False
    obtain ⟨n,hn⟩ := exists_lt_nsmul (abs_pos.2 k) (C+C)
    --> n : ℕ;  hn : C + C < n • |f 1 - f 0|
    have : |f n-f 0| ≤ C+C := (abs_sub _ _).trans (add_le_add (c _) (c _))
    rw [K n] at this; simp at this hn; /-> this : ↑n * |f 1 - f 0| ≤ C + C;  hn : C + C < ↑n * |f 1 - f 0| -/ linarith
  rw [z,sub_eq_zero] at this; /-> this : f 1 = u x -/ simpa [f] using this
lemma rot1 (h : HasAxialMomentum 1 u) (θ x) : u (rotateAboutZ θ ∘ x)=Real.cos θ*u x+Real.sin θ*u (O2 0 1 1 ∘ x) := by
  have a := h θ x; have b := h (Real.pi/2) (rotateAboutZ (θ+Real.pi/2) ∘ x); have c := h (θ+Real.pi/2) (rotateAboutZ (Real.pi/2) ∘ x)
  --> a : u (rotateAboutZ θ ∘ x) + u (rotateAboutZ (-θ) ∘ x) = 2 * Real.cos (↑1 * θ) * u x
  --> b : u (rotateAboutZ (Real.pi / 2) ∘ rotateAboutZ (θ + Real.pi / 2) ∘ x) + u (rotateAboutZ (-(Real.pi / 2)) ∘ rotateAboutZ (θ + Real.pi / 2) ∘ x) = 2 * Real.cos (↑1 * (Real.pi / 2)) * u (rotateAboutZ (θ + Real.pi / 2) ∘ x)
  --> c : u (rotateAboutZ (θ + Real.pi / 2) ∘ rotateAboutZ (Real.pi / 2) ∘ x) + u (rotateAboutZ (-(θ + Real.pi / 2)) ∘ rotateAboutZ (Real.pi / 2) ∘ x) = 2 * Real.cos (↑1 * (θ + Real.pi / 2)) * u (rotateAboutZ (Real.pi / 2) ∘ x)
  simp [rotO,Oc,Real.cos_add,Real.sin_add] at a b c ⊢; /-> a : u (O2 (Real.cos θ) (Real.sin θ) 1 ∘ x) + u (O2 (Real.cos θ) (-Real.sin θ) 1 ∘ x) = 2 * Real.cos θ * u x;  b : u (O2 (-Real.cos θ) (-Real.sin θ) 1 ∘ x) + u (O2 (Real.cos θ) (Real.sin θ) 1 ∘ x) = 0;  c : u (O2 (-Real.cos θ) (-Real.sin θ) 1 ∘ x) + u (O2 (Real.cos θ) (-Real.sin θ) 1 ∘ x) = -(2 * Real.sin θ * u (O2 0 1 1 ∘ x))  ⊢ u (O2 (Real.cos θ) (Real.sin θ) 1 ∘ x) = Real.cos θ * u x + Real.sin θ * u (O2 0 1 1 ∘ x) -/ linarith
lemma rotp (h : HasAxialMomentum 1 u) (x) : u (O2 (-1) 0 1 ∘ x)= -u x := by simpa [rotO] using rot1 h Real.pi x
lemma Al.sx {r} (hr : r<2) (s : Sm u) (h : Al r u) : HasSign (O2 (-1) 0 (-1)) ((-1)^r) u := fun x => by
  --> ⊢ u (O2 (-1) 0 (-1) ∘ x) = (-1) ^ r * u x
  interval_cases r
  --> hr : 0 < 2;  h : Al 0 u  ⊢ u (O2 (-1) 0 (-1) ∘ x) = (-1) ^ 0 * u x
  · simpa [rotO,Oc,h.y x] using rot0 s h.a Real.pi (O2 1 0 (-1) ∘ x)
  --> hr : 1 < 2;  h : Al 1 u  ⊢ u (O2 (-1) 0 (-1) ∘ x) = (-1) ^ 1 * u x
  · simpa [Oc,h.y x] using rotp h.a (O2 1 0 (-1) ∘ x)
lemma Sp.x (h : Sp u) : Sp (XM u) := h.mul fun σ x => Equiv.sum_comp σ fun i => x i 0
lemma Sp.gg (h : Sp u) (R) : Sp (gw' R u) := ⟨fun i j a b x => h.1 i j a b (R ∘ x),fun j a x => h.2 j a (R ∘ x)⟩
lemma Al.x (s : Sm u) (h : Al 0 u) : Al 1 (XM u) := ⟨h.s.x,fun θ x => by simp only [XM,rot0 s h.a]; simp [Fin.sum_univ_four,rotateAboutZ]; ring,fun x => by simp [XM,h.y x,O2]⟩
def SQ (u : X4 → ℝ) (x : X4) := u x+1*gw' (O2 0 1 1) u x
lemma Al.q (h : Al 1 u) : Al 0 (SQ (XM u)) := by
  have k θ x : SQ (XM u) (rotateAboutZ θ ∘ x)=SQ (XM u) x := by
    have e : O2 0 1 1 ∘ rotateAboutZ θ ∘ x=rotateAboutZ (θ+Real.pi/2) ∘ x := by simp [rotO,Oc,Real.cos_add,Real.sin_add]
    simp only [SQ,gw',XM,e,rot1 h.a]; simp [Fin.sum_univ_four,rotateAboutZ,O2,Real.cos_add,Real.sin_add]
    have := Real.cos_sq_add_sin_sq θ; /-> this : Real.cos θ ^ 2 + Real.sin θ ^ 2 = 1  ⊢ (long) -/ grind
  refine ⟨h.s.x.lin (h.s.x.gg _) 1,fun θ x => by simp [k]; ring,fun x => ?_⟩
  --> x : Fin 4 → Space  ⊢ SQ (XM u) (O2 1 0 (-1) ∘ x) = 1 * SQ (XM u) x
  have e : O2 0 1 1 ∘ O2 1 0 (-1) ∘ x=O2 (-1) 0 1 ∘ O2 1 0 (-1) ∘ O2 0 1 1 ∘ x := by simp [Oc]
  simp only [SQ,gw',XM,e,rotp h.a,h.y _]; /-> ⊢ (∑ x_1, ((O2 1 0 (-1) ∘ x) x_1).ofLp 0) * (1 * u x) + 1 * ((∑ x_1, ((O2 (-1) 0 1 ∘ O2 1 0 (-1) ∘ O2 0 1 1 ∘ x) x_1).ofLp 0) * -(1 * u (O2 0 1 1 ∘ x))) = 1 * ((∑ x_1, (x x_1).ofLp 0) * u x + 1 * ((∑ x_1, ((O2 0 1 1 ∘ x) x_1).ofLp 0) * u (O2 0 1 1 ∘ x))) -/ simp [O2]
def Su (R : ℝ) (u : X4 → ℝ) := ∀ x, R< rad x → u x=0
structure Cl (R : ℝ) (r : ℕ) (u : X4 → ℝ) : Prop where
  m : Sm u
  a : Al r u
  s : Su R u
variable {R : ℝ} {r : ℕ}
lemma Su.x (h : Su R u) : Su R (XM u) := fun x k => by simp [XM,h x k]
lemma Cl.lin (h : Cl R r u) (k : Cl R r f) (c : ℝ) : Cl R r fun x => u x+c*f x := ⟨h.m.lin k.m c,h.a.lin k.a c,fun x l => by simp [h.s x l,k.s x l]⟩
lemma Cl.x (h : Cl R 0 u) : Cl R 1 (XM u) := ⟨h.m.x,h.a.x h.m,h.s.x⟩
lemma syQ : Sy (O2 0 1 1) := syO (by simp) (by simp)
lemma Cl.q (h : Cl R 1 u) : Cl R 0 (SQ (XM u)) := ⟨h.m.x.lin (syQ.sm h.m.x) 1,h.a.q,fun x l => by simp [SQ,gw',h.s.x x l,h.s.x (O2 0 1 1 ∘ x) (by rwa [radO (by simp) (by simp)])]⟩
lemma nmi (a : Nice u) : ip u u ≤ nm u u := by linarith [(HFb a).1,KT0 u]
lemma nmX (R) : ∃ C ≥ 0, ∀ u, Sm u → Su R u → nm (XM u) (XM u) ≤ C*nm u u := by
  obtain ⟨B,hB⟩ : ∃ B, B=(2*(R+1))^2 := ⟨_,rfl⟩
  have b0 : 0 ≤ B := hB ▸ sq_nonneg _
  refine ⟨40000*B+24,by positivity,fun u a s => ?_⟩
  --> u : X4 → ℝ;  a : Sm u;  s : Su R u  ⊢ nm (XM u) (XM u) ≤ (40000 * B + 24) * nm u u
  have b x y (h : R< rad x → y=0) : ((∑ i, x i 0)*y)^2 ≤ B*y^2 := by
    rcases lt_or_ge R (rad x) with k|k
    --> k : R < rad x
    · simp [h k]
    --> k : rad x ≤ R
    have this i : |x i 0| ≤ (R+1)/2 := by linarith [radk x i 0]
    have : |∑ i, x i 0| ≤ 2*(R+1) := (abs_sum_le_sum_abs _ _).trans ((sum_le_sum fun i _ => this i).trans (by simp; /-> ⊢ 4 * ((R + 1) / 2) ≤ 2 * (R + 1) -/ linarith))
    rw [mul_pow,hB,← sq_abs]; /-> ⊢ |∑ i, (x i).ofLp 0| ^ 2 * y ^ 2 ≤ (2 * (R + 1)) ^ 2 * y ^ 2 -/ gcongr
  have uu := a.nc.g.mul a.nc.g
  --> uu : Good fun x => u x * u x
  have A : ip (XM u) (XM u) ≤ B*ip u u := (integral_mono (a.x.nc.g.mul a.x.nc.g).i (uu.cm B).i fun x => by simpa only [sq,XM] using b x _ (s x)).trans_eq (integral_const_mul _ _)
  have K i k : ip (D (dir i k) (XM u)) (D (dir i k) (XM u)) ≤ 2*B*ip (D (dir i k) u) (D (dir i k) u)+2*ip u u := by
    have j := ((a.nc.p (dir i k)).mul (a.nc.p (dir i k))).cm (2*B)
    --> j : Good fun x => 2 * B * (D (dir i k) u x * D (dir i k) u x)
    refine (integral_mono ((a.x.nc.p _).mul (a.x.nc.p _)).i (j.add (uu.cm 2)).i fun x => ?_).trans_eq (by rw [ilin j.i uu.i 2 fun _ => rfl,integral_const_mul]; /-> ⊢ (2 * B * ∫ (a : X4), D (dir i k) u a * D (dir i k) u a) + 2 * ∫ (x : X4), u x * u x = … -/ rfl)
    --> x : X4
    --> ⊢ D (dir i k) (XM u) x * D (dir i k) (XM u) x ≤ 2 * B * (D (dir i k) u x * D (dir i k) u x) + 2 * (u x * u x)
    have := b x (D (dir i k) u x) fun h => by
      --> h : R < rad x  ⊢ D (dir i k) u x = 0
      have : u =ᶠ[𝓝 x] fun _ => 0 := (radc.continuous.continuousAt.eventually_const_lt h).mono s
      --> this : u =ᶠ[𝓝 x] fun x => 0
      simp [D,this.fderiv_eq]
    --> this : ((∑ i, (x i).ofLp 0) * D (dir i k) u x) ^ 2 ≤ B * D (dir i k) u x ^ 2
    simp only [DX a,dirs]; /-> ⊢ ((if k = 0 then 1 else 0) * u x + (∑ x_1, (x x_1).ofLp 0) * D (dir i k) u x) * ((if k = 0 then 1 else 0) * u x + (∑ x_1, (x x_1).ofLp 0) * D (dir i k) u x) ≤ … -/ split_ifs <;> nlinarith [sq_nonneg (u x-(∑ i, x i 0)*D (dir i k) u x),sq_nonneg (u x),sq_nonneg ((∑ i, x i 0)*D (dir i k) u x)]
  have : KT (XM u) (XM u) ≤ 2*B*KT u u+24*ip u u := (sum_le_sum fun i _ => sum_le_sum fun k _ => K i k).trans_eq (by simp [KT,kin,sum_add_distrib,← mul_sum]; /-> ⊢ 4 * (3 * (2 * ip u u)) = 24 * ip u u -/ ring)
  nlinarith [(HFb a.x.nc).2,(HFb a.nc).1,KT0 u,mul_nonneg b0 (KT0 u)]
lemma nmQ (a : Sm u) : nm (SQ u) (SQ u) ≤ 4*nm u u := by
  have b := (syQ.sm a).nc
  --> b : Nice (gw' (O2 0 1 1) u)
  have := (ip0 _).trans (nmi (a.nc.lin b (-1)))
  --> this : 0 ≤ nm (fun x => u x + -1 * gw' (O2 0 1 1) u x) fun x => u x + -1 * gw' (O2 0 1 1) u x
  unfold SQ; rw [bilN.sq a.nc b] at this ⊢
  --> this : 0 ≤ nm u u + 2 * -1 * nm u (gw' (O2 0 1 1) u) + (-1) ^ 2 * nm (gw' (O2 0 1 1) u) (gw' (O2 0 1 1) u)
  --> ⊢ nm u u + 2 * 1 * nm u (gw' (O2 0 1 1) u) + 1 ^ 2 * nm (gw' (O2 0 1 1) u) (gw' (O2 0 1 1) u) ≤ 4 * nm u u
  have e : nm (gw' (O2 0 1 1) u) (gw' (O2 0 1 1) u)=nm u u := by rw [nm,syQ.i,syQ.h a.nc a.nc,nm]
  linarith
lemma QSQ (E) (h : Cl R 0 u) (a : Sm f) : QQ E u (SQ f)=2*QQ E u f := by
  have e : gw' (O2 0 1 1) u=u := funext fun x => by simpa [rotO,gw'] using rot0 h.m h.a.a (Real.pi/2) x
  have x := syQ.i f u; have y := syQ.h a.nc h.m.nc; rw [e] at x y
  --> x : ip (gw' (O2 0 1 1) f) u = ip f u;  y : HF (gw' (O2 0 1 1) f) u = HF f u
  unfold SQ; rw [(bilQ E).s,(bilQ E).l a.nc (syQ.sm a).nc h.m.nc,(bilQ E).s u]; simp only [QQ,x,y]; /-> ⊢ 1 * HF f u + -E * ip f u + 1 * (1 * HF f u + -E * ip f u) = 2 * (1 * HF f u + -E * ip f u) -/ ring
lemma normz {E} (h : Cl R r u) (k : QQ E u u<0) : ∃ v, Cl R r v ∧ ip v v=1 ∧ HF v v< E := by
  have p : 0< ip u u := (ip0 u).lt_of_ne fun z => by have := nmi h.m.nc; simp only [QQ,nm,← z] at k this; /-> z : 0 = ip u u;  k : 1 * HF u u + -E * 0 < 0;  this : 0 ≤ 1 * HF u u + 20000 * 0  ⊢ False -/ linarith
  have e : (1/√(ip u u))^2=1/ip u u := by rw [div_pow,Real.sq_sqrt p.le,one_pow]
  refine ⟨fun x => 1/√(ip u u)*u x,by simpa [sub_mul] using h.lin h (1/√(ip u u)-1),?_,?_⟩
  --> ⊢ (ip (fun x => 1 / √(ip u u) * u x) fun x => 1 / √(ip u u) * u x) = 1
  · rw [bilI.cm2 h.m.nc,e]; /-> ⊢ 1 / ip u u * ip u u = 1 -/ field_simp
  --> ⊢ (HF (fun x => 1 / √(ip u u) * u x) fun x => 1 / √(ip u u) * u x) < E
  · rw [bilH.cm2 h.m.nc,e]; field_simp; unfold QQ at k; /-> k : 1 * HF u u + -E * ip u u < 0  ⊢ HF u u < ip u u * E -/ linarith
lemma nearmin {U} (h : Cl R r u) (k : QQ U u u<0) : ∃ E< U, ∀ C, ∀ δ>0, ∃ v, Cl R r v ∧ ip v v=1 ∧ HF v v< U ∧ HF v v ≤ E+δ ∧ ∀ t, Cl R r t → nm t t ≤ C → |QQ E v t| ≤ δ := by
  let S := {e | ∃ v, Cl R r v ∧ ip v v=1 ∧ HF v v=e}
  have lb : ∀ e ∈ S, -20000 ≤ e := by rintro _ ⟨v,a,b,rfl⟩; have := nmi a.m.nc; rw [nm] at this; /-> v : X4 → ℝ;  a : Cl R r v;  b : ip v v = 1;  this : ip v v ≤ 1 * HF v v + 20000 * ip v v  ⊢ -20000 ≤ HF v v -/ linarith
  have L {E t} (a : Cl R r t) (b : QQ E t t<0) : S.Nonempty ∧ sInf S< E := by
    obtain ⟨v,a,b,c⟩ := normz a b
    --> v : X4 → ℝ;  a : Cl R r v;  b : ip v v = 1;  c : HF v v < E
    exact ⟨⟨_,v,a,b,rfl⟩,csInf_lt_of_lt ⟨_,lb⟩ ⟨v,a,b,rfl⟩ c⟩
  obtain ⟨ne,lt⟩ := L h k
  --> ne : S.Nonempty;  lt : sInf S < U
  have e0 := le_csInf ne lb
  --> e0 : -20000 ≤ sInf S
  refine ⟨_,lt,fun C δ d => ?_⟩
  --> C δ : ℝ;  d : δ > 0
  --> ⊢ ∃ v, Cl R r v ∧ ip v v = 1 ∧ HF v v < U ∧ HF v v ≤ sInf S + δ ∧ ∀ (t : X4 → ℝ), Cl R r t → nm t t ≤ C → |QQ (sInf S) v t| ≤ δ
  obtain ⟨s,s0,hs⟩ := exists_pos_mul_lt d C
  --> s : ℝ;  s0 : 0 < s;  hs : C * s < δ
  obtain ⟨_,⟨v,a,b,rfl⟩,c⟩ := exists_lt_of_csInf_lt ne (lt_min lt (lt_min (lt_add_of_pos_right _ d) (lt_add_of_pos_right _ (mul_pos s0 d))))
  --> v : X4 → ℝ;  a : Cl R r v;  b : ip v v = 1;  c : HF v v < min U (min (sInf S + δ) (sInf S + s * δ))
  simp only [lt_min_iff] at c
  --> c : HF v v < U ∧ HF v v < sInf S + δ ∧ HF v v < sInf S + s * δ
  refine ⟨v,a,b,c.1,c.2.1.le,fun t x y => ?_⟩
  --> t : X4 → ℝ;  x : Cl R r t;  y : nm t t ≤ C
  have q s := not_lt.1 fun k => lt_irrefl _ (L (a.lin x s) k).2
  --> q : ∀ (s : ℝ), 0 ≤ QQ (sInf S) (fun x => v x + s * t x) fun x => v x + s * t x
  simp only [(bilQ _).sq a.m.nc x.m.nc] at q
  --> q : ∀ (s : ℝ), 0 ≤ QQ (sInf S) v v + 2 * s * QQ (sInf S) v t + s ^ 2 * QQ (sInf S) t t
  have A : QQ (sInf S) v v ≤ s*δ := by rw [QQ,b]; /-> ⊢ 1 * HF v v + -sInf S * 1 ≤ s * δ -/ linarith [c.2.2]
  have B : QQ (sInf S) t t ≤ C := by unfold QQ nm at *; /-> k : 1 * HF u u + -U * ip u u < 0;  L : ∀ {E : ℝ} {t : X4 → ℝ}, Cl R r t → 1 * HF t t + -E * ip t t < 0 → S.Nonempty ∧ sInf S < E;  y : 1 * HF t t + 20000 * ip t t ≤ C;  q : ∀ (s : ℝ), 0 ≤ 1 * HF v v + -sInf S * ip v v + 2 * s * (1 * HF v t + -sInf S * ip v t) + s ^ 2 * (1 * HF t t + -sInf S * ip t t);  A : 1 * HF v v + -sInf S * ip v v ≤ s * δ  ⊢ 1 * HF t t + -sInf S * ip t t ≤ C -/ nlinarith [ip0 t]
  have B : s*(QQ (sInf S) t t*s) ≤ s*δ := by grw [B,hs]
  rw [abs_le]; /-> ⊢ -δ ≤ QQ (sInf S) v t ∧ QQ (sInf S) v t ≤ δ -/ constructor <;> apply le_of_mul_le_mul_left _ s0 <;> linarith [q s,q (-s)]
lemma pairs {A B : ℝ} (a : ∃ v, Sm v ∧ Al 0 v ∧ QQ A v v<0) (b : ∃ v, Sm v ∧ Al 1 v ∧ QQ B v v<0) {δ : ℝ} (d : 0<δ) :
    ∃ ψ φ E G, Sm ψ ∧ Sm φ ∧ Al 0 ψ ∧ Al 1 φ ∧ ip ψ ψ=1 ∧ ip φ φ=1 ∧ HF ψ ψ< A ∧ HF φ φ< B ∧ E< A ∧ G< B ∧ HF ψ ψ ≤ E+δ ∧ HF φ φ ≤ G+δ ∧
      HF (XM ψ) (XM ψ) ≤ E*ip (XM ψ) (XM ψ)+2+δ ∧ |ip φ (D (al4 0) ψ)+(G-E)*ip φ (XM ψ)| ≤ 2*δ := by
  obtain ⟨u,u1,u2,u3⟩ := a; obtain ⟨v,v1,v2,v3⟩ := b
  --> u : X4 → ℝ;  u1 : Sm u;  u2 : Al 0 u;  u3 : QQ A u u < 0;  v : X4 → ℝ;  v1 : Sm v;  v2 : Al 1 v
  --> v3 : QQ B v v < 0
  obtain ⟨R,hR⟩ := (IsCompact.union u1.2 v1.2).bddAbove_image radc.continuous.continuousOn
  --> R : ℝ;  hR : R ∈ upperBounds (rad '' (tsupport u ∪ tsupport v))
  obtain ⟨E,e,hE⟩ := nearmin (R:=R) ⟨u1,u2,fun x k => by_contra fun z => k.not_ge (hR ⟨x,.inl (subset_closure z),rfl⟩)⟩ u3
  --> E : ℝ;  e : E < A
  --> hE : ∀ (C δ : ℝ), δ > 0 → ∃ v, Cl R 0 v ∧ ip v v = 1 ∧ HF v v < A ∧ HF v v ≤ E + δ ∧ ∀ (t : X4 → ℝ), Cl R 0 t → nm t t ≤ C → |QQ E v t| ≤ δ
  obtain ⟨G,g,hG⟩ := nearmin (R:=R) ⟨v1,v2,fun x k => by_contra fun z => k.not_ge (hR ⟨x,.inr (subset_closure z),rfl⟩)⟩ v3
  --> G : ℝ;  g : G < B
  --> hG : ∀ (C δ : ℝ), δ > 0 → ∃ v, Cl R 1 v ∧ ip v v = 1 ∧ HF v v < B ∧ HF v v ≤ G + δ ∧ ∀ (t : X4 → ℝ), Cl R 1 t → nm t t ≤ C → |QQ G v t| ≤ δ
  obtain ⟨C,c0,c⟩ := nmX R
  --> C : ℝ;  c0 : C ≥ 0;  c : ∀ (u : X4 → ℝ), Sm u → Su R u → nm (XM u) (XM u) ≤ C * nm u u
  obtain ⟨ψ,p1,p2,p3,p4,p5⟩ := hE (max (4*(C*(B+20000))) (4*(C*(C*(A+20000))))) δ d
  --> ψ : X4 → ℝ;  p1 : Cl R 0 ψ;  p2 : ip ψ ψ = 1;  p3 : HF ψ ψ < A;  p4 : HF ψ ψ ≤ E + δ
  --> p5 : ∀ (t : X4 → ℝ), Cl R 0 t → nm t t ≤ max (4 * (C * (B + 20000))) (4 * (C * (C * (A + 20000)))) → |QQ E ψ t| ≤ δ
  obtain ⟨φ,q1,q2,q3,q4,q5⟩ := hG (C*(A+20000)) δ d
  --> φ : X4 → ℝ;  q1 : Cl R 1 φ;  q2 : ip φ φ = 1;  q3 : HF φ φ < B;  q4 : HF φ φ ≤ G + δ
  --> q5 : ∀ (t : X4 → ℝ), Cl R 1 t → nm t t ≤ C * (A + 20000) → |QQ G φ t| ≤ δ
  have p : nm ψ ψ ≤ A+20000 := by rw [nm]; /-> ⊢ 1 * HF ψ ψ + 20000 * ip ψ ψ ≤ A + 20000 -/ linarith
  have q : nm φ φ ≤ B+20000 := by rw [nm]; /-> ⊢ 1 * HF φ φ + 20000 * ip φ φ ≤ B + 20000 -/ linarith
  have x := q5 _ p1.x (by grw [c _ p1.m p1.s,p])
  --> x : |QQ G φ (XM ψ)| ≤ δ
  have y := p5 _ q1.q (le_max_of_le_left (by grw [nmQ q1.m.x,c _ q1.m q1.s,q]))
  --> y : |QQ E ψ (SQ (XM φ))| ≤ δ
  have z := p5 _ p1.x.q (le_max_of_le_right (by grw [nmQ p1.m.x.x,c _ p1.m.x p1.s.x,c _ p1.m p1.s,p]))
  --> z : |QQ E ψ (SQ (XM (XM ψ)))| ≤ δ
  rw [QSQ E p1 q1.m.x,(bilQ E).s,QQ,ipX] at y; rw [QSQ E p1 p1.m.x.x,QQ,← ipX] at z; rw [QQ] at x
  --> x : |1 * HF φ (XM ψ) + -G * ip φ (XM ψ)| ≤ δ;  y : |2 * (1 * HF (XM φ) ψ + -E * ip φ (XM ψ))| ≤ δ
  --> z : |2 * (1 * HF ψ (XM (XM ψ)) + -E * ip (XM ψ) (XM ψ))| ≤ δ
  rw [abs_le] at x y z
  --> x : -δ ≤ 1 * HF φ (XM ψ) + -G * ip φ (XM ψ) ∧ 1 * HF φ (XM ψ) + -G * ip φ (XM ψ) ≤ δ
  --> y : -δ ≤ 2 * (1 * HF (XM φ) ψ + -E * ip φ (XM ψ)) ∧ 2 * (1 * HF (XM φ) ψ + -E * ip φ (XM ψ)) ≤ δ
  --> z : -δ ≤ … ∧ 2 * (1 * HF ψ (XM (XM ψ)) + -E * ip (XM ψ) (XM ψ)) ≤ δ
  refine ⟨ψ,φ,E,G,p1.m,q1.m,p1.a,q1.a,p2,q2,p3,q3,e,g,p4,q4,by linarith [comm2 p1.m],abs_le.2 ⟨?_,?_⟩⟩ <;> linarith [comm1 q1.m p1.m]
lemma axg {a b s : ℝ} (k : s^2=1) (h : HasAxialMomentum r u) : HasAxialMomentum r (gw' (O2 a b s) u) := fun θ x => by
  --> ⊢ gw' (O2 a b s) u (rotateAboutZ θ ∘ x) + gw' (O2 a b s) u (rotateAboutZ (-θ) ∘ x) = 2 * Real.cos (↑r * θ) * gw' (O2 a b s) u x
  have := h θ (O2 a b s ∘ x)
  --> this : u (rotateAboutZ θ ∘ O2 a b s ∘ x) + u (rotateAboutZ (-θ) ∘ O2 a b s ∘ x) = 2 * Real.cos (↑r * θ) * u (O2 a b s ∘ x)
  rcases sq_eq_one_iff.1 k with rfl|rfl <;> simp [gw',rotO,Oc] at this ⊢ <;> ring_nf at this ⊢ <;> linarith
lemma evenz {E} (m : Sm u) (s : Sp u) (a : HasAxialMomentum 1 u) (k : QQ E u u<0) : ∃ v, Sm v ∧ Al 1 v ∧ QQ E v v<0 := by
  let w (c : ℝ) x := u x+c*gw' (O2 1 0 (-1)) u x
  have wm c : Sm (w c) := m.lin (syY.sm m) c
  have ws c : Sp (w c) := s.lin (s.gg _) c
  have wa c : HasAxialMomentum 1 (w c) := axl a (axg (by simp) a) c
  have I {R u} (S : Sy R) (a : Sm u) : QQ E (gw' R u) (gw' R u)=QQ E u u := by rw [QQ,S.i,S.h a.nc a.nc,QQ]
  have e c : QQ E (w c) (w c)=_ := (bilQ E).sq m.nc (syY.sm m).nc c
  --> e : ∀ (c : ℝ), QQ E (w c) (w c) = QQ E u u + 2 * c * QQ E u (gw' (O2 1 0 (-1)) u) + c ^ 2 * QQ E (gw' (O2 1 0 (-1)) u) (gw' (O2 1 0 (-1)) u)
  by_cases h : QQ E (w 1) (w 1)<0
  --> h : QQ E (w 1) (w 1) < 0
  · exact ⟨_,wm 1,⟨ws 1,wa 1,fun x => by simp [w,gw',Oc,O1,add_comm]⟩,h⟩
  --> h : ¬QQ E (w 1) (w 1) < 0
  refine ⟨_,syQ.sm (wm (-1)),⟨(ws _).gg _,axg (by simp) (wa _),fun x => ?_⟩,by rw [I syQ (wm _)]; /-> ⊢ QQ E (w (-1)) (w (-1)) < 0 -/ linarith [e 1,e (-1),I syY m]⟩
  --> x : Fin 4 → Space  ⊢ gw' (O2 0 1 1) (w (-1)) (O2 1 0 (-1) ∘ x) = 1 * gw' (O2 0 1 1) (w (-1)) x
  have p := rotp a (O2 0 1 1 ∘ x); have q := rotp a (O2 0 1 (-1) ∘ x)
  --> p : u (O2 (-1) 0 1 ∘ O2 0 1 1 ∘ x) = -u (O2 0 1 1 ∘ x)
  --> q : u (O2 (-1) 0 1 ∘ O2 0 1 (-1) ∘ x) = -u (O2 0 1 (-1) ∘ x)
  simp [w,gw',Oc] at p q ⊢; /-> p : u (O2 0 (-1) 1 ∘ x) = -u (O2 0 1 1 ∘ x);  q : u (O2 0 (-1) (-1) ∘ x) = -u (O2 0 1 (-1) ∘ x)  ⊢ u (O2 0 1 (-1) ∘ x) + -u (O2 0 (-1) 1 ∘ x) = u (O2 0 1 1 ∘ x) + -u (O2 0 (-1) (-1) ∘ x) -/ linarith
lemma Pz {ψ φ} (p : Sm ψ) (q : Sm φ) (a : Al 0 ψ) (b : Al 1 φ) {k} (h : k ≠ 0) : ip φ (D (al4 k) ψ)=0 := by
  refine ipz syX (t:=1) (b.sx one_lt_two q) (fun x => ?_) (by norm_num)
  --> x : Fin 4 → Space  ⊢ D (al4 k) ψ (O2 (-1) 0 (-1) ∘ x) = 1 * D (al4 k) ψ x
  rw [one_mul]; refine HD.eq (HasDerivAt.congr_of_eventuallyEq (hd (al4 k) (p.nc.d x)) (.of_forall fun t => ?_)) (p.nc.d _)
  --> t : ℝ  ⊢ (fun t => ψ (O2 (-1) 0 (-1) ∘ x + t • al4 k)) t = (fun t => ψ (x + t • al4 k)) t
  have := a.sx two_pos p (x+t•al4 k); rw [pow_zero,one_mul] at this
  --> this : ψ (O2 (-1) 0 (-1) ∘ (x + t • al4 k)) = ψ (x + t • al4 k)
  refine Eq.trans (congrArg ψ ?_) this
  --> ⊢ O2 (-1) 0 (-1) ∘ x + t • al4 k = O2 (-1) 0 (-1) ∘ (x + t • al4 k)
  ext i j; /-> i : Fin 4;  j : Fin 3  ⊢ ((O2 (-1) 0 (-1) ∘ x + t • al4 k) i).ofLp j = ((O2 (-1) 0 (-1) ∘ (x + t • al4 k)) i).ofLp j -/ fin_cases j <;> simp [O2,al4,ee_ap,h.symm]
lemma ener (P) (a : Nice u) (n : ip u u=1) : ((molecule 4 3 nuclei).restrict P).energy u=HF u u+nuclearRepulsion nuclei := by
  have d i k := (a.p (dir i k)).mul (a.p (dir i k))
  --> d : ∀ (i : Fin 4) (k : Fin 3), Good fun x => D (dir i k) u x * D (dir i k) u x
  have g := (Good.sum univ fun i => Good.sum univ (d i)).i.div_const 2
  --> g : Integrable (fun x => (∑ i, ∑ i_1, D (dir i i_1) u x * D (dir i i_1) u x) / 2) volume
  refine (ilin (g.add (HFe a a).1) (a.g.mul a.g).i (nuclearRepulsion nuclei) fun x => ?_).trans ?_
  --> x : X4
  --> ⊢ kinetic ((molecule 4 3 nuclei).restrict P).mass u x + ((molecule 4 3 nuclei).restrict P).potential x * u x ^ 2 = ((fun x => (∑ i, ∑ i_1, D (dir i i_1) u x * D (dir i i_1) u x) / 2) + fun x => VC x * (u x * u x)) x + nuclearRepulsion nuclei * (u x * u x)
  · simp only [Particles.restrict,molecule,kinetic,Pi.add_apply,mul_one,← sum_div,sq,VC,D,dir,ee]; /-> ⊢ (∑ i, ∑ i_1, (fderiv ℝ u x) (Pi.single i (EuclideanSpace.single i_1 1)) * (fderiv ℝ u x) (Pi.single i (EuclideanSpace.single i_1 1))) / 2 + (coulomb nuclei x + nuclearRepulsion nuclei) * (u x * u x) = (∑ i, ∑ i_1, (fderiv ℝ u x) (Pi.single i (EuclideanSpace.single i_1 1)) * (fderiv ℝ u x) (Pi.single i (EuclideanSpace.single i_1 1))) / 2 + coulomb nuclei x * (u x * u x) + … -/ ring
  --> ⊢ (∫ (x : X4), ((fun x => (∑ i, ∑ i_1, D (dir i i_1) u x * D (dir i i_1) u x) / 2) + fun x => VC x * (u x * u x)) x) + nuclearRepulsion nuclei * ∫ (x : X4), u x * u x = HF u u + nuclearRepulsion nuclei
  rw [integral_add' g (HFe a a).1,show ∫ x, u x*u x=1 from n,mul_one,(HFe a a).2,integral_div,integral_finsetSum _ fun i _ => (Good.sum univ (d i)).i]
  --> ⊢ ((∑ i, ∫ (a : X4), ∑ i_1, D (dir i i_1) u a * D (dir i i_1) u a) / 2 + ∫ (a : X4), VC a * (u a * u a)) + nuclearRepulsion nuclei = KT u u / 2 + pot VC u u + nuclearRepulsion nuclei
  simp only [integral_finsetSum _ fun k _ => (d _ k).i]; /-> ⊢ ((∑ x, ∑ i, ∫ (a : X4), D (dir x i) u a * D (dir x i) u a) / 2 + ∫ (a : X4), VC a * (u a * u a)) + nuclearRepulsion nuclei = … -/ rfl
lemma OY : (fun r : Space => (!₂[r 0,-r 1,r 2] : Space))=O2 1 0 (-1) := by funext r; /-> r : Space  ⊢ !₂[r.ofLp 0, -r.ofLp 1, r.ofLp 2] = O2 1 0 (-1) r -/ simp [O2]
lemma st0 : before.IsState u ↔ Sm u ∧ Al 0 u ∧ ip u u=1 := by
  simp only [Particles.IsState,before,Particles.restrict,molecule,OY,sq]
  --> ⊢ ContDiff ℝ (↑⊤) u ∧ HasCompactSupport u ∧ (Pauli 3 u ∧ PureSpin 3 u ∧ HasAxialMomentum 0 u ∧ HasSign (O2 1 0 (-1)) 1 u) ∧ ∫ (x : Fin 4 → Space), u x * u x = 1 ↔ Sm u ∧ Al 0 u ∧ ip u u = 1
  exact ⟨fun ⟨a,b,⟨c,d,e,f⟩,g⟩ => ⟨⟨a,b⟩,⟨⟨c,d⟩,e,f⟩,g⟩,fun ⟨⟨a,b⟩,⟨⟨c,d⟩,e,f⟩,g⟩ => ⟨a,b,⟨c,d,e,f⟩,g⟩⟩
lemma st1 : after.IsState u ↔ Sm u ∧ Sp u ∧ HasAxialMomentum 1 u ∧ ip u u=1 := by
  simp only [Particles.IsState,after,Particles.restrict,molecule,sq,Sm,Sp,ip,and_assoc]
lemma wrap {A B q : ℝ} (a : ∃ v, Sm v ∧ Al 0 v ∧ QQ A v v<0) (b : ∃ v, Sm v ∧ Al 1 v ∧ QQ B v v<0)
    (H : ∀ A' ≤ A, ∀ B' ≤ B, (∃ v, Sm v ∧ Al 0 v ∧ QQ A' v v<0) → (∃ v, Sm v ∧ Al 1 v ∧ QQ B' v v<0) → ∃ ψ φ, Sm ψ ∧ Sm φ ∧ Al 0 ψ ∧ Al 1 φ ∧ ip ψ ψ=1 ∧ ip φ φ=1 ∧ HF ψ ψ< A' ∧ HF φ φ< B' ∧ |ip φ (D (al4 0) ψ)| ≤ q) : 0 ≤ quantity ∧ quantity ≤ q^2 := by
  have K (S : Set ℝ) (z : 0 ∈ S) (h : ∀ a ∈ S, a ≤ q^2) : 0 ≤ sSup S ∧ sSup S ≤ q^2 := ⟨le_csSup ⟨_,h⟩ z,csSup_le ⟨_,z⟩ h⟩
  refine K _ ⟨1,one_pos,fun _ _ _ _ _ _ => by dsimp only; positivity⟩ ?_
  --> ⊢ ∀ a ∈ {a | ∃ ε > 0, ∀ (ψ φ : (Fin 4 → Space) → ℝ), before.IsState ψ → after.IsState φ → before.energy ψ ≤ before.groundEnergy + ε → after.energy φ ≤ after.groundEnergy + ε → a ≤ (fun ψ φ => ∑ k, (∫ (x : Fin 4 → Space), φ x * (fderiv ℝ ψ x) fun x => EuclideanSpace.single k 1) ^ 2) ψ φ}, a ≤ q ^ 2
  rintro c ⟨ε,e,h⟩
  --> c ε : ℝ;  e : ε > 0
  --> h : ∀ (ψ φ : (Fin 4 → Space) → ℝ), before.IsState ψ → after.IsState φ → before.energy ψ ≤ before.groundEnergy + ε → after.energy φ ≤ after.groundEnergy + ε → c ≤ (fun ψ φ => ∑ k, (∫ (x : Fin 4 → Space), φ x * (fderiv ℝ ψ x) fun x => EuclideanSpace.single k 1) ^ 2) ψ φ
  --> ⊢ c ≤ q ^ 2
  obtain ⟨ψ,φ,p1,q1,p2,q2,p3,q3,_⟩ := H A le_rfl B le_rfl a b
  --> ψ φ : X4 → ℝ;  p1 : Sm ψ;  q1 : Sm φ;  p2 : Al 0 ψ;  q2 : Al 1 φ;  p3 : ip ψ ψ = 1;  q3 : ip φ φ = 1
  --> right✝ : HF ψ ψ < A ∧ HF φ φ < B ∧ |ip φ (D (al4 0) ψ)| ≤ q
  obtain ⟨_,⟨u,hu,rfl⟩,u4⟩ := Real.lt_sInf_add_pos (s := before.energy '' {u | before.IsState u}) ⟨_,ψ,st0.2 ⟨p1,p2,p3⟩,rfl⟩ e
  --> u : (Fin 4 → Space) → ℝ;  hu : u ∈ {u | before.IsState u}
  --> u4 : before.energy u < sInf (before.energy '' {u | before.IsState u}) + ε
  obtain ⟨_,⟨v,hv,rfl⟩,v4⟩ := Real.lt_sInf_add_pos (s := after.energy '' {u | after.IsState u}) ⟨_,φ,st1.2 ⟨q1,q2.s,q2.a,q3⟩,rfl⟩ e
  --> v : (Fin 4 → Space) → ℝ;  hv : v ∈ {u | after.IsState u}
  --> v4 : after.energy v < sInf (after.energy '' {u | after.IsState u}) + ε
  obtain ⟨u1,u2,u3⟩ := st0.1 hu; obtain ⟨v1,v2,v5,v3⟩ := st1.1 hv
  --> u1 : Sm u;  u2 : Al 0 u;  u3 : ip u u = 1;  v1 : Sm v;  v2 : Sp v;  v5 : HasAxialMomentum 1 v
  --> v3 : ip v v = 1
  replace u4 : _< before.groundEnergy+ε := (ener _ u1.nc u3).symm.trans_lt u4
  --> u4 : HF u u + nuclearRepulsion nuclei < before.groundEnergy + ε
  replace v4 : _< after.groundEnergy+ε := (ener _ v1.nc v3).symm.trans_lt v4
  --> v4 : HF v v + nuclearRepulsion nuclei < after.groundEnergy + ε
  obtain ⟨ψ,φ,p1,q1,p2,q2,p3,q3,p4,q4,k⟩ := H _ (min_le_left _ (before.groundEnergy+ε-nuclearRepulsion nuclei)) _ (min_le_left _ (after.groundEnergy+ε-nuclearRepulsion nuclei))
    (by rw [min_def]; split_ifs; exacts [a,⟨u,u1,u2,by rw [QQ,u3]; linarith⟩]) (by rw [min_def]; split_ifs; /-> h✝ : B ≤ after.groundEnergy + ε - nuclearRepulsion nuclei  ⊢ ∃ v, Sm v ∧ Al 1 v ∧ QQ B v v < 0 -/ exacts [b,evenz v1 v2 v5 (by rw [QQ,v3]; /-> h✝ : ¬B ≤ after.groundEnergy + ε - nuclearRepulsion nuclei  ⊢ 1 * HF v v + -(after.groundEnergy + ε - nuclearRepulsion nuclei) * 1 < 0 -/ linarith)])
  --> p1✝ : Sm ψ✝;  q1✝ : Sm φ✝;  p2✝ : Al 0 ψ✝;  q2✝ : Al 1 φ✝;  p3✝ : ip ψ✝ ψ✝ = 1;  q3✝ : ip φ✝ φ✝ = 1
  --> right✝ : HF ψ✝ ψ✝ < A ∧ HF φ✝ φ✝ < B ∧ |ip φ✝ (D (al4 0) ψ✝)| ≤ q
  --> p4 : HF ψ ψ < min A (before.groundEnergy + ε - nuclearRepulsion nuclei)
  --> q4 : HF φ φ < min B (after.groundEnergy + ε - nuclearRepulsion nuclei);  k : |ip φ (D (al4 0) ψ)| ≤ q
  rw [lt_min_iff] at p4 q4
  --> p4 : HF ψ ψ < A ∧ HF ψ ψ < before.groundEnergy + ε - nuclearRepulsion nuclei
  --> q4 : HF φ φ < B ∧ HF φ φ < after.groundEnergy + ε - nuclearRepulsion nuclei
  have : c ≤ ∑ k, ip φ (D (al4 k) ψ)^2 := h ψ φ (st0.2 ⟨p1,p2,p3⟩) (st1.2 ⟨q1,q2.s,q2.a,q3⟩) ((ener _ p1.nc p3).trans_le (by linarith [p4.2])) ((ener _ q1.nc q3).trans_le (by linarith [q4.2]))
  rw [Fin.sum_univ_three,Pz p1 q1 p2 q2 (k:=1) (by decide),Pz p1 q1 p2 q2 (k:=2) (by decide)] at this
  --> this : c ≤ ip φ (D (al4 0) ψ) ^ 2 + 0 ^ 2 + 0 ^ 2
  linarith [sq_le_sq' (abs_le.1 k).1 (abs_le.1 k).2]
-- Gram matrix of the functionals
def xch (n u : ℕ) := sep (gg (fn (fi u 0)+n) (fa (fi u 0)) (fb (fi u 0)) (fc (fi u 0))) (F0 (fi u 1)) (F0 (fi u 2))
lemma xchG (n u) : Good (xch n u) := sepG (ggG _ (fa0 _) _ _) (F0G _) (F0G _)
def xp (n p : ℕ) := lc (range M) (CC p) (xch n)
lemma xpG (n p) : Good (xp n p) := glc (xchG n)
lemma xpe (n p x) : xp n p x=x 0^n*ph p x := by
  simp only [xp,ph,lc,mul_sum]; /-> ⊢ ∑ i ∈ range M, CC p i * xch n i x = ∑ i ∈ range M, x.ofLp 0 ^ n * (CC p i * ch i x) -/ exact sum_congr rfl fun _ _ => by simp only [xch,ch,sep,F0,gg,pow_add]; /-> x✝ : x✝¹ ∈ range M  ⊢ (long) -/ ring
lemma eXO (n m p q) : ip (xp n p) (xp m q)=XO (n+m) p q := by
  rw [xp,ip_lc (xchG n) (xpG m q)]; simp only [xp,ip_lc' (xchG m) (xchG n _)]
  --> ⊢ ∑ x ∈ range M, CC p x * ∑ i ∈ range M, CC q i * ip (xch n x) (xch m i) = XO (n + m) p q
  simp only [xch,sepP,eS1,ggP _ _ (fa0 _) (fa0 _),XO,SM,SN,JP,add_zero,add_add_add_comm _ n]
lemma prG {f : Fin 4 → Space → ℝ} (h : ∀ i, Good (f i)) : Good (pr f) := by
  choose C c using fun i => (h i).b
  --> C : Fin 4 → ℝ;  c : ∀ (i : Fin 4) (x : Space), |f i x| ≤ C i
  exact ⟨continuous_finsetProd _ fun i _ => (h i).c.comp (continuous_apply i),⟨∏ i, C i,fun x => by rw [pr,abs_prod]; gcongr; apply c⟩,Integrable.fintype_prod fun i => (h i).i⟩
def dP (r j x : ℕ) : X4 → ℝ := pr fun i : Fin 4 => xp (if i.val=x then 1 else 0) (oi r j i)
lemma dPG (r j x) : Good (dP r j x) := prG fun _ => xpG _ _
lemma Good.ap (h : Good u) : Good (Ap u) := glc fun _ => h.pw _
lemma eDT (r j x t l y) : ip (dP r j x) (Ap (dP t l y))=DT r j x t l y := by
  rw [Ap,ip_lc' (fun _ => (dPG ..).pw _) (dPG ..)]
  --> ⊢ ∑ i ∈ range 6, sg i * ip (dP r j x) (pw (p6 i) (dP t l y)) = DT r j x t l y
  refine sum_congr rfl fun s h => congrArg _ ?_
  --> s : ℕ;  h : s ∈ range 6
  --> ⊢ ip (dP r j x) (pw (p6 s) (dP t l y)) = ∏ i ∈ range 4, XO ((if i = x then 1 else 0) + if pm s i = y then 1 else 0) (oi r j i) (oi t l (pm s i))
  simp only [prod_range,p6e s (mem_range.1 h),← eXO,ip,← integral_fintype_prod_volume_eq_prod,prod_mul_distrib]
  --> ⊢ ∫ (x_1 : X4), dP r j x x_1 * pw (p6 s) (dP t l y) x_1 = ∫ (x_1 : Fin 4 → Space), (∏ x_2, xp (if ↑x_2 = x then 1 else 0) (oi r j ↑x_2) (x_1 x_2)) * ∏ x, xp (if ↑((Equiv.symm (p6 s)) x) = y then 1 else 0) (oi t l ↑((Equiv.symm (p6 s)) x)) (x_1 x)
  congr 1; ext z; congr 1
  --> z : X4  ⊢ pw (p6 s) (dP t l y) z = ∏ x, xp … (oi t l ↑((Equiv.symm (p6 s)) x)) (z x)
  rw [← Equiv.prod_comp (p6 s)]; simp only [Equiv.symm_apply_apply]; /-> ⊢ pw (p6 s) (dP t l y) z = ∏ x, xp (if ↑x = y then 1 else 0) (oi t l ↑x) (z ((p6 s) x)) -/ rfl
def dS' (c j : ℕ) := lc (range (nx c)) (fun _ => 1) fun x => dP (min c 1) j (px c x)
lemma dSG (c j) : Good (dS' c j) := glc fun _ => dPG ..
def dG (c k : ℕ) := lc (range mP) (xi (min c 1) k) (dS' c)
lemma dGG (c k) : Good (dG c k) := glc (dSG c)
lemma ipA2 {s t : Finset ℕ} {c d} {f g : ℕ → X4 → ℝ} (h : ∀ i, Good (f i)) (k : ∀ i, Good (g i)) : ip (lc s c f) (Ap (lc t d g))=∑ i ∈ s, c i*∑ j ∈ t, d j*ip (f i) (Ap (g j)) := by
  rw [ip_lc h (glc k).ap,show Ap (lc t d g)=lc t d fun j => Ap (g j) from funext fun x => sswap (range 6) t sg d fun s j => g j (x ∘ p6 s)]
  --> ⊢ ∑ i ∈ s, c i * ip (f i) (lc t d fun j => Ap (g j)) = ∑ i ∈ s, c i * ∑ j ∈ t, d j * ip (f i) (Ap (g j))
  simp only [ip_lc' (fun j => (k j).ap) (h _)]
lemma eGM (c k d n) : ip (dG c k) (Ap (dG d n))=6*GM c k d n := by
  rw [dG,dG,ipA2 (dSG c) (dSG d),GM,mul_div_cancel₀ _ (by norm_num)]; /-> ⊢ ∑ i ∈ range mP, xi (min c 1) k i * ∑ j ∈ range mP, xi (min d 1) n j * ip (dS' c i) (Ap (dS' d j)) = ∑ j ∈ range mP, xi (min c 1) k j * ∑ l ∈ range mP, xi (min d 1) n l * DS c d j l -/ simp only [dS',ipA2 (fun _ => dPG _ _ _) fun _ => dPG _ _ _,eDT,one_mul,DS]
lemma bess (a : Good u) (P : Pauli 3 u) (s : Finset ℕ) (z : ℕ → ℝ) (c k : ℕ → ℕ) : 2*∑ i ∈ s, z i*ip (dG (c i) (k i)) u ≤ ip u u+∑ i ∈ s, z i*∑ j ∈ s, z j*GM (c i) (k i) (c j) (k j) := by
  have G i := dGG (c i) (k i)
  --> G : ∀ (i : ℕ), Good (dG (c i) (k i))
  have g := glc (s:=s) (c:=z) G
  --> g : Good (lc s z fun i => dG (c i) (k i))
  have b := a.add (g.ap.cm (-1/6))
  --> b : Good fun x => u x + -1 / 6 * Ap (lc s z fun i => dG (c i) (k i)) x
  have := (ip0 _).trans_eq (ip_lin a g.ap b (-1/6))
  --> this : 0 ≤ (ip u fun x => u x + -1 / 6 * Ap (lc s z fun i => dG (c i) (k i)) x) + -1 / 6 * ip (Ap (lc s z fun i => dG (c i) (k i))) fun x => u x + -1 / 6 * Ap (lc s z fun i => dG (c i) (k i)) x
  rw [ipc u,ipc (Ap _),ip_lin a g.ap a,ip_lin a g.ap g.ap,ipc u (Ap _),ipAp g a P,ipAp g g.ap (ApP _),ipA2 G G,ip_lc G a] at this
  --> this : 0 ≤ ip u u + -1 / 6 * (6 * ∑ i ∈ s, z i * ip (dG (c i) (k i)) u) + -1 / 6 * (6 * ∑ i ∈ s, z i * ip (dG (c i) (k i)) u + -1 / 6 * (6 * ∑ i ∈ s, z i * ∑ j ∈ s, z j * ip (dG (c i) (k i)) (Ap (dG (c j) (k j)))))
  simp only [eGM,mul_left_comm _ (6:ℝ),← mul_sum] at this; /-> this : 0 ≤ ip u u + 6 * (-1 / 6 * …) + -1 / 6 * (… + 6 * (6 * (-1 / 6 * ∑ i ∈ s, z i * ∑ i_1 ∈ s, z i_1 * GM (c i) (k i) (c i_1) (k i_1)))) -/ linarith
lemma eyv (hr : r<2) (k) (a : Good u) : yv r k (v4 ph u)=ip (dG r k) u := by
  have m : min r 1=r := by omega
  rw [dG,ip_lc (dSG r) a,yv,mE,if_neg hr.ne,m]; refine sum_congr rfl fun j _ => ?_
  --> j : ℕ;  x✝ : j ∈ range mP  ⊢ v4 ph u (ta r j) (tb r j) 0 0 * xi r k j = xi r k j * ip (dS' r j) u
  rw [mul_comm]; refine congrArg (fun f => _*ip f u) (funext fun x => ?_)
  --> x : Cf 4  ⊢ pr (fun i => ph (![ta r j, tb r j, 0, 0] i)) x = dS' r j x
  simp [dS',lc,nx,px,hr.ne,m,dP,pr,Fin.prod_univ_four,xpe,oi]
lemma dG2 (k u) : ip (dG 1 k) (XM u)=ip (dG 2 k) u := by
  rw [← ipX]; refine congrArg (ip · u) (funext fun x => ?_)
  --> x : X4  ⊢ XM (dG 1 k) x = dG 2 k x
  simp only [XM,dG,lc,mul_sum]; refine sum_congr rfl fun j _ => ?_
  --> j : ℕ;  x✝ : j ∈ range mP
  --> ⊢ (∑ x_1, (x x_1).ofLp 0) * (xi (min 1 1) k j * dS' 1 j x) = xi (min 2 1) k j * dS' 2 j x
  simp [dS',lc,nx,px,dP,pr,Fin.prod_univ_four,Fin.sum_univ_four,xpe,sum_range_succ]; ring
lemma bess1 (F : Facts) (a : Good u) (P : Pauli 3 u) : ∑ k ∈ range 6, ip (dG 1 k) u^2 ≤ ip u u := by
  have x := bess a P (range 6) (fun k => ip (dG 1 k) u) (fun _ => 1) fun k => k
  --> x : 2 * ∑ i ∈ range 6, ip (dG 1 i) u * ip (dG 1 i) u ≤ ip u u + ∑ i ∈ range 6, ip (dG 1 i) u * ∑ j ∈ range 6, ip (dG 1 j) u * GM 1 i 1 j
  have y := psdq F.2.2.2.2.2.2.2.2.2.2.2.2.2.2.2.2.2.2.2.1 fun k => ip (dG 1 k) u
  --> y : 0 ≤ qf 6 (fun i j => (if i = j then 1 else 0) - GM 1 i 1 j) fun k => ip (dG 1 k) u
  rw [qsub,qdiag,qf] at y; simp only [one_mul,← sq] at x y; /-> x : 2 * ∑ x ∈ range 6, ip (dG 1 x) u ^ 2 ≤ …;  y : 0 ≤ ∑ x ∈ range 6, ip (dG 1 x) u ^ 2 - ∑ i ∈ range 6, ip (dG 1 i) u * ∑ j ∈ range 6, ip (dG 1 j) u * GM 1 i 1 j -/ linarith
lemma bess2 (F : Facts) (a : Good u) (P : Pauli 3 u) : ∑ k ∈ range 6, ka k*ip (dG 2 k) u^2+kS*ip (dG 0 0) u^2 ≤ rho*ip u u := by
  let w k := ip (dG (cl k) (k%6)) u
  have x := bess a P (range 7) (fun k => ∑ i ∈ range 7, w i*YY i k) cl (·%6)
  --> x : 2 * ∑ i ∈ range 7, (∑ i_1 ∈ range 7, w i_1 * YY i_1 i) * ip (dG (cl i) (i % 6)) u ≤ ip u u + ∑ i ∈ range 7, (∑ i_1 ∈ range 7, w i_1 * YY i_1 i) * ∑ j ∈ range 7, (∑ i ∈ range 7, w i * YY i j) * GM (cl i) (i % 6) (cl j) (j % 6)
  have y := psdq F.2.2.2.2.2.2.2.2.2.2.2.2.2.2.2.2.2.2.2.2.1 w
  --> y : 0 ≤ qf 7 (fun i j => rho * (2 * YY i j - ∑ k ∈ range 7, YY i k * ∑ l ∈ range 7, GM (cl k) (k % 6) (cl l) (l % 6) * YY j l) - if i = j then if i < 6 then ka i else kS else 0) w
  simp only [qsub,qdiag,qcm,qsum,qmul] at y
  --> y : 0 ≤ rho * (2 * qf 7 YY w - ∑ x ∈ range 7, (∑ i ∈ range 7, w i * YY i x) * ∑ i ∈ range 7, w i * ∑ l ∈ range 7, GM (cl x) (x % 6) (cl l) (l % 6) * YY i l) - ∑ i ∈ range 7, (if i < 6 then ka i else kS) * w i ^ 2
  have e k : ∑ j ∈ range 7, w j*∑ l ∈ range 7, GM (cl k) (k%6) (cl l) (l%6)*YY j l=∑ l ∈ range 7, (∑ i ∈ range 7, w i*YY i l)*GM (cl k) (k%6) (cl l) (l%6) := by rw [sswap]; /-> ⊢ ∑ j ∈ range 7, GM (cl k) (k % 6) (cl j) (j % 6) * ∑ i ∈ range 7, w i * YY i j = … -/ exact sum_congr rfl fun _ _ => mul_comm _ _
  have e2 : qf 7 YY w=∑ k ∈ range 7, (∑ i ∈ range 7, w i*YY i k)*w k := by rw [qf,sswap]; /-> ⊢ ∑ j ∈ range 7, w j * ∑ i ∈ range 7, w i * YY i j = ∑ k ∈ range 7, (∑ i ∈ range 7, w i * YY i k) * w k -/ exact sum_congr rfl fun _ _ => mul_comm _ _
  simp only [e,e2] at y
  --> y : 0 ≤ rho * (2 * ∑ k ∈ range 7, (∑ i ∈ range 7, w i * YY i k) * w k - ∑ x ∈ range 7, (∑ i ∈ range 7, w i * YY i x) * ∑ l ∈ range 7, (∑ i ∈ range 7, w i * YY i l) * GM (cl x) (x % 6) (cl l) (l % 6)) - …
  refine le_trans (le_of_eq ?_) ((sub_nonneg.1 y).trans (mul_le_mul_of_nonneg_left (sub_le_iff_le_add.2 x) (by norm_num [rho])))
  --> ⊢ … = ∑ i ∈ range 7, (if i < 6 then ka i else kS) * w i ^ 2
  simp [sum_range_succ,w,cl]
lemma low2 (F : Facts) (hr : r<2) (m : Sm u) (a : Al r u) : (be r-0.00024)*ip u u ≤ HF u u+∑ k ∈ range 6, nn r k*ip (dG r k) u^2 := by
  simpa only [eyv hr _ m.nc.g] using lower F m a.s.1 hr (a.sx hr m) a.y
end
end
section
open Numerics
lemma dle (F : Facts) {ψ φ : X4 → ℝ} {E : ℝ} (p : Sm ψ) (q : Sm φ) (a : Al 0 ψ) (b : Al 1 φ) (n : ip ψ ψ=1) (m : ip φ φ=1) (e : E< U0)
    (z : HF (XM ψ) (XM ψ) ≤ E*ip (XM ψ) (XM ψ)+2.000001) {l : ℝ} (hl : l^2=lam^2) :
    -2*l*ip φ (XM ψ) ≤ 1+mc+2.000001*lam^2/gap+ma*(HF φ φ+139.70024)+rho-kS*ip (dG 0 0) ψ^2 := by
  have A := low2 F one_lt_two q b
  --> A : (be 1 - 24e-5) * ip φ φ ≤ HF φ φ + ∑ k ∈ range 6, nn 1 k * ip (dG 1 k) φ ^ 2
  have B := low2 F one_lt_two p.x (a.x p)
  --> B : (be 1 - 24e-5) * ip (XM ψ) (XM ψ) ≤ HF (XM ψ) (XM ψ) + ∑ k ∈ range 6, nn 1 k * ip (dG 1 k) (XM ψ) ^ 2
  have C := bess1 F (q.lin p.x l).nc.g (b.lin (a.x p) l).s.1
  --> C : ∑ k ∈ range 6, (ip (dG 1 k) fun x => φ x + l * XM ψ x) ^ 2 ≤ ip (fun x => φ x + l * XM ψ x) fun x => φ x + l * XM ψ x
  have D := bess1 F q.nc.g b.s.1
  --> D : ∑ k ∈ range 6, ip (dG 1 k) φ ^ 2 ≤ ip φ φ
  have G := bess2 F p.nc.g a.s.1
  --> G : ∑ k ∈ range 6, ka k * ip (dG 2 k) ψ ^ 2 + kS * ip (dG 0 0) ψ ^ 2 ≤ rho * ip ψ ψ
  rw [bilI.sq q.nc p.x.nc,hl] at C
  --> C : … ≤ ip φ φ + 2 * l * ip φ (XM ψ) + lam ^ 2 * ip (XM ψ) (XM ψ)
  simp only [ipc (dG 1 _),ip_lin q.nc.g p.x.nc.g (dGG 1 _),← dG2,n,m] at A B C D G
  --> A : (be 1 - 24e-5) * 1 ≤ HF φ φ + ∑ x ∈ range 6, nn 1 x * ip φ (dG 1 x) ^ 2
  --> B : (be 1 - 24e-5) * ip (XM ψ) (XM ψ) ≤ HF (XM ψ) (XM ψ) + ∑ x ∈ range 6, nn 1 x * ip (XM ψ) (dG 1 x) ^ 2
  --> C : ∑ x ∈ range 6, (ip φ (dG 1 x) + l * ip (XM ψ) (dG 1 x)) ^ 2 ≤ 1 + 2 * l * ip φ (XM ψ) + lam ^ 2 * ip (XM ψ) (XM ψ)
  --> D : ∑ x ∈ range 6, ip φ (dG 1 x) ^ 2 ≤ 1
  --> G : ∑ x ∈ range 6, ka x * ip (XM ψ) (dG 1 x) ^ 2 + kS * ip (dG 0 0) ψ ^ 2 ≤ rho * 1
  have K k (h : k ∈ range 6) (y w : ℝ) : ma*(nn 1 k*y^2)+lam^2/gap*(nn 1 k*w^2) ≤ ka k*w^2+mc*y^2+(y+l*w)^2 := by
    obtain ⟨c,d⟩ := F.2.2.2.2.2.2.2.2.2.2.2.2.2.2.2.2.2.2.2.2.2.1 k (mem_range.1 h)
    --> c : 0 < 1 + mc - ma * nn 1 k
    --> d : lam ^ 2 * (nn 1 k / gap - 1) + lam ^ 2 / (1 + mc - ma * nn 1 k) ≤ ka k
    have : -(1+mc-ma*nn 1 k)*y^2-2*l*y*w ≤ l^2/(1+mc-ma*nn 1 k)*w^2 := by
      generalize 1+mc-ma*nn 1 k=t at c; field_simp; /-> t : ℝ;  c : 0 < t  ⊢ t * y * (-(t * y) - 2 * l * w) ≤ l ^ 2 * w ^ 2 -/ nlinarith [sq_nonneg (t*y+l*w)]
    rw [← hl] at d ⊢; /-> d : l ^ 2 * (nn 1 k / gap - 1) + l ^ 2 / (1 + mc - ma * nn 1 k) ≤ ka k  ⊢ ma * (nn 1 k * y ^ 2) + l ^ 2 / gap * (nn 1 k * w ^ 2) ≤ ka k * w ^ 2 + mc * y ^ 2 + (y + l * w) ^ 2 -/ linear_combination this+w^2*d
  have S := sum_le_sum fun k h => K k h (ip φ (dG 1 k)) (ip (XM ψ) (dG 1 k))
  --> S : ∑ i ∈ range 6, (ma * (nn 1 i * ip φ (dG 1 i) ^ 2) + lam ^ 2 / gap * (nn 1 i * ip (XM ψ) (dG 1 i) ^ 2)) ≤ ∑ i ∈ range 6, (ka i * ip (XM ψ) (dG 1 i) ^ 2 + mc * ip φ (dG 1 i) ^ 2 + (ip φ (dG 1 i) + l * ip (XM ψ) (dG 1 i)) ^ 2)
  simp only [sum_add_distrib,← mul_sum] at S
  --> S : ma * ∑ i ∈ range 6, nn 1 i * ip φ (dG 1 i) ^ 2 + lam ^ 2 / gap * ∑ i ∈ range 6, nn 1 i * ip (XM ψ) (dG 1 i) ^ 2 ≤ ∑ x ∈ range 6, ka x * ip (XM ψ) (dG 1 x) ^ 2 + mc * ∑ i ∈ range 6, ip φ (dG 1 i) ^ 2 + ∑ x ∈ range 6, (ip φ (dG 1 x) + l * ip (XM ψ) (dG 1 x)) ^ 2
  have x := mul_le_mul_of_nonneg_right e.le (ip0 (XM ψ))
  --> x : E * ip (XM ψ) (XM ψ) ≤ U0 * ip (XM ψ) (XM ψ)
  simp only [lam,gap,ma,mc,U0,be,one_ne_zero,if_false] at *
  --> e : E < -144.1793;  hl : l ^ 2 = 0.159259 ^ 2
  --> C : … ≤ 1 + 2 * l * ip φ (XM ψ) + 0.159259 ^ 2 * ip (XM ψ) (XM ψ)
  --> K : ∀ k ∈ range 6, ∀ (y w : ℝ), 0.21433 * (nn 1 k * y ^ 2) + 0.159259 ^ 2 / 4.47 * (nn 1 k * w ^ 2) ≤ ka k * w ^ 2 + 1e-6 * y ^ 2 + (y + l * w) ^ 2
  --> S : 0.21433 * … + 0.159259 ^ 2 / 4.47 * … ≤ … + 1e-6 * ∑ i ∈ range 6, ip φ (dG 1 i) ^ 2 + …
  --> x : E * ip (XM ψ) (XM ψ) ≤ -144.1793 * ip (XM ψ) (XM ψ)
  --> A : (-139.7 - 24e-5) * 1 ≤ HF φ φ + ∑ x ∈ range 6, nn 1 x * ip φ (dG 1 x) ^ 2
  --> B : (-139.7 - 24e-5) * ip (XM ψ) (XM ψ) ≤ HF (XM ψ) (XM ψ) + ∑ x ∈ range 6, nn 1 x * ip (XM ψ) (dG 1 x) ^ 2
  --> ⊢ -2 * l * ip φ (XM ψ) ≤ 1 + 1e-6 + 2.000001 * 0.159259 ^ 2 / 4.47 + 0.21433 * (HF φ φ + 139.70024) + rho - kS * ip (dG 0 0) ψ ^ 2
  linarith [ip0 (XM ψ)]
lemma both (F : Facts) : 0 ≤ quantity ∧ quantity ≤ 0.030486703^2 := by
  refine wrap (trial F two_pos) (trial F one_lt_two) fun A hA B hB a b => ?_
  --> A : ℝ;  hA : A ≤ Ur 0;  B : ℝ;  hB : B ≤ Ur 1;  a : ∃ v, Sm v ∧ Al 0 v ∧ QQ A v v < 0
  --> b : ∃ v, Sm v ∧ Al 1 v ∧ QQ B v v < 0
  --> ⊢ ∃ ψ φ, Sm ψ ∧ Sm φ ∧ Al 0 ψ ∧ Al 1 φ ∧ ip ψ ψ = 1 ∧ ip φ φ = 1 ∧ HF ψ ψ < A ∧ HF φ φ < B ∧ |ip φ (D (al4 0) ψ)| ≤ 30486703e-9
  obtain ⟨ψ,φ,E,G,p,q,a,b,n,m,h1,h2,h3,h4,h5,h6,z,k⟩ := pairs a b (δ:=1e-9) (by norm_num)
  --> ψ φ : X4 → ℝ;  E G : ℝ;  p : Sm ψ;  q : Sm φ;  a : Al 0 ψ;  b : Al 1 φ;  n : ip ψ ψ = 1
  --> m : ip φ φ = 1;  h1 : HF ψ ψ < A;  h2 : HF φ φ < B;  h3 : E < A;  h4 : G < B;  h5 : HF ψ ψ ≤ E + 1e-9
  --> h6 : HF φ φ ≤ G + 1e-9;  z : HF (XM ψ) (XM ψ) ≤ E * ip (XM ψ) (XM ψ) + 2 + 1e-9
  --> k : |ip φ (D (al4 0) ψ) + (G - E) * ip φ (XM ψ)| ≤ 2 * 1e-9
  refine ⟨ψ,φ,p,q,a,b,n,m,h1,h2,?_⟩
  --> ⊢ |ip φ (D (al4 0) ψ)| ≤ 30486703e-9
  change A ≤ U0 at hA; change B ≤ U1 at hB
  have d l := dle F p q a b n m (h3.trans_le hA) (by linarith) (l:=l)
  --> d : ∀ (l : ℝ), l ^ 2 = lam ^ 2 → -2 * l * ip φ (XM ψ) ≤ 1 + mc + 2.000001 * lam ^ 2 / gap + ma * (HF φ φ + 139.70024) + rho - kS * ip (dG 0 0) ψ ^ 2
  have d1 := d lam rfl; have d2 := d (-lam) (neg_sq _)
  --> d1 : -2 * lam * ip φ (XM ψ) ≤ 1 + mc + 2.000001 * lam ^ 2 / gap + ma * (HF φ φ + 139.70024) + rho - kS * ip (dG 0 0) ψ ^ 2
  --> d2 : -2 * -lam * ip φ (XM ψ) ≤ 1 + mc + 2.000001 * lam ^ 2 / gap + ma * (HF φ φ + 139.70024) + rho - kS * ip (dG 0 0) ψ ^ 2
  have x := low2 F two_pos p a
  --> x : (be 0 - 24e-5) * ip ψ ψ ≤ HF ψ ψ + ∑ k ∈ range 6, nn 0 k * ip (dG 0 k) ψ ^ 2
  rw [sum_eq_single 0 (fun k h z => by rw [(F.2.2.2.2.2.2.2.2.2.2.2.2.2.2.2.2.2.2.1.1 k (mem_range.1 h)).2.resolve_left z,zero_mul]) (by simp)] at x
  --> x : (be 0 - 24e-5) * ip ψ ψ ≤ HF ψ ψ + nn 0 0 * ip (dG 0 0) ψ ^ 2
  have x2 := mul_le_mul_of_nonneg_right F.2.2.2.2.2.2.2.2.2.2.2.2.2.2.2.2.2.2.1.2.1 (sq_nonneg (ip (dG 0 0) ψ))
  --> x2 : nn 0 0 * ip (dG 0 0) ψ ^ 2 ≤ nS * ip (dG 0 0) ψ ^ 2
  have y := low2 F one_lt_two q b
  --> y : (be 1 - 24e-5) * ip φ φ ≤ HF φ φ + ∑ k ∈ range 6, nn 1 k * ip (dG 1 k) φ ^ 2
  have y2 := sum_le_sum fun k h => mul_le_mul_of_nonneg_right (F.2.2.2.2.2.2.2.2.2.2.2.2.2.2.2.2.2.2.1.2.2 k (mem_range.1 h)) (sq_nonneg (ip (dG 1 k) φ))
  --> y2 : ∑ i ∈ range 6, nn 1 i * ip (dG 1 i) φ ^ 2 ≤ ∑ i ∈ range 6, nP * ip (dG 1 i) φ ^ 2
  rw [← mul_sum] at y2
  --> y2 : ∑ i ∈ range 6, nn 1 i * ip (dG 1 i) φ ^ 2 ≤ nP * ∑ i ∈ range 6, ip (dG 1 i) φ ^ 2
  have y3 := bess1 F q.nc.g b.s.1
  --> y3 : ∑ k ∈ range 6, ip (dG 1 k) φ ^ 2 ≤ ip φ φ
  simp only [n,m,lam,gap,ma,mc,rho,kS,nS,nP,U0,U1,be,be0,one_ne_zero,if_false,if_true] at d1 d2 x x2 y y2 y3 hA hB
  --> hA : A ≤ -144.1793;  hB : B ≤ -144.1455
  --> d1 : -2 * 0.159259 * ip φ (XM ψ) ≤ 1 + 1e-6 + 2.000001 * 0.159259 ^ 2 / 4.47 + 0.21433 * (HF φ φ + 139.70024) + 1.3675447 - 1.334734 * ip (dG 0 0) ψ ^ 2
  --> d2 : -2 * -0.159259 * ip φ (XM ψ) ≤ 1 + 1e-6 + 2.000001 * 0.159259 ^ 2 / 4.47 + 0.21433 * (HF φ φ + 139.70024) + 1.3675447 - 1.334734 * ip (dG 0 0) ψ ^ 2
  --> x2 : nn 0 0 * ip (dG 0 0) ψ ^ 2 ≤ 1.45138 * ip (dG 0 0) ψ ^ 2
  --> y2 : ∑ i ∈ range 6, nn 1 i * ip (dG 1 i) φ ^ 2 ≤ 4.507 * ∑ i ∈ range 6, ip (dG 1 i) φ ^ 2
  --> x : (-142.8 - 24e-5) * 1 ≤ HF ψ ψ + nn 0 0 * ip (dG 0 0) ψ ^ 2
  --> y : (-139.7 - 24e-5) * 1 ≤ HF φ φ + ∑ k ∈ range 6, nn 1 k * ip (dG 1 k) φ ^ 2
  --> y3 : ∑ k ∈ range 6, ip (dG 1 k) φ ^ 2 ≤ 1
  have e : |ip φ (XM ψ)| ≤ 0.291654645+2.887218217*(E+144.25) := by rw [abs_le]; /-> ⊢ -(0.291654645 + 2.887218217 * (E + 144.25)) ≤ ip φ (XM ψ) ∧ ip φ (XM ψ) ≤ … -/ constructor <;> linarith
  have w : |G-E| ≤ -144.1455-E := by rw [abs_le]; /-> ⊢ -(-144.1455 - E) ≤ G - E ∧ G - E ≤ -144.1455 - E -/ constructor <;> linarith
  have s := mul_le_mul w e (abs_nonneg _) (by linarith)
  --> s : |G - E| * |ip φ (XM ψ)| ≤ (-144.1455 - E) * (0.291654645 + 2.887218217 * (E + 144.25))
  have t : (-144.1455-E)*(0.291654645+2.887218217*(E+144.25)) ≤ 0.030486703-1e-8 := by nlinarith [sq_nonneg (E+144.248257898)]
  rw [← abs_mul] at s; rw [abs_le] at k s ⊢; /-> k : -(2 * 1e-9) ≤ … ∧ ip φ (D (al4 0) ψ) + (G - E) * ip φ (XM ψ) ≤ 2 * 1e-9;  s : -((-144.1455 - E) * …) ≤ (G - E) * ip φ (XM ψ) ∧ (G - E) * ip φ (XM ψ) ≤ (-144.1455 - E) * (0.291654645 + 2.887218217 * (E + 144.25))  ⊢ -30486703e-9 ≤ ip φ (D (al4 0) ψ) ∧ ip φ (D (al4 0) ψ) ≤ 30486703e-9 -/ constructor <;> linarith
theorem main : Facts → Claim (0) ∧ ¬Claim (0.000929441) := fun F => ⟨(both F).1,not_le.2 ((both F).2.trans_lt (by norm_num))⟩
end
end
```
